# Ground-state energy of Majorana fermions with random quadratic and quartic couplings: bounds proved in Lean

## Problem

The operators γ(1), …, γ(n) are Hermitian, square to 1 and anticommute. Let H = (i / √n) Σ over a < b of J(a,b) γ(a) γ(b) + (12 / √n³) Σ over a < b < c < d of K(a,b,c,d) γ(a) γ(b) γ(c) γ(d), where the J and K are independent and +1 or −1 with equal probability (a mass-deformed Sachdev–Ye–Kitaev model). The number is the limit superior, as n goes to infinity, of the expected largest eigenvalue of H, divided by n.

## Result

The exact value is 0.939598156169195366890373204074329302705069844615500684266504871722887505993891… The proved lower and upper bounds agree to 302 decimal places. The gap is 1.1e-303 of its size.

## The claim in Lean 4

```lean
import Mathlib

namespace Problem

noncomputable section

open scoped BigOperators

def sign (b : Bool) : ℂ := if b then 1 else -1

abbrev Operator (n : ℕ) := Matrix (Finset (Fin n)) (Finset (Fin n)) ℂ

/-- `Z ⊗ ⋯ ⊗ Z ⊗ X ⊗ 1 ⊗ ⋯ ⊗ 1`, with `X` in place `a`. -/
def γ {n : ℕ} (a : Fin n) : Operator n :=
  Matrix.of fun S T => if S = symmDiff T {a} then (-1) ^ (T.filter (· < a)).card else 0

/-- `J` gives a sign to each set of indices. Only those of sizes 2 and 4 are used. -/
def hamiltonian {n : ℕ} (J : Finset (Fin n) → Bool) : Operator n :=
  (Complex.I / (Real.sqrt n : ℂ)) • (∑ b, ∑ a ∈ Finset.Iio b, sign (J {a, b}) • (γ a * γ b)) +
    (12 / (Real.sqrt n : ℂ) ^ 3) •
      ∑ d, ∑ c ∈ Finset.Iio d, ∑ b ∈ Finset.Iio c, ∑ a ∈ Finset.Iio b,
        sign (J {a, b, c, d}) • (γ a * γ b * γ c * γ d)

def topEigenvalue {n : ℕ} (H : Operator n) : ℝ :=
  sSup ((fun ψ => (star ψ ⬝ᵥ H.mulVec ψ).re) '' {ψ | ∑ S, ‖ψ S‖ ^ 2 = 1})

def meanTop (n : ℕ) : ℝ := 𝔼 J : Finset (Fin n) → Bool, topEigenvalue (hamiltonian J)

end

end Problem

noncomputable def value : ℝ :=
  Filter.limsup (fun n : ℕ => Problem.meanTop n / (n : ℝ)) Filter.atTop

def Lower (b : ℝ) : Prop := b ≤ value

def Upper (b : ℝ) : Prop := value ≤ b
```

## Numerical facts for the lower bound

These assertions were checked in ball arithmetic. The proof assumes them, as the proposition `Facts` about exact real numbers, with their definitions in the namespace `Numerics`. A body of `...` stands for an array in the certificate.

```python
# An approximate solution of the zero-temperature Schwinger-Dyson equations
#     Z(t) = 4 G(t) + 96 G(t)^3,    g(w) (w + s(w)) = 1,    g and s the sine transforms of G and Z.
# G (c = 0) and Z (c = 1) are sums of weight(c, i) * M(theta(0, i) * t), where M is the Mills ratio.
# Their sine transforms are exactly the sums of wt(1, c, i) * M(theta(1, i) * w).
# We check the residuals of both equations (s = 0 and s = 1) on a geometric grid, and compute the energy.
bits = 2880

def limb(c: Nat, i: Nat, j: Nat) -> Real: ...

@table(2, 1750)
def weight(c: Nat, i: Nat) -> Real:
    return sum(limb(c, i, j) * real(2) ** (48 * j) for j in range(31)) / real(2) ** 1248

def off(s: Nat, i: Nat) -> Nat:
    return 900 + 4 * i if s == 0 else 7100 - 4 * i

@table(2, 1750)
def theta(s: Nat, i: Nat) -> Real:
    return exp((real(i) - 775) / 125) if s == 0 else exp(-((real(i) - 775) / 125))

@table(2, 2, 1750)
def wt(s: Nat, c: Nat, i: Nat) -> Real:
    return weight(c, i) if s == 0 else weight(c, i) * (theta(1, i) * sqrt(pi / 2))

assert all(show(sum(abs(wt(s, c, i)) for i in range(1750))) <= real(10) ** 42 for s in range(2) for c in range(2))
assert all(1 / 2500 <= theta(s, i) and theta(s, i) <= 2500 for s in range(2) for i in range(1750))

# The Lebesgue constant and the error factor of interpolation at -500, ..., 500.
assert (show(sum(prod(1 if j == k else (abs(real(j) - 500) + 1 / 2) / abs(real(k) - j) for j in range(1001)) for k in range(1001))) <= 4000
    and show(prod((abs(real(j) - 500) + 1 / 2) ** 2 / (real(750) ** 2 - abs(real(j) - 500) ** 2) for j in range(1001))) <= (1 / real(10) ** 550) ** 2)

# The Taylor series (e = 0) and the asymptotic series (e = 1) of M. The error is at most the next term.
@table(8001)
def taylor(j: Nat) -> Real:
    return sqrt(pi / 2) if j == 0 else 1 if j == 1 else taylor(j - 2) / j

@table(2, 8001)
def coeff(e: Nat, j: Nat) -> Real:
    return taylor(j) if e == 0 else factorial(2 * j) / (real(2) ** j * factorial(j))

def mono(e: Nat, j: Nat, z: Real) -> Real:
    return z ** j if e == 0 else (1 / z) ** (2 * j + 1)

def ratio(e: Nat, z: Real) -> Real:
    return z if e == 0 else (1 / z) ** 2

def horner(e: Nat, y: Real, m: Nat, j: Nat) -> Real:
    return 0 if m == 0 else coeff(e, j) - y * horner(e, y, m - 1, j + 1)

@table(1000001)
def tau(k: Nat) -> Real:
    return exp((real(k) - 500000) / 500)

def kind(k: Nat) -> Nat:
    return 0 if k < 501900 else 1

# Summing in blocks of 100 terms keeps the recursion shallow.
def blocks(k: Nat) -> Nat:
    return 3 if k < 499500 else 80 if k < 501900 else 10

def order(k: Nat) -> Nat:
    return 100 * blocks(k)

@table(510500)
def M(k: Nat) -> Real:
    return (0 if k < 490000
        else sum(mono(kind(k), 100 * b, tau(k)) * horner(kind(k), ratio(kind(k), tau(k)), 100, 100 * b) for b in range(blocks(k))))

tiny = 1 / real(10) ** 400

assert all(k < 490000 or coeff(kind(k), order(k)) * mono(kind(k), order(k), tau(k)) <= tiny / 100000000 for k in range(510500))

# Far from t = 1, the series of the whole mixture is cheaper.
@table(2, 2, 2, 300)
def moment(s: Nat, c: Nat, e: Nat, j: Nat) -> Real:
    return coeff(e, j) * sum(wt(s, c, i) * mono(e, j, theta(s, i)) for i in range(1750))

def hornerMix(s: Nat, c: Nat, e: Nat, y: Real, m: Nat, j: Nat) -> Real:
    return 0 if m == 0 else moment(s, c, e, j) - y * hornerMix(s, c, e, y, m - 1, j + 1)

def orderMix(k: Nat) -> Nat:
    return 500000 // ((496000 - k) + (k - 504000)) + 1

def approx(s: Nat, c: Nat, k: Nat) -> Real:
    return (sum(wt(s, c, i) * M(k + off(s, i) - 4000) for i in range(1750)) if 494000 <= k and k < 506500
        else mono(kind(k), 0, tau(k)) * hornerMix(s, c, kind(k), ratio(kind(k), tau(k)), orderMix(k), 0))

def error(k: Nat) -> Real:
    return (tiny / 100000000 if 494000 <= k and k < 506500
        else abs(coeff(kind(k), orderMix(k))) * mono(kind(k), orderMix(k), (2500 if kind(k) == 0 else 1 / 2500) * tau(k)))

assert all((1 + tau(k)) * error(k) <= tiny for k in range(1000001))

def residual(s: Nat, x: Real, P: Real, Q: Real) -> Real:
    return 4 * P + 96 * x ** 2 * P ** 3 - Q if s == 0 else P * (1 - x) + x ** 2 * P * Q - 1

tolerance = 1 / real(10) ** 352

def passes(s: Nat, x: Real, P: Real, Q: Real) -> Nat:
    return 1 if abs(residual(s, x, P, Q)) <= tolerance and abs(P) <= 2 and abs(Q) <= 101 else 0

assert all(passes(s, 1 / (1 + tau(k)), (1 + tau(k)) * approx(s, 0, k), (1 + tau(k)) * approx(s, 1, k)) == 1
    for s in range(2) for k in range(1000001))
assert 1 / 10 <= show((1 + tau(0)) * approx(1, 0, 0))

# The energy is the integral of G (G / 2 + Z / 8).
@table(1750)
def overlap(d: Nat) -> Real:
    b = exp(d / 125)
    return log((1 + b + sqrt(1 + b ** 2)) / (1 + b - sqrt(1 + b ** 2))) / sqrt(1 + b ** 2)

total = sum(weight(0, i) * (weight(0, j) / 2 + weight(1, j) / 8) * (theta(1, min(i, j)) * (taylor(0) * overlap(max(i, j) - min(i, j))))
    for i in range(1750) for j in range(1750))

centre = 0.939598156169195366890373…(340 characters)

assert show(abs(total - centre)) <= 1 / real(10) ** 325
```

The certificate's arrays, by value or by size: limb: 2 × 1750 × 31.

The calls to `show` printed:

```text
[6.748064077418067040170356e+39 +/- 3.79e+14]
[3.210641010034151366276045e+40 +/- 2.36e+14]
[5.504910411355388921680794e+39 +/- 2.99e+14]
[2.438950647401467896332879e+40 +/- 2.95e+15]
[2435.644615452178799750293 +/- 4.99e-22]
[1.386607787387688407476980e-1139 +/- 7.69e-1165]
[0.5000000000000000000000000 +/- 3e-30]
[7.263160617666428080237462e-341 +/- 4.88e-366]
```

## Proof for the lower bound

Comments that start with `-->` or `/->` are Lean's own output: what is new in the first goal and its hypotheses before the next tactic, apart from very long entries. In them, … is a subterm that hasn't changed since that goal or hypothesis was last shown.

```lean
section -- SYK.Pair


/-! Parseval's identity for the sine transform of Laplace transforms. -/

noncomputable section
namespace SYK
open MeasureTheory Filter Set Real
open scoped Topology

/-- `f` is integrable on the positive axis, with integral `c`. -/
def HasInt (f : ℝ → ℝ) (c : ℝ) : Prop := Integrable f (volume.restrict (Ioi 0)) ∧ ∫ t in Ioi 0, f t = c

namespace HasInt
variable {f g : ℝ → ℝ} {a b : ℝ}

theorem add (h : HasInt f a) (h' : HasInt g b) : HasInt (fun t => f t + g t) (a + b) :=
  ⟨h.1.add h'.1, by rw [integral_add h.1 h'.1, h.2, h'.2]⟩

theorem sub (h : HasInt f a) (h' : HasInt g b) : HasInt (fun t => f t - g t) (a - b) :=
  ⟨h.1.sub h'.1, by rw [integral_sub h.1 h'.1, h.2, h'.2]⟩

theorem mul (h : HasInt f a) (c : ℝ) : HasInt (fun t => c * f t) (c * a) :=
  ⟨h.1.const_mul c, by rw [integral_const_mul, h.2]⟩

theorem sum {s : Finset ℕ} {f : ℕ → ℝ → ℝ} {a : ℕ → ℝ} (h : ∀ i ∈ s, HasInt (f i) (a i)) :
    HasInt (fun t => ∑ i ∈ s, f i t) (∑ i ∈ s, a i) :=
  ⟨integrable_finsetSum _ fun i hi => (h i hi).1,
    (integral_finsetSum _ fun i hi => (h i hi).1).trans (Finset.sum_congr rfl fun i hi => (h i hi).2)⟩

theorem congr (h : HasInt f a) (e : ∀ t > 0, f t = g t) (e' : a = b) : HasInt g b :=
  ⟨IntegrableOn.congr_fun h.1 e measurableSet_Ioi, by
    --> ⊢ ∫ (t : ℝ) in Ioi 0, g t = b
    rw [← setIntegral_congr_fun measurableSet_Ioi e, h.2, e']⟩

theorem le (h : HasInt f a) (h' : HasInt g b) (e : ∀ t > 0, f t ≤ g t) : a ≤ b :=
  h.2 ▸ h'.2 ▸ setIntegral_mono_on h.1 h'.1 measurableSet_Ioi e

theorem abs_le (h : HasInt f a) (h' : HasInt g b) (e : ∀ t > 0, |f t| ≤ g t) : |a| ≤ b :=
  h.2 ▸ abs_integral_le_integral_abs.trans (le ⟨h.1.abs, rfl⟩ h' e)

theorem of_eq (h : ∫ t in Ioi 0, f t = a) (ha : a ≠ 0) : HasInt f a :=
  ⟨.of_integral_ne_zero (h ▸ ha), h⟩

theorem of_deriv (hl : Tendsto g atTop (𝓝 b)) (hd : ∀ t ≥ 0, HasDerivAt g (f t) t)
    (h0 : ∀ t > 0, 0 ≤ f t) (e : b - g 0 = a) : HasInt f a :=
  ⟨integrableOn_Ioi_deriv_of_nonneg' hd h0 hl, e ▸ integral_Ioi_of_hasDerivAt_of_nonneg' hd h0 hl⟩

theorem scale (h : HasInt f a) {c : ℝ} (hc : 0 < c) : HasInt (fun t => f (c * t)) (c⁻¹ * a) :=
  ⟨(integrableOn_Ioi_comp_mul_left_iff f 0 hc).2 (by rw [mul_zero]; exact h.1), by
    --> ⊢ ∫ (t : ℝ) in Ioi 0, (fun t => f (c * t)) t = c⁻¹ * a
    rw [integral_comp_mul_left_Ioi f 0 hc, mul_zero, h.2]; /-> ⊢ c⁻¹ • a = c⁻¹ * a -/ rfl⟩

theorem tonelli {α : Type} [MeasurableSpace α] {μ : Measure α} [SFinite μ] {f : α → ℝ → ℝ} {c : α → ℝ}
    (h : ∀ᵐ a ∂μ, (∀ t > 0, 0 ≤ f a t) ∧ HasInt (f a) (c a)) (hc : Integrable c μ)
    (hm : Measurable fun p : α × ℝ => f p.1 p.2) : HasInt (fun t => ∫ a, f a t ∂μ) (∫ a, c a ∂μ) := by
  have : Integrable (Function.uncurry f) (μ.prod (volume.restrict (Ioi 0))) := by
    refine (integrable_prod_iff hm.aestronglyMeasurable).2 ⟨h.mono fun a h => h.2.1, hc.congr ?_⟩
    --> ⊢ c =ᵐ[μ] fun x => ∫ (y : ℝ) in Ioi 0, ‖f (x, y).1 (x, y).2‖ ∂volume
    exact h.mono fun a h => (h.2.congr (fun t ht => (norm_of_nonneg (h.1 t ht)).symm) rfl).2.symm
  exact ⟨this.integral_prod_right,
    (integral_integral_swap this).symm.trans (integral_congr_ae (h.mono fun a h => h.2.2))⟩

end HasInt

theorem hasInt_exp {a : ℝ} (ha : 0 < a) : HasInt (fun t => exp (-a * t)) a⁻¹ :=
  .of_eq (by rw [integral_exp_mul_Ioi (by simpa)]; simp) (by positivity)

theorem tendsto_arctan_div {a : ℝ} (ha : 0 < a) : Tendsto (fun t => arctan (t / a)) atTop (𝓝 (π / 2)) :=
  (tendsto_arctan_atTop.mono_right nhdsWithin_le_nhds).comp (tendsto_id.atTop_div_const ha)

theorem hasInt_lorentz {a : ℝ} (ha : 0 < a) : HasInt (fun t => a / (t ^ 2 + a ^ 2)) (π / 2) :=
  .of_deriv (tendsto_arctan_div ha)
    (fun t _ => ((hasDerivAt_id' t).div_const a).arctan.congr_deriv (by field))
    (fun _ _ => by positivity) (by simp)

theorem hasInt_decay : HasInt (fun t => (1 + t)⁻¹ ^ 2) 1 :=
  .of_deriv (g := fun t => -(1 + t)⁻¹) (tendsto_atTop_add_const_left _ 1 tendsto_id).inv_tendsto_atTop.neg
    (fun t _ => (((hasDerivAt_id' t).const_add 1).inv (by positivity)).neg.congr_deriv (by field))
    (fun _ _ => by positivity) (by simp)

theorem hasInt_lorentz_mul {a b : ℝ} (ha : 0 < a) (hb : 0 < b) :
    HasInt (fun t => t / (t ^ 2 + a ^ 2) * (t / (t ^ 2 + b ^ 2))) (π / 2 * (a + b)⁻¹) := by
  by_cases h : a - b = 0
  swap
  --> h : ¬a - b = 0
  · exact ((((hasInt_lorentz ha).mul a).sub ((hasInt_lorentz hb).mul b)).mul ((a + b) * (a - b))⁻¹).congr
      (fun t _ => by field) (by field)
  --> h : a - b = 0
  obtain rfl := sub_eq_zero.1 h
  --> hb : 0 < a;  h : a - a = 0
  --> ⊢ HasInt (fun t => t / (t ^ 2 + a ^ 2) * (t / (t ^ 2 + a ^ 2))) (π / 2 * (a + a)⁻¹)
  have : Tendsto (fun t => t / (t ^ 2 + a ^ 2)) atTop (𝓝 0) := by
    refine squeeze_zero_norm' ((eventually_gt_atTop 0).mono fun t ht => ?_) tendsto_inv_atTop_zero
    --> t : ℝ;  ht : 0 < t  ⊢ ‖t / (t ^ 2 + a ^ 2)‖ ≤ t⁻¹
    rw [norm_of_nonneg (by positivity)]
    --> ⊢ t / (t ^ 2 + a ^ 2) ≤ t⁻¹
    field_simp
    --> ⊢ t ^ 2 ≤ t ^ 2 + a ^ 2
    linarith [sq_nonneg a]
  refine .of_deriv ((((tendsto_arctan_div ha).div_const a).sub this).div_const 2) (fun t _ => ?_)
    (fun _ _ => by positivity) (by simp; /-> ⊢ π / 2 / a / 2 = π / 2 * (a + a)⁻¹ -/ field)
  --> t : ℝ;  x✝ : t ≥ 0
  --> ⊢ HasDerivAt (fun a_1 => (arctan (a_1 / a) / a - a_1 / (a_1 ^ 2 + a ^ 2)) / 2) (t / (t ^ 2 + a ^ 2) * (t / (t ^ 2 + a ^ 2))) t
  have h := hasDerivAt_id' t
  --> h : HasDerivAt (fun x => x) 1 t
  exact ((((h.div_const a).arctan.div_const a).sub
    (h.div ((h.fun_pow 2).add_const (a ^ 2)) (by positivity))).div_const 2).congr_deriv (by simp; /-> ⊢ ((1 + (t / a) ^ 2)⁻¹ * a⁻¹ / a - (t ^ 2 + a ^ 2 - t * (2 * t)) / (t ^ 2 + a ^ 2) ^ 2) / 2 = t / (t ^ 2 + a ^ 2) * (t / (t ^ 2 + a ^ 2)) -/ field)

/-- A spectral measure whose Laplace transform is square-integrable. -/
structure Spectral (μ : Measure ℝ) : Prop where
  fin : IsFiniteMeasure μ
  pos : ∀ᵐ E ∂μ, 0 < E
  int : Integrable (fun E => (√E)⁻¹) μ

theorem Spectral.pos₂ {μ ν : Measure ℝ} (h : Spectral μ) (h' : Spectral ν) :
    ∀ᵐ p ∂μ.prod ν, 0 < p.1 ∧ 0 < p.2 :=
  (Measure.quasiMeasurePreserving_fst.ae h.pos).and (Measure.quasiMeasurePreserving_snd.ae h'.pos)

theorem Spectral.int₂ {μ ν : Measure ℝ} (h : Spectral μ) (h' : Spectral ν) :
    Integrable (fun p => (p.1 + p.2)⁻¹) (μ.prod ν) := by
  refine (h.int.mul_prod h'.int).mono' (by fun_prop) ((h.pos₂ h').mono fun p ⟨h1, h2⟩ => ?_)
  --> p : ℝ × ℝ;  x✝ : 0 < p.1 ∧ 0 < p.2;  h1 : 0 < p.1;  h2 : 0 < p.2
  --> ⊢ ‖(p.1 + p.2)⁻¹‖ ≤ (√p.1)⁻¹ * (√p.2)⁻¹
  rw [norm_of_nonneg (by positivity), ← mul_inv]
  --> ⊢ (p.1 + p.2)⁻¹ ≤ (√p.1 * √p.2)⁻¹
  gcongr
  --> ⊢ √p.1 * √p.2 ≤ p.1 + p.2
  linarith [sq_sqrt h1.le, sq_sqrt h2.le, sq_nonneg (√p.1 - √p.2)]

theorem Spectral.hasInt {μ ν : Measure ℝ} (h : Spectral μ) (h' : Spectral ν) (k : ℝ → ℝ → ℝ) {c : ℝ}
    (hm : Measurable fun p : ℝ × ℝ => k p.1 p.2) (h0 : ∀ a, ∀ t > 0, 0 ≤ k a t)
    (hk : ∀ {a b}, 0 < a → 0 < b → HasInt (fun t => k a t * k b t) (c * (a + b)⁻¹)) :
    HasInt (fun t => (∫ E, k E t ∂μ) * ∫ E, k E t ∂ν) (c * ∫ p, (p.1 + p.2)⁻¹ ∂μ.prod ν) := by
  have := h.fin
  --> this : IsFiniteMeasure μ
  have := h'.fin
  --> this : IsFiniteMeasure ν
  simp only [← integral_prod_mul]
  --> ⊢ HasInt (fun t => ∫ (z : ℝ × ℝ), k z.1 t * k z.2 t ∂μ.prod ν) (c * ∫ (p : ℝ × ℝ), (p.1 + p.2)⁻¹ ∂μ.prod ν)
  rw [← integral_const_mul]
  --> ⊢ HasInt (fun t => ∫ (z : ℝ × ℝ), k z.1 t * k z.2 t ∂μ.prod ν) (∫ (a : ℝ × ℝ), c * (a.1 + a.2)⁻¹ ∂μ.prod ν)
  exact .tonelli ((h.pos₂ h').mono fun p hp =>
    ⟨fun t ht => mul_nonneg (h0 _ t ht) (h0 _ t ht), hk hp.1 hp.2⟩) ((h.int₂ h').const_mul c)
    (by fun_prop)

theorem Spectral.hasInt_lap {μ ν : Measure ℝ} (h : Spectral μ) (h' : Spectral ν) :
    HasInt (fun t => (∫ E, exp (-E * t) ∂μ) * ∫ E, exp (-E * t) ∂ν) (∫ p, (p.1 + p.2)⁻¹ ∂μ.prod ν) :=
  (h.hasInt h' (fun E t => exp (-E * t)) (by fun_prop) (fun _ _ _ => by positivity)
    fun ha hb => (hasInt_exp (add_pos ha hb)).congr (fun t _ => by rw [← exp_add]; /-> ⊢ rexp (-(a✝ + b✝) * t) = rexp (-a✝ * t + -b✝ * t) -/ ring_nf)
      (one_mul _).symm).congr (fun _ _ => rfl) (one_mul _)

/-- A function and its sine transform. -/
inductive Pair : (ℝ → ℝ) → (ℝ → ℝ) → Prop
  | base {μ} : Spectral μ → Pair (fun t => ∫ E, exp (-E * t) ∂μ) fun t => ∫ E, t / (t ^ 2 + E ^ 2) ∂μ
  | comb {F f G g H h} (a b : ℝ) : Pair F f → Pair G g →
    (∀ t > 0, H t = a * F t + b * G t ∧ h t = a * f t + b * g t) → Pair H h

theorem Pair.parseval {F f G g} (h : Pair F f) (h' : Pair G g) :
    ∃ c, HasInt (fun t => F t * G t) c ∧ HasInt (fun t => f t * g t) (π / 2 * c) := by
  induction h with
  | base h =>
    --> μ✝ : Measure ℝ;  h : Spectral μ✝
    --> ⊢ ∃ c, HasInt (fun t => (fun t => ∫ (E : ℝ), rexp (-E * t) ∂μ✝) t * G t) c ∧ HasInt (fun t => (fun t => ∫ (E : ℝ), t / (t ^ 2 + E ^ 2) ∂μ✝) t * g t) (π / 2 * c)
    induction h' with
    | base h' =>
      --> h : Spectral μ✝¹;  h' : Spectral μ✝
      --> ⊢ ∃ c, HasInt (fun t => (fun t => ∫ (E : ℝ), rexp (-E * t) ∂μ✝¹) t * …) c ∧ HasInt (fun t => (fun t => ∫ (E : ℝ), t / (t ^ 2 + E ^ 2) ∂μ✝¹) t * …) (π / 2 * c)
      exact ⟨_, h.hasInt_lap h', h.hasInt h' (fun E t => t / (t ^ 2 + E ^ 2)) (by fun_prop)
        (fun _ _ _ => by positivity) hasInt_lorentz_mul⟩
    | comb a b _ _ e ih ih' =>
      --> a b : ℝ;  a✝¹ : Pair F✝ f✝;  a✝ : Pair G✝ g✝
      --> e : ∀ t > 0, H✝ t = a * F✝ t + b * G✝ t ∧ h✝ t = a * f✝ t + b * g✝ t
      --> ih : ∃ c, HasInt (fun t => (fun t => ∫ (E : ℝ), rexp (-E * t) ∂μ✝) t * F✝ t) c ∧ HasInt (fun t => (fun t => ∫ (E : ℝ), t / (t ^ 2 + E ^ 2) ∂μ✝) t * f✝ t) (π / 2 * c)
      --> ih' : ∃ c, HasInt (fun t => (fun t => ∫ (E : ℝ), rexp (-E * t) ∂μ✝) t * G✝ t) c ∧ HasInt (fun t => (fun t => ∫ (E : ℝ), t / (t ^ 2 + E ^ 2) ∂μ✝) t * g✝ t) (π / 2 * c)
      --> ⊢ ∃ c, HasInt (fun t => … * H✝ t) c ∧ HasInt (fun t => … * h✝ t) (π / 2 * c)
      obtain ⟨c, h1, h2⟩ := ih
      --> c : ℝ;  h1 : HasInt (fun t => (fun t => ∫ (E : ℝ), rexp (-E * t) ∂μ✝) t * F✝ t) c
      --> h2 : HasInt (fun t => (fun t => ∫ (E : ℝ), t / (t ^ 2 + E ^ 2) ∂μ✝) t * f✝ t) (π / 2 * c)
      obtain ⟨d, h3, h4⟩ := ih'
      --> d : ℝ;  h3 : HasInt (fun t => (fun t => ∫ (E : ℝ), rexp (-E * t) ∂μ✝) t * G✝ t) d
      --> h4 : HasInt (fun t => (fun t => ∫ (E : ℝ), t / (t ^ 2 + E ^ 2) ∂μ✝) t * g✝ t) (π / 2 * d)
      exact ⟨_, ((h1.mul a).add (h3.mul b)).congr (fun t ht => by rw [(e t ht).1]; ring) rfl,
        ((h2.mul a).add (h4.mul b)).congr (fun t ht => by rw [(e t ht).2]; ring) (by ring)⟩
  | comb a b _ _ e ih ih' =>
    --> a b : ℝ;  a✝¹ : Pair F✝ f✝;  a✝ : Pair G✝ g✝
    --> e : ∀ t > 0, H✝ t = a * F✝ t + b * G✝ t ∧ h✝ t = a * f✝ t + b * g✝ t
    --> ih : ∃ c, HasInt (fun t => F✝ t * G t) c ∧ HasInt (fun t => f✝ t * g t) (π / 2 * c)
    --> ih' : ∃ c, HasInt (fun t => G✝ t * G t) c ∧ HasInt (fun t => g✝ t * g t) (π / 2 * c)
    --> ⊢ ∃ c, HasInt (fun t => H✝ t * G t) c ∧ HasInt (fun t => h✝ t * g t) (π / 2 * c)
    obtain ⟨c, h1, h2⟩ := ih
    --> c : ℝ;  h1 : HasInt (fun t => F✝ t * G t) c;  h2 : HasInt (fun t => f✝ t * g t) (π / 2 * c)
    obtain ⟨d, h3, h4⟩ := ih'
    --> d : ℝ;  h3 : HasInt (fun t => G✝ t * G t) d;  h4 : HasInt (fun t => g✝ t * g t) (π / 2 * d)
    exact ⟨_, ((h1.mul a).add (h3.mul b)).congr (fun t ht => by rw [(e t ht).1]; ring) rfl,
      ((h2.mul a).add (h4.mul b)).congr (fun t ht => by rw [(e t ht).2]; ring) (by ring)⟩

theorem Pair.congr {F f G g} (h : Pair F f) (e : ∀ t > 0, G t = F t ∧ g t = f t) : Pair G g :=
  .comb 1 0 h h (by simpa using e)

theorem Pair.sum {F f : ℕ → ℝ → ℝ} (h : ∀ i, Pair (F i) (f i)) (w : ℕ → ℝ) (n : ℕ) :
    Pair (fun t => ∑ i ∈ .range n, w i * F i t) fun t => ∑ i ∈ .range n, w i * f i t := by
  induction n with
  --> ⊢ Pair (fun t => ∑ i ∈ Finset.range 0, w i * F i t) fun t => ∑ i ∈ Finset.range 0, w i * f i t
  | zero => exact .comb 0 0 (h 0) (h 0) (by simp)
  --> ih : Pair (fun t => ∑ i ∈ Finset.range n, w i * F i t) fun t => ∑ i ∈ Finset.range n, w i * f i t
  --> ⊢ Pair (fun t => ∑ i ∈ Finset.range (n + 1), w i * F i t) fun t => ∑ i ∈ Finset.range (n + 1), w i * f i t
  | succ n ih => exact .comb 1 (w n) ih (h n) (by simp [Finset.sum_range_succ])

end SYK

end
end

section -- SYK.Mills


/-! The Mills ratio, which is its own sine transform. -/

noncomputable section
namespace SYK
open MeasureTheory Filter Set Real
open scoped Topology

theorem ae_pos {P : ℝ → Prop} (h : ∀ t > 0, P t) : ∀ᵐ t ∂volume.restrict (Ioi 0), P t :=
  ae_restrict_of_forall_mem measurableSet_Ioi h

theorem HasInt.swap {c d : ℝ → ℝ} {I : ℝ} (hc : HasInt c I) (f : ℝ → ℝ → ℝ)
    (hm : Measurable fun p : ℝ × ℝ => f p.1 p.2) (h0 : ∀ a > 0, ∀ t > 0, 0 ≤ f a t)
    (h1 : ∀ a > 0, HasInt (f a) (c a)) (h2 : ∀ t > 0, HasInt (f · t) (d t)) : HasInt d I :=
  (HasInt.tonelli (ae_pos fun a ha => ⟨h0 a ha, h1 a ha⟩) hc.1 hm).congr (fun t ht => (h2 t ht).2) hc.2

theorem HasInt.mono {f g : ℝ → ℝ} {I : ℝ} (hg : HasInt g I) (h : ∀ t > 0, f t ≤ g t)
    (h0 : ∀ t > 0, 0 ≤ f t := by intro _ _; positivity) (hm : Measurable f := by fun_prop) :
    HasInt f (∫ t in Ioi 0, f t) :=
  ⟨hg.1.mono' hm.aestronglyMeasurable (ae_pos fun t ht => (norm_of_nonneg (h0 t ht)).trans_le (h t ht)), rfl⟩

def mills (z : ℝ) : ℝ := ∫ x in Ioi 0, exp (-(x ^ 2 / 2)) * exp (-(z * x))

theorem hasInt_gauss : HasInt (fun x => exp (-(x ^ 2 / 2))) √(π / 2) := by
  refine (HasInt.of_eq (integral_gaussian_Ioi (1 / 2)) (by positivity)).congr (fun _ _ => by ring_nf) ?_
  --> ⊢ √(π / (1 / 2)) / 2 = √(π / 2)
  rw [show π / (1 / 2) = 2 ^ 2 * (π / 2) by ring]
  --> ⊢ √(2 ^ 2 * (π / 2)) / 2 = √(π / 2)
  simp

theorem hasInt_mills {z : ℝ} (hz : 0 < z) : HasInt (fun x => exp (-(x ^ 2 / 2)) * exp (-(z * x))) (mills z) :=
  hasInt_gauss.mono fun x hx => mul_le_of_le_one_right (by positivity) (by simp; /-> ⊢ 0 ≤ z * x -/ positivity)

theorem hasInt_gamma {z : ℝ} (hz : 0 < z) (j : ℕ) :
    HasInt (fun x => x ^ j * exp (-(z * x))) ((1 / z) ^ (j + 1) * j.factorial) := by
  refine .of_eq ?_ (by positivity)
  --> ⊢ ∫ (t : ℝ) in Ioi 0, t ^ j * rexp (-(z * t)) = (1 / z) ^ (j + 1) * ↑j.factorial
  have := integral_rpow_mul_exp_neg_mul_Ioi j.cast_add_one_pos hz
  --> this : ∫ (t : ℝ) in Ioi 0, t ^ (↑j + 1 - 1) * rexp (-(z * t)) = (1 / z) ^ (↑j + 1) * Gamma (↑j + 1)
  rw [add_sub_cancel_right, Gamma_nat_eq_factorial] at this
  --> this : ∫ (t : ℝ) in Ioi 0, t ^ ↑j * rexp (-(z * t)) = (1 / z) ^ (↑j + 1) * ↑j.factorial
  exact_mod_cast this

theorem tendsto_gauss (j : ℕ) : Tendsto (fun x => x ^ j * exp (-(x ^ 2 / 2))) atTop (𝓝 0) := by
  refine squeeze_zero_norm' ((eventually_ge_atTop 2).mono fun x hx => ?_)
    (tendsto_pow_mul_exp_neg_atTop_nhds_zero j)
  --> x : ℝ;  hx : 2 ≤ x  ⊢ ‖x ^ j * rexp (-(x ^ 2 / 2))‖ ≤ x ^ j * rexp (-x)
  rw [norm_of_nonneg (by positivity)]
  --> ⊢ x ^ j * rexp (-(x ^ 2 / 2)) ≤ x ^ j * rexp (-x)
  gcongr
  --> ⊢ x ≤ x ^ 2 / 2
  nlinarith

/-- The Taylor coefficients, up to sign. -/
def tay : ℕ → ℝ
  | 0 => √(π / 2)
  | 1 => 1
  | j + 2 => tay j / (j + 2)

theorem hasInt_tay (j : ℕ) : HasInt (fun x => x ^ j * exp (-(x ^ 2 / 2))) (j.factorial * tay j) := by
  have h1 (j : ℕ) : ∃ c, HasInt (fun x => x ^ j * exp (-(x ^ 2 / 2))) c :=
    ⟨_, ((hasInt_gamma one_pos j).mul (exp 1)).mono fun x hx => by
      --> x : ℝ;  hx : x > 0  ⊢ x ^ j * rexp (-(x ^ 2 / 2)) ≤ rexp 1 * (x ^ j * rexp (-(1 * x)))
      rw [mul_left_comm, ← exp_add]; gcongr; /-> ⊢ -(x ^ 2 / 2) ≤ 1 + -(1 * x) -/ linarith [sq_nonneg (x - 1)]⟩
  choose c h1 using h1
  --> c : ℕ → ℝ;  h1 : ∀ (j : ℕ), HasInt (fun x => x ^ j * rexp (-(x ^ 2 / 2))) (c j)
  have h2 (j : ℕ) : j * c (j - 1) - c (j + 1) = 0 - 0 ^ j * exp (-(0 ^ 2 / 2)) := by
    have h := ((h1 (j - 1)).mul j).sub (h1 (j + 1))
    --> h : HasInt (fun t => ↑j * (t ^ (j - 1) * rexp (-(t ^ 2 / 2))) - t ^ (j + 1) * rexp (-(t ^ 2 / 2))) (↑j * c (j - 1) - c (j + 1))
    refine h.2.symm.trans (integral_Ioi_of_hasDerivAt_of_tendsto' (fun x _ => ?_) h.1 (tendsto_gauss j))
    --> x : ℝ;  x✝ : x ∈ Ici 0
    --> ⊢ HasDerivAt (fun x => x ^ j * rexp (-(x ^ 2 / 2))) (↑j * (x ^ (j - 1) * rexp (-(x ^ 2 / 2))) - x ^ (j + 1) * rexp (-(x ^ 2 / 2))) x
    exact ((hasDerivAt_pow j x).mul ((hasDerivAt_pow 2 x).div_const 2).neg.exp).congr_deriv (by simp; /-> ⊢ ↑j * x ^ (j - 1) * rexp (-(x ^ 2 / 2)) + -(x ^ j * (rexp (-(x ^ 2 / 2)) * x)) = … - x ^ (j + 1) * rexp (-(x ^ 2 / 2)) -/ ring)
  refine (h1 j).congr (fun _ _ => rfl) ?_
  --> ⊢ c j = ↑j.factorial * tay j
  induction j using Nat.twoStepInduction with
  --> ⊢ c 0 = ↑(Nat.factorial 0) * tay 0
  | zero => simp [← (h1 0).2, tay, hasInt_gauss.2]
  --> ⊢ c 1 = ↑(Nat.factorial 1) * tay 1
  | one => simpa [tay] using h2 0
  | more j ih _ =>
    --> ih : c j = ↑j.factorial * tay j;  a✝ : c (j + 1) = ↑(j + 1).factorial * tay (j + 1)
    --> ⊢ c (j + 2) = ↑(j + 2).factorial * tay (j + 2)
    have := h2 (j + 1)
    --> this : ↑(j + 1) * c (j + 1 - 1) - c (j + 1 + 1) = 0 - 0 ^ (j + 1) * rexp (-(0 ^ 2 / 2))
    simp [sub_eq_zero] at this
    --> this : (↑j + 1) * c j = c (j + 1 + 1)
    simp [← this, ih, tay, Nat.factorial]
    --> ⊢ (↑j + 1) * (↑j.factorial * tay j) = (↑j + 1 + 1) * ((↑j + 1) * ↑j.factorial) * (tay j / (↑j + 2))
    field

theorem exp_taylor (m : ℕ) {u : ℝ} (hu : 0 ≤ u) :
    |exp (-u) - ∑ j ∈ .range m, (-1) ^ j * (u ^ j / j.factorial)| ≤ u ^ m / m.factorial := …  -- left out, as it's proved elsewhere

theorem HasInt.taylor {w u : ℝ → ℝ} {I : ℝ} {c : ℕ → ℝ} (h : HasInt (fun x => w x * exp (-u x)) I)
    (hc : ∀ j, HasInt (fun x => w x * (u x ^ j / j.factorial)) (c j)) (h0 : ∀ x > 0, 0 ≤ w x ∧ 0 ≤ u x)
    (m : ℕ) : |I - ∑ j ∈ .range m, (-1) ^ j * c j| ≤ c m :=
  (h.sub (.sum fun j _ => (hc j).mul _)).abs_le (hc m) fun x hx => by
    --> ⊢ |w x * rexp (-u x) - ∑ i ∈ Finset.range m, (-1) ^ i * (w x * (u x ^ i / ↑i.factorial))| ≤ w x * (u x ^ m / ↑m.factorial)
    obtain ⟨hw, hu⟩ := h0 x hx
    --> hw : 0 ≤ w x;  hu : 0 ≤ u x
    simp only [← mul_left_comm (w x), ← Finset.mul_sum]
    --> ⊢ |w x * rexp (-u x) - w x * ∑ i ∈ Finset.range m, (-1) ^ i * (u x ^ i / ↑i.factorial)| ≤ w x * (u x ^ m / ↑m.factorial)
    grw [← mul_sub, abs_mul, exp_taylor m hu, abs_of_nonneg hw]

/-- The coefficients of the Taylor series (`e = 0`) and the asymptotic series. -/
def coef (e j : ℕ) : ℝ := if e = 0 then tay j else (2 * j).factorial / (2 ^ j * j.factorial)

def monom (e j : ℕ) (z : ℝ) : ℝ := if e = 0 then z ^ j else (1 / z) ^ (2 * j + 1)

theorem mills_series (e m : ℕ) {z : ℝ} (hz : 0 < z) :
    |mills z - ∑ j ∈ .range m, (-1) ^ j * (coef e j * monom e j z)| ≤ coef e m * monom e m z := by
  unfold coef monom
  --> ⊢ |mills z - ∑ j ∈ Finset.range m, (-1) ^ j * ((if e = 0 then tay j else ↑(2 * j).factorial / (2 ^ j * ↑j.factorial)) * if e = 0 then z ^ j else (1 / z) ^ (2 * j + 1))| ≤ (if e = 0 then tay m else ↑(2 * m).factorial / (2 ^ m * ↑m.factorial)) * if e = 0 then z ^ m else (1 / z) ^ (2 * m + 1)
  split_ifs
  --> h✝ : e = 0  ⊢ |mills z - ∑ x ∈ Finset.range m, (-1) ^ x * (tay x * z ^ x)| ≤ tay m * z ^ m
  · exact (hasInt_mills hz).taylor (fun j => ((hasInt_tay j).mul (z ^ j / j.factorial)).congr
      (fun _ _ => by ring) (by field)) (fun _ _ => by constructor <;> positivity) m
  --> h✝ : ¬e = 0
  --> ⊢ |mills z - ∑ x ∈ Finset.range m, (-1) ^ x * (↑(2 * x).factorial / (2 ^ x * ↑x.factorial) * (1 / z) ^ (2 * x + 1))| ≤ … * (1 / z) ^ (2 * m + 1)
  · exact ((hasInt_mills hz).congr (fun _ _ => mul_comm _ _) rfl).taylor
      (fun j => ((hasInt_gamma hz (2 * j)).mul (2 ^ j * j.factorial)⁻¹).congr
      (fun _ _ => by rw [div_pow]; field) (by ring)) (fun _ _ => by constructor <;> positivity) m

theorem mills_le {z : ℝ} (hz : 0 < z) : |mills z| ≤ 2 ∧ |mills z| ≤ z⁻¹ := by
  refine ⟨le_trans (b := tay 0) (by simpa [coef, monom] using mills_series 0 0 hz) ?_,
    by simpa [coef, monom] using mills_series 1 0 hz⟩
  --> ⊢ tay 0 ≤ 2
  exact sqrt_le_iff.2 ⟨by simp, by linarith [pi_le_four]⟩

def millsC (z : ℂ) : ℂ := ∫ x in Ioi 0, (exp (-(x ^ 2 / 2)) : ℝ) * Complex.exp (-(z * x))

theorem millsC_ofReal (z : ℝ) : millsC z = mills z := by
  rw [mills, ← integral_complex_ofReal]; /-> ⊢ millsC ↑z = ∫ (x : ℝ) in Ioi 0, ↑(rexp (-(x ^ 2 / 2)) * rexp (-(z * x))) -/ simp [millsC]

theorem norm_millsC (z : ℂ) : ‖millsC z‖ ≤ |mills z.re| := by
  grw [millsC, norm_integral_le_integral_norm, ← le_abs_self]
  --> ⊢ ∫ (a : ℝ) in Ioi 0, ‖↑(rexp (-(a ^ 2 / 2))) * Complex.exp (-(z * ↑a))‖ ≤ mills z.re
  simp [mills, Complex.norm_exp, -Complex.ofReal_exp]

def halfGauss : Measure ℝ := (volume.restrict (Ioi 0)).withDensity fun x => .ofReal (exp (-(x ^ 2 / 2)))

theorem integral_halfGauss {E : Type} [NormedAddCommGroup E] [NormedSpace ℝ E] (f : ℝ → E) :
    ∫ x, f x ∂halfGauss = ∫ x in Ioi 0, exp (-(x ^ 2 / 2)) • f x := by
  rw [halfGauss, integral_withDensity_eq_integral_toReal_smul (by fun_prop) (by simp)]
  --> ⊢ ∫ (x : ℝ) in Ioi 0, (ENNReal.ofReal (rexp (-(x ^ 2 / 2)))).toReal • f x ∂volume = …
  simp [exp_nonneg]

theorem integrable_halfGauss (f : ℝ → ℝ) :
    Integrable f halfGauss ↔ IntegrableOn (fun x => exp (-(x ^ 2 / 2)) * f x) (Ioi 0) := by
  rw [halfGauss, integrable_withDensity_iff_integrable_smul' (by fun_prop) (by simp)]
  --> ⊢ Integrable (fun x => (ENNReal.ofReal (rexp (-(x ^ 2 / 2)))).toReal • f x) (volume.restrict (Ioi 0)) ↔ …
  simp [exp_nonneg, IntegrableOn]

theorem differentiableAt_millsC {z : ℂ} (hz : 0 < z.re) : DifferentiableAt ℂ millsC z := by
  have : millsC = ProbabilityTheory.complexMGF (fun x => -x) halfGauss := by
    ext z; /-> hz : 0 < z✝.re  ⊢ millsC z = ProbabilityTheory.complexMGF (fun x => -x) halfGauss z -/ simp [ProbabilityTheory.complexMGF, integral_halfGauss, millsC]
  rw [this]
  --> ⊢ DifferentiableAt ℂ (ProbabilityTheory.complexMGF (fun x => -x) halfGauss) z
  refine (ProbabilityTheory.analyticAt_complexMGF
    (interior_maximal (fun t ht => ?_) isOpen_Ioi hz)).differentiableAt
  --> t : ℝ;  ht : t ∈ Ioi 0  ⊢ t ∈ ProbabilityTheory.integrableExpSet (fun x => -x) halfGauss
  refine (integrable_halfGauss _).2 ?_
  --> ⊢ IntegrableOn (fun x => rexp (-(x ^ 2 / 2)) * rexp (t * (fun x => -x) x)) (Ioi 0) volume
  simpa [IntegrableOn] using (hasInt_mills ht).1

theorem mills_dual {z : ℝ} (hz : 0 < z) :
    HasInt (fun x => exp (-(x ^ 2 / 2)) * (z / (z ^ 2 + x ^ 2))) (√(π / 2) * mills z) := by
  refine ((hasInt_mills hz).mul _).swap
    (fun y x => exp (-(y ^ 2 / 2)) * exp (-(z * y)) * (1 + y / z) * exp (-(((1 + y / z) * x) ^ 2 / 2)))
    (by fun_prop) (fun _ _ _ _ => by positivity) (fun y hy => ?_) fun x hx => ?_
  --> y : ℝ;  hy : y > 0
  --> ⊢ HasInt (fun x => rexp (-(y ^ 2 / 2)) * rexp (-(z * y)) * (1 + y / z) * rexp (-(((1 + y / z) * x) ^ 2 / 2))) (√(π / 2) * (rexp (-(y ^ 2 / 2)) * rexp (-(z * y))))
  · exact ((hasInt_gauss.scale (by positivity : 0 < 1 + y / z)).mul _).congr (fun _ _ => rfl) (by field)
  --> x : ℝ;  hx : x > 0
  --> ⊢ HasInt (fun x_1 => rexp (-(x_1 ^ 2 / 2)) * rexp (-(z * x_1)) * (1 + x_1 / z) * rexp (-(((1 + x_1 / z) * x) ^ 2 / 2))) (rexp (-(x ^ 2 / 2)) * (z / (z ^ 2 + x ^ 2)))
  have h1 : Tendsto (fun x => exp (-(x ^ 2 / 2))) atTop (𝓝 0) := by simpa using tendsto_gauss 0
  have h2 := ((h1.mul (tendsto_exp_neg_atTop_nhds_zero.comp (tendsto_id.const_mul_atTop hz))).mul
    (h1.comp ((tendsto_atTop_add_const_left _ 1 (tendsto_id.atTop_div_const hz)).atTop_mul_const hx))).const_mul
    (-z / (z ^ 2 + x ^ 2))
  --> h2 : Tendsto (fun x_1 => -z / (z ^ 2 + x ^ 2) * (rexp (-(x_1 ^ 2 / 2)) * ((fun x => rexp (-x)) ∘ fun x => z * id x) x_1 * ((fun x => rexp (-(x ^ 2 / 2))) ∘ fun x_2 => (1 + id x_2 / z) * x) x_1)) atTop (𝓝 (-z / (z ^ 2 + x ^ 2) * (0 * 0 * 0)))
  refine .of_deriv h2 (fun y _ => ?_) (fun _ _ => by positivity) (by simp; /-> ⊢ -(-z / (z ^ 2 + x ^ 2) * rexp (-(x ^ 2 / 2))) = rexp (-(x ^ 2 / 2)) * (z / (z ^ 2 + x ^ 2)) -/ ring)
  --> y : ℝ;  x✝ : y ≥ 0
  --> ⊢ HasDerivAt (fun x_1 => -z / (z ^ 2 + x ^ 2) * (rexp (-(x_1 ^ 2 / 2)) * ((fun x => rexp (-x)) ∘ fun x => z * id x) x_1 * ((fun x => rexp (-(x ^ 2 / 2))) ∘ fun x_2 => (1 + id x_2 / z) * x) x_1)) (rexp (-(y ^ 2 / 2)) * rexp (-(z * y)) * (1 + y / z) * rexp (-(((1 + y / z) * x) ^ 2 / 2))) y
  have h := hasDerivAt_id' y
  --> h : HasDerivAt (fun x => x) 1 y
  exact (((((h.pow 2).div_const 2).neg.exp.mul (h.const_mul z).neg.exp).mul
    (((((h.div_const z).const_add 1).mul_const x).pow 2).div_const 2).neg.exp).const_mul _).congr_deriv
    (by simp; /-> ⊢ -z / (z ^ 2 + x ^ 2) * ((-(rexp (-(y ^ 2 / 2)) * y * rexp (-(z * y))) + -(rexp (-(y ^ 2 / 2)) * (rexp (-(z * y)) * z))) * rexp (-(((1 + y / z) * x) ^ 2 / 2)) + -(… * (rexp (-(((1 + y / z) * x) ^ 2 / 2)) * (2 * ((1 + y / z) * x) * (z⁻¹ * x) / 2)))) = rexp (-(y ^ 2 / 2)) * rexp (-(z * y)) * (1 + y / z) * rexp (-(((1 + y / z) * x) ^ 2 / 2)) -/ field)

theorem pair_mills {θ : ℝ} (hθ : 0 < θ) :
    Pair (fun t => mills (θ * t)) fun t => θ⁻¹ * (√(π / 2) * mills (θ⁻¹ * t)) := by
  have h : AEMeasurable (θ * ·) halfGauss := by fun_prop
  have : IsFiniteMeasure halfGauss := isFiniteMeasure_withDensity_ofReal hasInt_gauss.1.2
  refine (Pair.base ⟨inferInstance, (ae_map_iff h measurableSet_Ioi).2
    ((withDensity_absolutelyContinuous _ _).ae_le (ae_pos fun x hx => mul_pos hθ hx)),
    (integrable_map_measure (by fun_prop) h).2 ((integrable_halfGauss _).2 ?_)⟩).congr fun t ht => ?_
  --> ⊢ IntegrableOn (fun x => rexp (-(x ^ 2 / 2)) * ((fun E => (√E)⁻¹) ∘ fun x => θ * x) x) (Ioi 0) volume
  · refine IntegrableOn.congr_fun ((integrableOn_rpow_mul_exp_neg_mul_sq (b := 1 / 2) (s := -(1 / 2))
      (by simp) (by norm_num)).const_mul (√θ)⁻¹) (fun x (hx : 0 < x) => ?_) measurableSet_Ioi
    --> x : ℝ;  hx : 0 < x  ⊢ (√θ)⁻¹ * (x ^ (-(1 / 2)) * rexp (-(1 / 2) * x ^ 2)) = …
    simp only [Function.comp, rpow_neg hx.le, ← sqrt_eq_rpow, sqrt_mul hθ.le]
    --> ⊢ (√θ)⁻¹ * ((√x)⁻¹ * rexp (-(1 / 2) * x ^ 2)) = rexp (-(x ^ 2 / 2)) * (√θ * √x)⁻¹
    ring_nf
  --> t : ℝ;  ht : t > 0
  --> ⊢ mills (θ * t) = ∫ (E : ℝ), rexp (-E * t) ∂Measure.map (fun x => θ * x) halfGauss ∧ θ⁻¹ * (√(π / 2) * mills (θ⁻¹ * t)) = ∫ (E : ℝ), t / (t ^ 2 + E ^ 2) ∂Measure.map (fun x => θ * x) halfGauss
  · rw [integral_map h (by fun_prop), integral_map h (Measurable.aestronglyMeasurable (by fun_prop)),
      integral_halfGauss, integral_halfGauss, ← ((mills_dual (by positivity)).mul _).2]
    --> ⊢ mills (θ * t) = ∫ (x : ℝ) in Ioi 0, rexp (-(x ^ 2 / 2)) • rexp (-(θ * x) * t) ∧ ∫ (t_1 : ℝ) in Ioi 0, (fun t_2 => θ⁻¹ * (rexp (-(t_2 ^ 2 / 2)) * (θ⁻¹ * t / ((θ⁻¹ * t) ^ 2 + t_2 ^ 2)))) t_1 = ∫ (x : ℝ) in Ioi 0, rexp (-(x ^ 2 / 2)) • (t / (t ^ 2 + (θ * x) ^ 2))
    constructor
    --> ⊢ mills (θ * t) = ∫ (x : ℝ) in Ioi 0, rexp (-(x ^ 2 / 2)) • rexp (-(θ * x) * t)
    · simp [mills, mul_right_comm]
    --> ⊢ ∫ (t_1 : ℝ) in Ioi 0, (fun t_2 => θ⁻¹ * (rexp (-(t_2 ^ 2 / 2)) * (θ⁻¹ * t / ((θ⁻¹ * t) ^ 2 + t_2 ^ 2)))) t_1 = ∫ (x : ℝ) in Ioi 0, rexp (-(x ^ 2 / 2)) • (t / (t ^ 2 + (θ * x) ^ 2))
    · congr with x; rw [smul_eq_mul]; /-> x : ℝ  ⊢ (fun t_1 => θ⁻¹ * (rexp (-(t_1 ^ 2 / 2)) * (θ⁻¹ * t / ((θ⁻¹ * t) ^ 2 + t_1 ^ 2)))) x = rexp (-(x ^ 2 / 2)) * (t / (t ^ 2 + (θ * x) ^ 2)) -/ field

def gram (b : ℝ) : ℝ := log ((1 + b + √(1 + b ^ 2)) / (1 + b - √(1 + b ^ 2))) / √(1 + b ^ 2)

theorem hasInt_gram {b : ℝ} (hb : 0 < b) : HasInt (fun u => ((1 + b * u) * √(1 + u ^ 2))⁻¹) (gram b) := by
  have hr : 0 < √(1 + b ^ 2) := by positivity
  have hr2 : √(1 + b ^ 2) ^ 2 = 1 + b ^ 2 := sq_sqrt (by positivity)
  rw [gram]
  --> ⊢ HasInt … (log ((1 + b + √(1 + b ^ 2)) / (1 + b - √(1 + b ^ 2))) / √(1 + b ^ 2))
  generalize √(1 + b ^ 2) = r at *
  --> r : ℝ;  hr : 0 < r;  hr2 : r ^ 2 = 1 + b ^ 2
  --> ⊢ HasInt (fun u => ((1 + b * u) * √(1 + u ^ 2))⁻¹) (log ((1 + b + r) / (1 + b - r)) / r)
  have hr1 : 0 < r - 1 := by nlinarith
  have h0 : Tendsto (fun u : ℝ => log ((u⁻¹ + b) / (b * u⁻¹ + (r * √(u⁻¹ ^ 2 + 1) - 1))) / r) atTop
      (𝓝 (log (b / (r - 1)) / r)) := by
    have h := tendsto_inv_atTop_zero (𝕜 := ℝ)
    --> h : Tendsto (fun r => r⁻¹) atTop (𝓝 0)
    refine ((Tendsto.div ?_ ?_ hr1.ne').log (by positivity)).div_const r
    --> ⊢ Tendsto (fun u => u⁻¹ + b) atTop (𝓝 b)
    · simpa using h.add_const b
    --> ⊢ Tendsto (fun u => b * u⁻¹ + (r * √(u⁻¹ ^ 2 + 1) - 1)) atTop (𝓝 (r - 1))
    · simpa using (h.const_mul b).add ((((h.pow 2).add_const 1).sqrt.const_mul r).sub_const 1)
  refine .of_deriv (g := fun u => log ((1 + b * u) / (b + (r * √(1 + u ^ 2) - u))) / r)
    (h0.congr' ((eventually_gt_atTop 0).mono fun u hu => ?_)) (fun u hu => ?_) (fun _ _ => by positivity) ?_
  --> u : ℝ;  hu : 0 < u
  --> ⊢ log ((u⁻¹ + b) / (b * u⁻¹ + (r * √(u⁻¹ ^ 2 + 1) - 1))) / r = (fun u => log ((1 + b * u) / (b + (r * √(1 + u ^ 2) - u))) / r) u
  · simp only [show u⁻¹ ^ 2 + 1 = (1 + u ^ 2) / u ^ 2 by field, sqrt_div' _ (sq_nonneg u), sqrt_sq hu.le]
    --> ⊢ log ((u⁻¹ + b) / (b * u⁻¹ + (r * (√(1 + u ^ 2) / u) - 1))) / r = …
    field_simp
  --> u : ℝ;  hu : u ≥ 0
  --> ⊢ HasDerivAt (fun u => log ((1 + b * u) / (b + (r * √(1 + u ^ 2) - u))) / r) ((1 + b * u) * √(1 + u ^ 2))⁻¹ u
  · have h := hasDerivAt_id' u
    --> h : HasDerivAt (fun x => x) 1 u
    have hs : 0 < √(1 + u ^ 2) := by positivity
    have hs2 : √(1 + u ^ 2) ^ 2 = 1 + u ^ 2 := sq_sqrt (by positivity)
    have h1 : u ≤ √(1 + u ^ 2) := le_sqrt_of_sq_le (by simp)
    have h2 : 0 < b + (r * √(1 + u ^ 2) - u) := by nlinarith
    refine (((((h.const_mul b).const_add 1).fun_div ((((((h.fun_pow 2).const_add 1).sqrt
      (by positivity)).const_mul r).fun_sub h).const_add b) h2.ne').log (by positivity)).div_const r).congr_deriv ?_
    --> ⊢ (b * 1 * (b + (r * √(1 + u ^ 2) - u)) - (1 + b * u) * (r * (↑2 * u ^ (2 - 1) * 1 / (2 * √(1 + u ^ 2))) - 1)) / (b + (r * √(1 + u ^ 2) - u)) ^ 2 / … / r = ((1 + b * u) * √(1 + u ^ 2))⁻¹
    generalize √(1 + u ^ 2) = s at *
    --> s : ℝ;  hs : 0 < s;  hs2 : s ^ 2 = 1 + u ^ 2;  h1 : u ≤ s;  h2 : 0 < b + (r * s - u)
    --> ⊢ (b * 1 * (b + (r * s - u)) - (1 + b * u) * (r * (↑2 * u ^ (2 - 1) * 1 / (2 * s)) - 1)) / (b + (r * s - u)) ^ 2 / ((1 + b * u) / (b + (r * s - u))) / r = ((1 + b * u) * s)⁻¹
    field_simp
    --> ⊢ b * s * (b + (r * s - u)) * 2 - (1 + b * u) * (r * ↑2 * u ^ (2 - 1) - s * 2) = r * (b + (r * s - u)) * 2
    simp
    --> ⊢ b * s * (b + (r * s - u)) * 2 - (1 + b * u) * (r * 2 * u - s * 2) = r * (b + (r * s - u)) * 2
    linear_combination 2 * b * r * hs2 - 2 * s * hr2
  --> ⊢ log (b / (r - 1)) / r - log ((1 + b * 0) / (b + (r * √(1 + 0 ^ 2) - 0))) / r = log ((1 + b + r) / (1 + b - r)) / r
  · have : 0 < 1 + b - r := by nlinarith
    simp only [mul_zero, zero_pow two_ne_zero, add_zero, sqrt_one, sub_zero]
    --> ⊢ log (b / (r - 1)) / r - log (1 / (b + r * 1)) / r = log ((1 + b + r) / (1 + b - r)) / r
    rw [← sub_div, ← log_div (by positivity) (by positivity)]
    --> ⊢ log (b / (r - 1) / (1 / (b + r * 1))) / r = log ((1 + b + r) / (1 + b - r)) / r
    congr 2
    --> ⊢ b / (r - 1) / (1 / (b + r * 1)) = (1 + b + r) / (1 + b - r)
    field_simp
    --> ⊢ b * (b + r) * (1 + b - r) = (r - 1) * (1 + b + r)
    linear_combination -(b + 1) * hr2

theorem hasInt_mills_mul {b : ℝ} (hb : 0 < b) :
    HasInt (fun t => mills t * mills (b * t)) (√(π / 2) * gram b) := by
  have h1 (x) (hx : 0 < x) : ∃ c, HasInt (fun u => exp (-((x * u) ^ 2 / 2)) / (1 + b * u)) c :=
    ⟨_, (hasInt_gauss.scale hx).mono fun u hu => div_le_self (by positivity) (by simp; /-> x : ℝ;  hx : 0 < x;  u : ℝ;  hu : u > 0  ⊢ 0 ≤ b * u -/ positivity)⟩
  choose! c h1 using h1
  --> c : ℝ → ℝ;  h1 : ∀ (x : ℝ), 0 < x → HasInt (fun u => rexp (-((x * u) ^ 2 / 2)) / (1 + b * u)) (c x)
  have h2 := ((hasInt_gram hb).mul √(π / 2)).swap
    (fun u x => exp (-(x ^ 2 / 2)) * (exp (-((x * u) ^ 2 / 2)) / (1 + b * u))) (by fun_prop)
    (fun _ _ _ _ => by positivity)
    (fun u hu => ((hasInt_gauss.scale (by positivity : 0 < √(1 + u ^ 2))).mul (1 + b * u)⁻¹).congr
      (fun x _ => by rw [mul_pow, sq_sqrt (by positivity), mul_div, ← exp_add]; ring_nf) (by field))
    fun x hx => (h1 x hx).mul _
  --> h2 : HasInt (fun x => rexp (-(x ^ 2 / 2)) * c x) (√(π / 2) * gram b)
  refine h2.swap (fun x t => exp (-(x ^ 2 / 2)) * (exp (-(t * x)) * mills (b * t))) ?_
    (fun _ _ _ _ => by unfold mills; positivity) (fun x hx => .mul ?_ _)
    fun t ht => ((hasInt_mills ht).mul (mills (b * t))).congr (fun _ _ => by ring) (by ring)
  --> ⊢ Measurable fun p => rexp (-(p.1 ^ 2 / 2)) * (rexp (-(p.2 * p.1)) * mills (b * p.2))
  · have : Measurable mills := (StronglyMeasurable.integral_prod_right (by fun_prop)).measurable
    fun_prop
  --> x : ℝ;  hx : x > 0  ⊢ HasInt (fun t => rexp (-(t * x)) * mills (b * t)) (c x)
  refine (h1 x hx).swap (fun u t => x * exp (-((x * u) ^ 2 / 2)) * exp (-(x * (1 + b * u)) * t))
    (by fun_prop) (fun _ _ _ _ => by positivity)
    (fun u hu => ((hasInt_exp (by positivity)).mul _).congr (fun _ _ => rfl) (by field)) fun t ht => ?_
  --> t : ℝ;  ht : t > 0
  --> ⊢ HasInt (fun x_1 => x * rexp (-((x * x_1) ^ 2 / 2)) * rexp (-(x * (1 + b * x_1)) * t)) (rexp (-(t * x)) * mills (b * t))
  refine (((hasInt_mills (mul_pos hb ht)).scale hx).mul (x * exp (-(t * x)))).congr (fun u _ => ?_) (by field)
  --> u : ℝ;  x✝ : u > 0
  --> ⊢ x * rexp (-(t * x)) * (rexp (-((x * u) ^ 2 / 2)) * rexp (-(b * t * (x * u)))) = x * rexp (-((x * u) ^ 2 / 2)) * rexp (-(x * (1 + b * u)) * t)
  simp only [mul_assoc, ← exp_add]
  --> ⊢ x * rexp (-(t * x) + (-((x * u) ^ 2 / 2) + -(b * (t * (x * u))))) = x * rexp (-((x * u) ^ 2 / 2) + -(x * (1 + b * u)) * t)
  ring_nf

end SYK

end
end

section -- SYK.Sample


/-! A bounded analytic function that is small at the integers is small between them. -/

noncomputable section
namespace SYK
open Finset Metric

theorem lagrange_kernel {s : Finset ℕ} {x : ℕ → ℂ} (hs : s.Nonempty) (hx : Set.InjOn x s) {u z : ℂ}
    (hu : z - u ≠ 0) (hz : ∀ j ∈ s, z - x j ≠ 0) :
    (z - u)⁻¹ - ∑ k ∈ s, (∏ j ∈ s.erase k, (u - x j) / (x k - x j)) * (z - x k)⁻¹ =
      (z - u)⁻¹ * ∏ j ∈ s, (u - x j) / (z - x j) := by
  have h1 (y : ℂ) : ∑ k ∈ s, ∏ j ∈ s.erase k, (y - x j) / (x k - x j) = 1 := by
    simpa [Polynomial.eval_finsetSum, Lagrange.basis, Lagrange.basisDivisor, Polynomial.eval_prod,
      div_eq_inv_mul] using congrArg (Polynomial.eval y) (Lagrange.sum_basis hx hs)
  have h2 (k) (hk : k ∈ s) : (∏ j ∈ s.erase k, (u - x j) / (x k - x j)) * (z - x k)⁻¹ =
      (z - u)⁻¹ * (∏ j ∈ s.erase k, (u - x j) / (x k - x j) -
        (∏ j ∈ s, (u - x j) / (z - x j)) * ∏ j ∈ s.erase k, (z - x j) / (x k - x j)) := by
    rw [← mul_prod_erase s _ hk, mul_assoc, ← prod_mul_distrib,
      prod_congr rfl fun j hj => div_mul_div_cancel₀ (hz j (mem_of_mem_erase hj))]
    --> ⊢ … = (z - u)⁻¹ * (… - (u - x k) / (z - x k) * ∏ j ∈ s.erase k, (u - x j) / (x k - x j))
    have := hz k hk
    --> this : z - x k ≠ 0
    field
  rw [sum_congr rfl h2, ← mul_sum, sum_sub_distrib, ← mul_sum, h1, h1]
  --> ⊢ (z - u)⁻¹ - (z - u)⁻¹ * (1 - (∏ j ∈ s, (u - x j) / (z - x j)) * 1) = …
  ring

theorem lagrange_error {s : Finset ℕ} {x : ℕ → ℂ} (hs : s.Nonempty) (hx : Set.InjOn x s) {u : ℂ} {a C : ℝ}
    (hu : ‖u‖ < a) (ha : ∀ j ∈ s, ‖x j‖ < a) {F : ℂ → ℂ} (hF : DifferentiableOn ℂ F (closedBall 0 a))
    (hC : ∀ z, ‖z‖ = a → ‖(z - u)⁻¹ * (∏ j ∈ s, (u - x j) / (z - x j)) * F z‖ ≤ C) :
    ‖F u - ∑ k ∈ s, (∏ j ∈ s.erase k, (u - x j) / (x k - x j)) * F (x k)‖ ≤ a * C := by
  have h0 : 0 ≤ a := (norm_nonneg _).trans hu.le
  have h1 {w z : ℂ} (hw : ‖w‖ < a) (hz : z ∈ sphere 0 a) : z - w ≠ 0 := by
    rw [sub_ne_zero]; rintro rfl; /-> hw : ‖z‖ < a  ⊢ False -/ exact hw.ne (by simpa using hz)
  have h2 {w : ℂ} (hw : ‖w‖ < a) (c : ℂ) : CircleIntegrable (fun z => c * ((z - w)⁻¹ * F z)) 0 a :=
    (continuousOn_const.mul ((ContinuousOn.inv₀ (by fun_prop) fun z => h1 hw).mul
      (hF.continuousOn.mono sphere_subset_closedBall))).circleIntegrable h0
  have h3 {w : ℂ} (hw : ‖w‖ < a) (c : ℂ) :
      c * F w = (2 * Real.pi * Complex.I)⁻¹ • ∮ z in C(0, a), c * ((z - w)⁻¹ * F z) := by
    have := hF.circleIntegral_sub_inv_smul (mem_ball_zero_iff.2 hw)
    --> this : ∮ (z : ℂ) in C(0, a), (z - w)⁻¹ • F z = (2 * ↑Real.pi * Complex.I) • F w
    simp only [smul_eq_mul] at this ⊢
    --> this : ∮ (z : ℂ) in C(0, a), (z - w)⁻¹ * F z = 2 * ↑Real.pi * Complex.I * F w
    --> ⊢ c * F w = (2 * ↑Real.pi * Complex.I)⁻¹ * ∮ (z : ℂ) in C(0, a), c * ((z - w)⁻¹ * F z)
    rw [circleIntegral.integral_const_mul, this, mul_left_comm, inv_mul_cancel_left₀ (by simp)]
  rw [← one_mul (F u), h3 hu, sum_congr rfl fun k hk => h3 (ha k hk) _, ← smul_sum, ← smul_sub,
    ← circleIntegral.integral_fun_sum fun k hk => h2 (ha k hk) _,
    ← circleIntegral.integral_sub (h2 hu _) (.fun_sum _ fun k hk => h2 (ha k hk) _)]
  --> ⊢ ‖(2 * ↑Real.pi * Complex.I)⁻¹ • ∮ (z : ℂ) in C(0, a), 1 * ((z - u)⁻¹ * F z) - ∑ c ∈ s, (∏ j ∈ s.erase c, (u - x j) / (x c - x j)) * ((z - x c)⁻¹ * F z)‖ ≤ a * C
  refine circleIntegral.norm_two_pi_i_inv_smul_integral_le_of_norm_le_const h0 fun z hz => ?_
  --> z : ℂ;  hz : z ∈ sphere 0 a
  --> ⊢ ‖1 * ((z - u)⁻¹ * F z) - ∑ c ∈ s, (∏ j ∈ s.erase c, (u - x j) / (x c - x j)) * ((z - x c)⁻¹ * F z)‖ ≤ C
  simp only [← mul_assoc, ← sum_mul, ← sub_mul, one_mul]
  --> ⊢ ‖((z - u)⁻¹ - ∑ i ∈ s, (∏ j ∈ s.erase i, (u - x j) / (x i - x j)) * (z - x i)⁻¹) * F z‖ ≤ C
  rw [lagrange_kernel hs hx (h1 hu hz) fun k hk => h1 (ha k hk) hz]
  --> ⊢ ‖((z - u)⁻¹ * ∏ j ∈ s, (u - x j) / (z - x j)) * F z‖ ≤ C
  exact hC z (by simpa using hz)

/-- The two numerical constants of interpolation at -500, …, 500. -/
def SampleConstants : Prop :=
  ∑ k ∈ range 1001, ∏ j ∈ range 1001, (if j = k then 1 else (|(j : ℝ) - 500| + 1 / 2) / |(k : ℝ) - j|) ≤ 4000 ∧
  ∏ j ∈ range 1001, (|(j : ℝ) - 500| + 1 / 2) ^ 2 / (750 ^ 2 - |(j : ℝ) - 500| ^ 2) ≤ (1 / 10 ^ 550) ^ 2

set_option exponentiation.threshold 2000

theorem sampling (hc : SampleConstants) {F : ℂ → ℂ} {B δ : ℝ}
    (hF : ∀ z, ‖z‖ ≤ 750 → DifferentiableAt ℂ F z ∧ ‖F z‖ ≤ B) (hδ : ∀ k : ℤ, ‖F k‖ ≤ δ) {u : ℂ}
    (hu : ‖u‖ ≤ 1 / 2) : ‖F u‖ ≤ 4000 * δ + 750 * (1 * (1 / 10 ^ 550) * B) := by
  have h0 (j : ℕ) : ‖(j : ℂ) - 500‖ = |(j : ℝ) - 500| := by simpa using Complex.norm_real (j - 500)
  have h1 (j : ℕ) (hj : j ∈ range 1001) : |(j : ℝ) - 500| < 750 := by
    have : (j : ℝ) < 1001 := by exact_mod_cast mem_range.1 hj
    exact abs_lt.2 ⟨by linarith [j.cast_nonneg (α := ℝ)], by linarith⟩
  have h2 (j : ℕ) : ‖u - (j - 500)‖ ≤ |(j : ℝ) - 500| + 1 / 2 := by grw [norm_sub_le, h0, hu, add_comm]
  refine (norm_le_insert' _ _).trans (add_le_add ?_ (lagrange_error (s := range 1001) (x := fun j => j - 500)
    (by simp) (by simp [Set.InjOn]) (by linarith) (by simpa only [h0] using h1)
    (fun z hz => (hF z (by simpa using hz)).1.differentiableWithinAt) fun z hz =>
      norm_mul_le_of_le (norm_mul_le_of_le ?_ ?_) (hF z hz.le).2))
  --> ⊢ ‖∑ k ∈ range 1001, (∏ j ∈ (range 1001).erase k, (u - (↑j - 500)) / (↑k - 500 - (↑j - 500))) * F (↑k - 500)‖ ≤ 4000 * δ
  · have := (norm_nonneg _).trans (hδ 0)
    --> this : 0 ≤ δ
    grw [← hc.1, sum_mul]
    --> ⊢ … ≤ ∑ i ∈ range 1001, (∏ j ∈ range 1001, if j = i then 1 else (|↑j - 500| + 1 / 2) / |↑i - ↑j|) * δ
    refine norm_sum_le_of_le _ fun k _ => norm_mul_le_of_le ?_ (by simpa using hδ (k - 500))
    --> k : ℕ;  x✝ : k ∈ range 1001
    --> ⊢ ‖∏ j ∈ (range 1001).erase k, …‖ ≤ ∏ j ∈ range 1001, if j = k then 1 else (|↑j - 500| + 1 / 2) / |↑k - ↑j|
    rw [norm_prod, ← prod_erase (range 1001) (a := k) (by simp)]
    --> ⊢ ∏ b ∈ (range 1001).erase k, ‖(u - (↑b - 500)) / (↑k - 500 - (↑b - 500))‖ ≤ ∏ x ∈ (range 1001).erase k, if x = k then 1 else (|↑x - 500| + 1 / 2) / |↑k - ↑x|
    refine prod_le_prod (fun _ _ => norm_nonneg _) fun j hj => ?_
    --> j : ℕ;  hj : j ∈ (range 1001).erase k
    --> ⊢ ‖(u - (↑j - 500)) / (↑k - 500 - (↑j - 500))‖ ≤ if j = k then 1 else (|↑j - 500| + 1 / 2) / |↑k - ↑j|
    have : ‖(k : ℂ) - j‖ = |(k : ℝ) - j| := by simpa using Complex.norm_real (k - j)
    grw [if_neg (ne_of_mem_erase hj), norm_div, h2, sub_sub_sub_cancel_right, this]
  --> z : ℂ;  hz : ‖z‖ = 750  ⊢ ‖(z - u)⁻¹‖ ≤ 1
  · exact (norm_inv _).trans_le (inv_le_one_of_one_le₀ (by linarith [norm_sub_norm_le z u]))
  --> z : ℂ;  hz : ‖z‖ = 750  ⊢ ‖∏ j ∈ range 1001, (u - (↑j - 500)) / (z - (↑j - 500))‖ ≤ 1 / 10 ^ 550
  · refine le_of_sq_le_sq (le_trans ?_ hc.2) (by positivity)
    --> ⊢ … ^ 2 ≤ ∏ j ∈ range 1001, (|↑j - 500| + 1 / 2) ^ 2 / (750 ^ 2 - |↑j - 500| ^ 2)
    have h3 (j : ℕ) (hj : j ∈ range 1001) : 0 < 750 ^ 2 - |(j : ℝ) - 500| ^ 2 :=
      sub_pos.2 (by gcongr; /-> j : ℕ;  hj : j ∈ range 1001  ⊢ |↑j - 500| < 750 -/ exact h1 j hj)
    rw [prod_div_distrib, prod_div_distrib, norm_div, div_pow, norm_prod, norm_prod, ← prod_pow]
    --> ⊢ (∏ x ∈ range 1001, ‖u - (↑x - 500)‖ ^ 2) / (∏ b ∈ range 1001, ‖z - (↑b - 500)‖) ^ 2 ≤ (∏ x ∈ range 1001, (|↑x - 500| + 1 / 2) ^ 2) / ∏ x ∈ range 1001, (750 ^ 2 - |↑x - 500| ^ 2)
    refine div_le_div₀ (by positivity) (prod_le_prod (fun _ _ => sq_nonneg _) fun j _ => by grw [h2])
      (prod_pos h3) ?_
    --> ⊢ ∏ x ∈ range 1001, (750 ^ 2 - |↑x - 500| ^ 2) ≤ (∏ b ∈ range 1001, ‖z - (↑b - 500)‖) ^ 2
    rw [sq (∏ j ∈ _, _)]
    --> ⊢ … ≤ (∏ j ∈ range 1001, ‖z - (↑j - 500)‖) * ∏ j ∈ range 1001, ‖z - (↑j - 500)‖
    nth_rw 2 [← prod_range_reflect]
    --> ⊢ … ≤ (∏ j ∈ range 1001, ‖z - (↑(1001 - 1 - j) - 500)‖) * ∏ j ∈ range 1001, ‖z - (↑j - 500)‖
    rw [← prod_mul_distrib]
    --> ⊢ … ≤ ∏ x ∈ range 1001, ‖z - (↑(1001 - 1 - x) - 500)‖ * ‖z - (↑x - 500)‖
    refine prod_le_prod (fun j hj => (h3 j hj).le) fun j hj => ?_
    --> j : ℕ;  hj : j ∈ range 1001
    --> ⊢ 750 ^ 2 - |↑j - 500| ^ 2 ≤ ‖z - (↑(1001 - 1 - j) - 500)‖ * ‖z - (↑j - 500)‖
    grw [← norm_mul, ← hz, ← h0, ← norm_pow, ← norm_pow, norm_sub_norm_le,
      Nat.cast_sub (Nat.le_sub_one_of_lt (mem_range.1 hj))]
    --> ⊢ ‖z ^ 2 - (↑j - 500) ^ 2‖ ≤ ‖(z - (↑(1001 - 1) - ↑j - 500)) * (z - (↑j - 500))‖
    exact le_of_eq (congrArg _ (by push_cast; /-> ⊢ z ^ 2 - (↑j - 500) ^ 2 = (z - (1000 - ↑j - 500)) * (z - (↑j - 500)) -/ ring))

end SYK

end
end

section -- SYK.Mix



/-! Mixtures of Mills ratios: if the residuals are small on a finite grid, they are small everywhere. -/

noncomputable section
namespace SYK
open Finset Real

set_option exponentiation.threshold 2000

def mix (w θ : ℕ → ℝ) (t : ℝ) : ℝ := ∑ i ∈ range 1750, w i * mills (θ i * t)

/-- Crude bounds on the weights and scales. -/
structure Moderate (w θ : ℕ → ℝ) : Prop where
  sum : ∑ i ∈ range 1750, |w i| ≤ 10 ^ 42
  mem : ∀ i < 1750, 1 / 2500 ≤ θ i ∧ θ i ≤ 2500

theorem sector {z : ℂ} (hz : |z.im| ≤ 750) : ‖Complex.exp (z / 500)‖ ≤ 25 * (Complex.exp (z / 500)).re := by
  have h : |(z / 500).im| ≤ 3 / 2 := by simp [abs_div]; /-> ⊢ |z.im| / 500 ≤ 3 / 2 -/ linarith
  grw [Complex.norm_exp, Complex.exp_re, ← cos_abs,
    ← one_sub_mul_le_cos (abs_nonneg _) (by linarith [pi_gt_three]), h, ← pi_gt_d2]
  --> ⊢ rexp (z / 500).re ≤ 25 * (rexp (z / 500).re * (1 - 2 / 3.14 * (3 / 2)))
  linarith [exp_pos (z / 500).re]

namespace Moderate
variable {w θ : ℕ → ℝ} (h : Moderate w θ) {t η : ℝ}
include h

theorem pos {i} (hi : i < 1750) : 0 < θ i := by linarith [h.mem i hi]

theorem sum_le {𝕜 : Type} [RCLike 𝕜] {f : ℕ → 𝕜} (hf : ∀ i < 1750, ‖f i‖ ≤ η) :
    ‖∑ i ∈ range 1750, w i * f i‖ ≤ 10 ^ 42 * η := by
  have := (norm_nonneg _).trans (hf 0 (by simp))
  --> this : 0 ≤ η
  grw [← h.sum, sum_mul]
  --> ⊢ ‖∑ i ∈ range 1750, ↑(w i) * f i‖ ≤ ∑ i ∈ range 1750, |w i| * η
  exact norm_sum_le_of_le _ fun i hi => norm_mul_le_of_le (by simp) (hf i (mem_range.1 hi))

theorem approx {f g : ℕ → ℝ} (hf : ∀ i < 1750, |f i - g i| ≤ η) :
    |∑ i ∈ range 1750, w i * f i - ∑ i ∈ range 1750, w i * g i| ≤ 10 ^ 42 * η := by
  simpa [mul_sub] using h.sum_le (f := fun i => f i - g i) hf

theorem series (e m : ℕ) (ht : 0 < t) :
    |mix w θ t - ∑ j ∈ range m, (-1) ^ j * (coef e j * (∑ i ∈ range 1750, w i * monom e j (θ i)) * monom e j t)| ≤
      10 ^ 42 * (|coef e m| * monom e m ((if e = 0 then 2500 else 1 / 2500) * t)) := by
  refine le_trans (le_of_eq ?_) (h.approx fun i hi => (mills_series e m (mul_pos (h.pos hi) ht)).trans ?_)
  --> ⊢ … = |∑ i ∈ range 1750, w i * mills (θ i * t) - ∑ i ∈ range 1750, w i * ∑ j ∈ range m, (-1) ^ j * (coef e j * monom e j (θ i * t))|
  · simp only [mul_sum, sum_mul, mix]
    --> ⊢ |… - ∑ x ∈ range m, ∑ i ∈ range 1750, (-1) ^ x * (coef e x * (w i * monom e x (θ i)) * monom e x t)| = |∑ i ∈ range 1750, w i * mills (θ i * t) - ∑ x ∈ range 1750, ∑ i ∈ range m, w x * ((-1) ^ i * (coef e i * monom e i (θ x * t)))|
    rw [sum_comm]
    --> ⊢ |… - ∑ y ∈ range 1750, ∑ x ∈ range m, (-1) ^ x * (coef e x * (w y * monom e x (θ y)) * monom e x t)| = …
    congr! 4
    --> a✝¹ : x✝¹ ∈ range 1750;  a✝ : x✝ ∈ range m
    --> ⊢ (-1) ^ x✝ * (coef e x✝ * (w x✝¹ * monom e x✝ (θ x✝¹)) * monom e x✝ t) = w x✝¹ * ((-1) ^ x✝ * (coef e x✝ * monom e x✝ (θ x✝¹ * t)))
    unfold monom
    --> ⊢ (-1) ^ x✝ * (coef e x✝ * (w x✝¹ * if e = 0 then θ x✝¹ ^ x✝ else (1 / θ x✝¹) ^ (2 * x✝ + 1)) * if e = 0 then t ^ x✝ else (1 / t) ^ (2 * x✝ + 1)) = w x✝¹ * ((-1) ^ x✝ * (coef e x✝ * if e = 0 then (θ x✝¹ * t) ^ x✝ else (1 / (θ x✝¹ * t)) ^ (2 * x✝ + 1)))
    split_ifs <;> ring
  --> i : ℕ;  hi : i < 1750
  --> ⊢ coef e m * monom e m (θ i * t) ≤ |coef e m| * monom e m ((if e = 0 then 2500 else 1 / 2500) * t)
  · have := h.pos hi
    --> this : 0 < θ i
    obtain ⟨h1, h2⟩ := h.mem i hi
    --> h1 : 1 / 2500 ≤ θ i;  h2 : θ i ≤ 2500
    have := le_abs_self (coef e m)
    --> this : coef e m ≤ |coef e m|
    unfold monom
    --> ⊢ (coef e m * if e = 0 then (θ i * t) ^ m else (1 / (θ i * t)) ^ (2 * m + 1)) ≤ |coef e m| * if e = 0 then … ^ m else (1 / ((if e = 0 then 2500 else 1 / 2500) * t)) ^ (2 * m + 1)
    split_ifs <;> gcongr

theorem limit {g : ℕ → ℝ} (hg : ∀ i < 1750, |(1 + t) * mills (θ i * t) - g i| ≤ 1 / 10 ^ 400) :
    |(1 + t) * mix w θ t - ∑ i ∈ range 1750, w i * g i| ≤ 1 / 10 ^ 358 := by
  simp only [mix, mul_sum, mul_left_comm (1 + t)]
  --> ⊢ |∑ x ∈ range 1750, w x * ((1 + t) * mills (θ x * t)) - ∑ i ∈ range 1750, w i * g i| ≤ 1 / 10 ^ 358
  exact (h.approx hg).trans (by norm_num)

theorem small (h0 : 0 < t) (ht : t ≤ 1 / 10 ^ 410) :
    |(1 + t) * mix w θ t - ∑ i ∈ range 1750, w i * tay 0| ≤ 1 / 10 ^ 358 := h.limit fun i hi => by
  --> ⊢ |(1 + t) * mills (θ i * t) - tay 0| ≤ 1 / 10 ^ 400
  have h1 := mul_pos (h.pos hi) h0
  --> h1 : 0 < θ i * t
  have h2 : |mills (θ i * t) - tay 0| ≤ θ i * t := by simpa [coef, monom, tay] using mills_series 0 1 h1
  grw [add_mul, one_mul, add_sub_right_comm, abs_add_le, h2, abs_mul, (mills_le h1).1, abs_of_pos h0,
    (h.mem i hi).2]
  --> ⊢ 2500 * t + t * 2 ≤ 1 / 10 ^ 400
  linarith

theorem large (ht : 10 ^ 410 ≤ t) :
    |(1 + t) * mix w θ t - ∑ i ∈ range 1750, w i * (θ i)⁻¹| ≤ 1 / 10 ^ 358 := h.limit fun i hi => by
  --> ⊢ |(1 + t) * mills (θ i * t) - (θ i)⁻¹| ≤ 1 / 10 ^ 400
  have := h.pos hi
  --> this : 0 < θ i
  have h0 : 0 < t := by positivity
  have h1 := mul_pos this h0
  --> h1 : 0 < θ i * t
  have h2 : |mills (θ i * t) - (θ i * t)⁻¹| ≤ (θ i * t)⁻¹ ^ 3 := by
    simpa [coef, monom] using mills_series 1 1 h1
  calc _ = |mills (θ i * t) + t * (mills (θ i * t) - (θ i * t)⁻¹)| := by congr 1; /-> ⊢ (1 + t) * mills (θ i * t) - (θ i)⁻¹ = mills (θ i * t) + t * (mills (θ i * t) - (θ i * t)⁻¹) -/ field
    _ ≤ (θ i * t)⁻¹ + t * (θ i * t)⁻¹ ^ 3 := by grw [abs_add_le, abs_mul, h2, (mills_le h1).2, abs_of_pos h0]
    _ = (θ i * t)⁻¹ + (θ i ^ 3 * t ^ 2)⁻¹ := by field
    _ ≤ _ := by grw [← (h.mem i hi).1, ← ht]; /-> ⊢ (1 / 2500 * 10 ^ 410)⁻¹ + ((1 / 2500) ^ 3 * (10 ^ 410) ^ 2)⁻¹ ≤ 1 / 10 ^ 400 -/ norm_num

theorem continuousOn : ContinuousOn (mix w θ) (Set.Ioi 0) := by
  refine continuousOn_finsetSum _ fun i hi t ht => (ContinuousAt.const_mul ?_ _).continuousWithinAt
  --> i : ℕ;  hi : i ∈ range 1750;  t : ℝ;  ht : t ∈ Set.Ioi 0  ⊢ ContinuousAt (fun a => mills (θ i * a)) t
  have := (differentiableAt_millsC (z := (θ i * t : ℝ)) (mul_pos (h.pos (mem_range.1 hi)) ht)).continuousAt
  --> this : ContinuousAt millsC ↑(θ i * t)
  have : ContinuousAt (fun t => (millsC (θ i * t : ℝ)).re) t := by fun_prop
  simpa only [millsC_ofReal, Complex.ofReal_re] using this

theorem analytic : ∃ P : ℂ → ℂ, (∀ t : ℝ, P t = ((1 + t) * mix w θ t : ℝ)) ∧
    ∀ z : ℂ, 0 < z.re → ‖z‖ ≤ 25 * z.re → DifferentiableAt ℂ P z ∧ ‖P z‖ ≤ 10 ^ 42 * 10 ^ 5 := by
  refine ⟨fun z => ∑ i ∈ range 1750, w i * ((1 + z) * millsC (θ i * z)),
    fun t => by simp [mix, mul_sum, ← millsC_ofReal, mul_left_comm], fun z h0 hz =>
    ⟨.fun_sum fun i hi => ?_, h.sum_le fun i hi => ?_⟩⟩
  --> z : ℂ;  h0 : 0 < z.re;  hz : ‖z‖ ≤ 25 * z.re;  i : ℕ;  hi : i ∈ range 1750
  --> ⊢ DifferentiableAt ℂ (fun z => ↑(w i) * ((1 + z) * millsC (↑(θ i) * z))) z
  · have := differentiableAt_millsC (z := θ i * z) (by simpa using mul_pos (h.pos (mem_range.1 hi)) h0)
    --> this : DifferentiableAt ℂ millsC (↑(θ i) * z)
    fun_prop
  --> z : ℂ;  h0 : 0 < z.re;  hz : ‖z‖ ≤ 25 * z.re;  i : ℕ;  hi : i < 1750
  --> ⊢ ‖(1 + z) * millsC (↑(θ i) * z)‖ ≤ 10 ^ 5
  · have := h.pos hi
    --> this : 0 < θ i
    obtain ⟨h1, h2⟩ := mills_le (mul_pos this h0)
    --> h1 : |mills (θ i * z.re)| ≤ 2;  h2 : |mills (θ i * z.re)| ≤ (θ i * z.re)⁻¹
    grw [norm_mul, norm_millsC, Complex.re_ofReal_mul, norm_add_le, norm_one, hz]
    --> ⊢ (1 + 25 * z.re) * |mills (θ i * z.re)| ≤ 10 ^ 5
    grw [← (h.mem i hi).1] at h2
    --> h2 : |mills (θ i * z.re)| ≤ (1 / 2500 * z.re)⁻¹
    linear_combination h1 + 25 * z.re * h2 + 62500 * div_self h0.ne'

end Moderate

/-- The residual in time (`s = 0`) or frequency, in terms of `x = 1 / (1 + t)` and the functions times `1 + t`. -/
def resid {R : Type} [CommRing R] (s : ℕ) (x P Q : R) : R :=
  if s = 0 then 4 * P + 96 * x ^ 2 * P ^ 3 - Q else P * (1 - x) + x ^ 2 * P * Q - 1

theorem resid_ofReal (s : ℕ) (x P Q : ℝ) : resid s (x : ℂ) P Q = (resid s x P Q : ℝ) := by
  unfold resid; /-> ⊢ (if s = 0 then 4 * ↑P + 96 * ↑x ^ 2 * ↑P ^ 3 - ↑Q else ↑P * (1 - ↑x) + ↑x ^ 2 * ↑P * ↑Q - 1) = ↑(if s = 0 then 4 * P + 96 * x ^ 2 * P ^ 3 - Q else P * (1 - x) + x ^ 2 * P * Q - 1) -/ split_ifs <;> simp

/-- The values at `t` are within `η` of ones with a small residual. -/
def Close (s : ℕ) (w w' θ : ℕ → ℝ) (η t : ℝ) : Prop :=
  ∃ x P Q : ℝ, (|resid s x P Q| ≤ 1 / 10 ^ 352 ∧ |P| ≤ 2 ∧ |Q| ≤ 101) ∧ |x| ≤ 1 ∧
    |1 / (1 + t) - x| ≤ η ∧ |(1 + t) * mix w θ t - P| ≤ η ∧ |(1 + t) * mix w' θ t - Q| ≤ η

variable {s : ℕ} {w w' θ : ℕ → ℝ} {t : ℝ}

theorem Close.le (h : Close s w w' θ (3 / 10 ^ 358) t) :
    |resid s (1 / (1 + t)) ((1 + t) * mix w θ t) ((1 + t) * mix w' θ t)| ≤ 2 / 10 ^ 352 ∧
      |(1 + t) * mix w θ t| ≤ 2.1 := by
  obtain ⟨x, P, Q, ⟨h, hP, hQ⟩, hx, h1, h2, h3⟩ := h
  --> x P Q : ℝ;  h : |resid s x P Q| ≤ 1 / 10 ^ 352;  hP : |P| ≤ 2;  hQ : |Q| ≤ 101;  hx : |x| ≤ 1
  --> h1 : |1 / (1 + t) - x| ≤ 3 / 10 ^ 358;  h2 : |(1 + t) * mix w θ t - P| ≤ 3 / 10 ^ 358
  --> h3 : |(1 + t) * mix w' θ t - Q| ≤ 3 / 10 ^ 358
  generalize 1 / (1 + t) = x', (1 + t) * mix w θ t = P', (1 + t) * mix w' θ t = Q' at *
  --> x' P' Q' : ℝ;  h1 : |x' - x| ≤ 3 / 10 ^ 358;  h2 : |P' - P| ≤ 3 / 10 ^ 358
  --> h3 : |Q' - Q| ≤ 3 / 10 ^ 358  ⊢ |resid s x' P' Q'| ≤ 2 / 10 ^ 352 ∧ |P'| ≤ 2.1
  have hx' : |x'| ≤ 2 := by linarith [abs_sub_abs_le_abs_sub x' x]
  have hP' : |P'| ≤ 2.1 := by linarith [abs_sub_abs_le_abs_sub P' P]
  suffices |resid s x' P' Q' - resid s x P Q| ≤ 1 / 10 ^ 352 from
    ⟨by linarith [(abs_sub_abs_le_abs_sub _ _).trans this], hP'⟩
  --> ⊢ |resid s x' P' Q' - resid s x P Q| ≤ 1 / 10 ^ 352
  unfold resid
  --> ⊢ |(if s = 0 then 4 * P' + 96 * x' ^ 2 * P' ^ 3 - Q' else P' * (1 - x') + x' ^ 2 * P' * Q' - 1) - if s = 0 then 4 * P + 96 * x ^ 2 * P ^ 3 - Q else P * (1 - x) + x ^ 2 * P * Q - 1| ≤ 1 / 10 ^ 352
  split_ifs
  --> h✝ : s = 0  ⊢ |4 * P' + 96 * x' ^ 2 * P' ^ 3 - Q' - (4 * P + 96 * x ^ 2 * P ^ 3 - Q)| ≤ 1 / 10 ^ 352
  · calc _ = |(P' - P) * (4 + 96 * x' ^ 2 * (P' * (P' + P) + P ^ 2)) +
            (x' - x) * 96 * P ^ 3 * (x' + x) + -(Q' - Q)| := by
          congr 1; /-> ⊢ 4 * P' + 96 * x' ^ 2 * P' ^ 3 - Q' - (4 * P + 96 * x ^ 2 * P ^ 3 - Q) = (P' - P) * (4 + 96 * x' ^ 2 * (P' * (P' + P) + P ^ 2)) + (x' - x) * 96 * P ^ 3 * (x' + x) + -(Q' - Q) -/ ring
      _ ≤ _ := by
        repeat first | simp only [abs_mul, abs_pow, abs_neg] | grw [abs_add_le]
        --> ⊢ |P' - P| * (|4| + |96| * |x'| ^ 2 * (|P'| * (|P'| + |P|) + |P| ^ 2)) + |x' - x| * |96| * |P| ^ 3 * (|x'| + |x|) + |Q' - Q| ≤ 1 / 10 ^ 352
        grw [h1, h2, h3, hP, hP', hP', hx, hx']; /-> ⊢ 3 / 10 ^ 358 * (|4| + |96| * 2 ^ 2 * (2.1 * (2.1 + 2) + 2 ^ 2)) + 3 / 10 ^ 358 * |96| * 2 ^ 3 * (2 + 1) + 3 / 10 ^ 358 ≤ 1 / 10 ^ 352 -/ norm_num
  --> h✝ : ¬s = 0
  --> ⊢ |P' * (1 - x') + x' ^ 2 * P' * Q' - 1 - (P * (1 - x) + x ^ 2 * P * Q - 1)| ≤ 1 / 10 ^ 352
  · calc _ = |(P' - P) * (1 + -x' + x' ^ 2 * Q) + (Q' - Q) * x' ^ 2 * P' + (x' - x) * P * (-1 + (x' + x) * Q)| := by
          congr 1; /-> ⊢ P' * (1 - x') + x' ^ 2 * P' * Q' - 1 - (P * (1 - x) + x ^ 2 * P * Q - 1) = (P' - P) * (1 + -x' + x' ^ 2 * Q) + (Q' - Q) * x' ^ 2 * P' + (x' - x) * P * (-1 + (x' + x) * Q) -/ ring
      _ ≤ _ := by
        repeat first | simp only [abs_mul, abs_pow, abs_neg] | grw [abs_add_le]
        --> ⊢ |P' - P| * (|1| + |x'| + |x'| ^ 2 * |Q|) + |Q' - Q| * |x'| ^ 2 * |P'| + |x' - x| * |P| * (|1| + (|x'| + |x|) * |Q|) ≤ 1 / 10 ^ 352
        grw [h1, h2, h3, hP, hP', hQ, hx, hx']; /-> ⊢ 3 / 10 ^ 358 * (|1| + 2 + 2 ^ 2 * 101) + 3 / 10 ^ 358 * 2 ^ 2 * 2.1 + 3 / 10 ^ 358 * 2 * (|1| + (2 + 1) * 101) ≤ 1 / 10 ^ 352 -/ norm_num

theorem close_all (h : Moderate w θ) (h' : Moderate w' θ)
    (hk : ∀ k : ℕ, k < 1000001 → Close s w w' θ (1 / 10 ^ 358) (exp ((k - 500000) / 500))) (k : ℤ) :
    Close s w w' θ (3 / 10 ^ 358) (exp (k / 500)) := by
  have hi {u : ℝ} (hu : 500000 ≤ u) : 10 ^ 410 ≤ exp (u / 500) := by
    grw [← show ((1000 : ℕ) : ℝ) ≤ u / 500 by push_cast; linarith, ← exp_one_pow,
      ← show 8 / 3 ≤ exp 1 by linarith [exp_one_gt_d9]]
    --> ⊢ 10 ^ 410 ≤ (8 / 3) ^ 1000
    norm_num
  have lo {u : ℝ} (hu : u ≤ -500000) : exp (u / 500) ≤ 1 / 10 ^ 410 := by
    grw [hi (u := -u) (by linarith)]; /-> ⊢ rexp (u / 500) ≤ 1 / rexp (-u / 500) -/ simp [neg_div, exp_neg]
  have tri {a b c d : ℝ} (h1 : |a - c| ≤ 1 / 10 ^ 358) (h2 : |b - c| ≤ 1 / 10 ^ 358)
      (h3 : |b - d| ≤ 1 / 10 ^ 358) : |a - d| ≤ 3 / 10 ^ 358 := by
    linarith [abs_sub_le a c d, abs_sub_le c b d, abs_sub_comm b c]
  rcases le_or_gt k (-500000) with h0 | h0
  --> h0 : k ≤ -500000
  · obtain ⟨x, P, Q, ok, hx, h1, h2, h3⟩ := hk 0 (by simp)
    --> x P Q : ℝ;  ok : |resid s x P Q| ≤ 1 / 10 ^ 352 ∧ |P| ≤ 2 ∧ |Q| ≤ 101;  hx : |x| ≤ 1
    --> h1 : |1 / (1 + rexp ((↑0 - 500000) / 500)) - x| ≤ 1 / 10 ^ 358
    --> h2 : |(1 + rexp ((↑0 - 500000) / 500)) * mix w θ (rexp ((↑0 - 500000) / 500)) - P| ≤ 1 / 10 ^ 358
    --> h3 : |(1 + rexp ((↑0 - 500000) / 500)) * mix w' θ (rexp ((↑0 - 500000) / 500)) - Q| ≤ 1 / 10 ^ 358
    have a := lo (u := k) (by exact_mod_cast h0)
    --> a : rexp (↑k / 500) ≤ 1 / 10 ^ 410
    have b := lo (u := (0 : ℕ) - 500000) (by simp)
    --> b : rexp ((↑0 - 500000) / 500) ≤ 1 / 10 ^ 410
    have key {t : ℝ} (h0 : 0 < t) (ht : t ≤ 1 / 10 ^ 410) : |1 / (1 + t) - 1| ≤ 1 / 10 ^ 358 := by
      grw [show 1 / (1 + t) - 1 = -(t / (1 + t)) by field, abs_neg, abs_of_pos (by positivity),
        div_le_self h0.le (by linarith)]
      --> ⊢ t ≤ 1 / 10 ^ 358
      linarith
    have p {u} := exp_pos u
    --> p : ∀ {u : ℝ}, 0 < rexp u
    exact ⟨x, P, Q, ok, hx, tri (key p a) (key p b) h1, tri (h.small p a) (h.small p b) h2,
      tri (h'.small p a) (h'.small p b) h3⟩
  --> h0 : -500000 < k
  rcases le_or_gt 500000 k with h4 | h4
  --> h4 : 500000 ≤ k
  · obtain ⟨x, P, Q, ok, hx, h1, h2, h3⟩ := hk 1000000 (by simp)
    --> x P Q : ℝ;  ok : |resid s x P Q| ≤ 1 / 10 ^ 352 ∧ |P| ≤ 2 ∧ |Q| ≤ 101;  hx : |x| ≤ 1
    --> h1 : |1 / (1 + rexp ((↑1000000 - 500000) / 500)) - x| ≤ 1 / 10 ^ 358
    --> h2 : |(1 + rexp ((↑1000000 - 500000) / 500)) * mix w θ (rexp ((↑1000000 - 500000) / 500)) - P| ≤ 1 / 10 ^ 358
    --> h3 : |(1 + rexp ((↑1000000 - 500000) / 500)) * mix w' θ (rexp ((↑1000000 - 500000) / 500)) - Q| ≤ 1 / 10 ^ 358
    have a := hi (u := k) (by exact_mod_cast h4)
    --> a : 10 ^ 410 ≤ rexp (↑k / 500)
    have b := hi (u := (1000000 : ℕ) - 500000) (by norm_num)
    --> b : 10 ^ 410 ≤ rexp ((↑1000000 - 500000) / 500)
    have key {t : ℝ} (ht : 10 ^ 410 ≤ t) : |1 / (1 + t) - 0| ≤ 1 / 10 ^ 358 := by
      grw [sub_zero, abs_of_pos (by positivity), ← ht]; /-> ⊢ 1 / (1 + 10 ^ 410) ≤ 1 / 10 ^ 358 -/ norm_num
    exact ⟨x, P, Q, ok, hx, tri (key a) (key b) h1, tri (h.large a) (h.large b) h2,
      tri (h'.large a) (h'.large b) h3⟩
  --> h4 : k < 500000
  obtain ⟨m, rfl⟩ : ∃ m : ℕ, k = m - 500000 := ⟨(k + 500000).toNat, by omega⟩
  --> ⊢ Close s w w' θ (3 / 10 ^ 358) (rexp (↑(↑m - 500000) / 500))
  obtain ⟨x, P, Q, ok, hx, h1, h2, h3⟩ := hk m (by omega)
  --> x P Q : ℝ;  ok : |resid s x P Q| ≤ 1 / 10 ^ 352 ∧ |P| ≤ 2 ∧ |Q| ≤ 101;  hx : |x| ≤ 1
  --> h1 : |1 / (1 + rexp ((↑m - 500000) / 500)) - x| ≤ 1 / 10 ^ 358
  --> h2 : |(1 + rexp ((↑m - 500000) / 500)) * mix w θ (rexp ((↑m - 500000) / 500)) - P| ≤ 1 / 10 ^ 358
  --> h3 : |(1 + rexp ((↑m - 500000) / 500)) * mix w' θ (rexp ((↑m - 500000) / 500)) - Q| ≤ 1 / 10 ^ 358
  push_cast
  --> ⊢ Close s w w' θ (3 / 10 ^ 358) (rexp ((↑m - 500000) / 500))
  exact ⟨x, P, Q, ok, hx, by linarith, by linarith, by linarith⟩

theorem sector_sampling (hc : SampleConstants) {F : ℂ → ℂ} {f : ℝ → ℝ} {B δ : ℝ} (e : ∀ t : ℝ, F t = f t)
    (hF : ∀ z : ℂ, 0 < z.re → ‖z‖ ≤ 25 * z.re → DifferentiableAt ℂ F z ∧ ‖F z‖ ≤ B)
    (hδ : ∀ k : ℤ, |f (exp (k / 500))| ≤ δ) (ht : 0 < t) :
    |f t| ≤ 4000 * δ + 750 * (1 * (1 / 10 ^ 550) * B) := by
  have e' (u : ℝ) : ‖F (Complex.exp (u / 500))‖ = |f (exp (u / 500))| := by
    simpa using congrArg norm (e (exp (u / 500)))
  obtain ⟨m, hm⟩ : ∃ m : ℤ, |500 * log t - m| ≤ 1 / 2 := ⟨_, abs_sub_round _⟩
  refine le_trans (le_of_eq ?_) (sampling hc (F := fun z => F (Complex.exp ((m + z) / 500)))
    (fun z hz => ?_) (fun k => by simpa [← e'] using hδ (m + k)) ((Complex.norm_real _).trans_le hm))
  --> ⊢ |f t| = ‖F (Complex.exp ((↑m + ↑(500 * log t - ↑m)) / 500))‖
  · simpa [exp_log ht] using (e' (500 * log t)).symm
  --> z : ℂ;  hz : ‖z‖ ≤ 750
  --> ⊢ DifferentiableAt ℂ (fun z => F (Complex.exp ((↑m + z) / 500))) z ∧ ‖F (Complex.exp ((↑m + z) / 500))‖ ≤ B
  have h1 := sector (z := m + z) (by simpa using z.abs_im_le_norm.trans hz)
  --> h1 : ‖Complex.exp ((↑m + z) / 500)‖ ≤ 25 * (Complex.exp ((↑m + z) / 500)).re
  have h2 := hF _ (by linarith [norm_pos_iff.2 (Complex.exp_ne_zero ((m + z) / 500))]) h1
  --> h2 : DifferentiableAt ℂ F (Complex.exp ((↑m + z) / 500)) ∧ ‖F (Complex.exp ((↑m + z) / 500))‖ ≤ B
  exact ⟨h2.1.comp z (by fun_prop), h2.2⟩

theorem everywhere (hc : SampleConstants) (h : Moderate w θ) (h' : Moderate w' θ)
    (hk : ∀ k : ℕ, k < 1000001 → Close s w w' θ (1 / 10 ^ 358) (exp ((k - 500000) / 500))) (ht : 0 < t) :
    |resid s (1 / (1 + t)) ((1 + t) * mix w θ t) ((1 + t) * mix w' θ t)| ≤ 1 / 10 ^ 348 ∧
      |(1 + t) * mix w θ t| ≤ 10 ^ 4 := by
  obtain ⟨P, eP, hP⟩ := h.analytic
  --> P : ℂ → ℂ;  eP : ∀ (t : ℝ), P ↑t = ↑((1 + t) * mix w θ t)
  --> hP : ∀ (z : ℂ), 0 < z.re → ‖z‖ ≤ 25 * z.re → DifferentiableAt ℂ P z ∧ ‖P z‖ ≤ 10 ^ 42 * 10 ^ 5
  obtain ⟨Q, eQ, hQ⟩ := h'.analytic
  --> Q : ℂ → ℂ;  eQ : ∀ (t : ℝ), Q ↑t = ↑((1 + t) * mix w' θ t)
  --> hQ : ∀ (z : ℂ), 0 < z.re → ‖z‖ ≤ 25 * z.re → DifferentiableAt ℂ Q z ∧ ‖Q z‖ ≤ 10 ^ 42 * 10 ^ 5
  refine ⟨(sector_sampling hc (F := fun z => resid s (1 / (1 + z)) (P z) (Q z)) (B := 10 ^ 144)
    (f := fun t => resid s (1 / (1 + t)) ((1 + t) * mix w θ t) ((1 + t) * mix w' θ t))
    (by simp [eP, eQ, ← resid_ofReal]) (fun z h0 hz => ?_) (fun k => (close_all h h' hk k).le.1) ht).trans
    (by norm_num), (sector_sampling hc eP hP (fun k => (close_all h h' hk k).le.2) ht).trans (by norm_num)⟩
  --> z : ℂ;  h0 : 0 < z.re;  hz : ‖z‖ ≤ 25 * z.re
  --> ⊢ DifferentiableAt ℂ (fun z => resid s (1 / (1 + z)) (P z) (Q z)) z ∧ ‖resid s (1 / (1 + z)) (P z) (Q z)‖ ≤ 10 ^ 144
  obtain ⟨dP, hP⟩ := hP z h0 hz
  --> dP : DifferentiableAt ℂ P z;  hP : ‖P z‖ ≤ 10 ^ 42 * 10 ^ 5
  obtain ⟨dQ, hQ⟩ := hQ z h0 hz
  --> dQ : DifferentiableAt ℂ Q z;  hQ : ‖Q z‖ ≤ 10 ^ 42 * 10 ^ 5
  have h1 : 1 ≤ ‖1 + z‖ := le_trans (by simpa using h0.le) (Complex.re_le_norm _)
  have h2 : 1 + z ≠ 0 := norm_pos_iff.1 (by linarith)
  have h3 : ‖1 / (1 + z)‖ ≤ 1 := by simpa using inv_le_one_of_one_le₀ h1
  unfold resid
  --> ⊢ DifferentiableAt ℂ (fun z => if s = 0 then 4 * P z + 96 * (1 / (1 + z)) ^ 2 * P z ^ 3 - Q z else P z * (1 - 1 / (1 + z)) + (1 / (1 + z)) ^ 2 * P z * Q z - 1) z ∧ ‖if s = 0 then 4 * P z + 96 * (1 / (1 + z)) ^ 2 * P z ^ 3 - Q z else P z * (1 - 1 / (1 + z)) + (1 / (1 + z)) ^ 2 * P z * Q z - 1‖ ≤ 10 ^ 144
  refine ⟨by split_ifs <;> fun_prop (disch := exact h2), ?_⟩
  --> ⊢ ‖if s = 0 then 4 * P z + 96 * (1 / (1 + z)) ^ 2 * P z ^ 3 - Q z else P z * (1 - 1 / (1 + z)) + (1 / (1 + z)) ^ 2 * P z * Q z - 1‖ ≤ 10 ^ 144
  generalize 1 / (1 + z) = x at *
  --> x : ℂ;  h3 : ‖x‖ ≤ 1
  --> ⊢ ‖if s = 0 then 4 * P z + 96 * x ^ 2 * P z ^ 3 - Q z else P z * (1 - x) + x ^ 2 * P z * Q z - 1‖ ≤ 10 ^ 144
  split_ifs <;> repeat first | simp only [norm_mul, norm_pow] | grw [norm_sub_le] | grw [norm_add_le]
  --> h✝ : s = 0  ⊢ ‖4‖ * ‖P z‖ + ‖96‖ * ‖x‖ ^ 2 * ‖P z‖ ^ 3 + ‖Q z‖ ≤ 10 ^ 144
  all_goals grw [hP, hQ, h3]; norm_num

end SYK

end
end

section -- SYK.Basic


/-! Functional calculus and unitary evolution for a symmetric operator in finite dimension. -/

noncomputable section
namespace SYK
open scoped ComplexInnerProductSpace ComplexConjugate
open Finset

variable {V : Type} [NormedAddCommGroup V]

theorem norm_add_sq_le (x y : V) : ‖x + y‖ ^ 2 ≤ 2 * ‖x‖ ^ 2 + 2 * ‖y‖ ^ 2 := by
  nlinarith [norm_add_le x y, norm_nonneg (x + y), sq_nonneg (‖x‖ - ‖y‖)]

theorem norm_sub_sq_le (x y : V) : ‖x - y‖ ^ 2 ≤ 2 * ‖x‖ ^ 2 + 2 * ‖y‖ ^ 2 := by
  simpa [sub_eq_add_neg] using norm_add_sq_le x (-y)

variable [InnerProductSpace ℂ V]

theorem abs_re_inner_le (x y : V) : |(⟪x, y⟫).re| ≤ ‖x‖ * ‖y‖ :=
  (Complex.abs_re_le_norm _).trans (norm_inner_le_norm _ _)

theorem re_inner_le (x y : V) : (⟪x, y⟫).re ≤ ‖x‖ * ‖y‖ :=
  (le_abs_self _).trans (abs_re_inner_le x y)

theorem re_inner_self (x : V) : (⟪x, x⟫).re = ‖x‖ ^ 2 := inner_self_eq_norm_sq (𝕜 := ℂ) x

theorem inner_self' (x : V) : ⟪x, x⟫ = ((‖x‖ ^ 2 : ℝ) : ℂ) := by
  rw [inner_self_eq_norm_sq_to_K]; push_cast; /-> ⊢ ↑‖x‖ ^ 2 = ↑‖x‖ ^ 2 -/ rfl

theorem re_inner_comm (x y : V) : (⟪x, y⟫).re = (⟪y, x⟫).re := inner_re_symm (𝕜 := ℂ) x y

theorem norm_add_sq' (x y : V) : ‖x + y‖ ^ 2 = ‖x‖ ^ 2 + 2 * (⟪x, y⟫).re + ‖y‖ ^ 2 :=
  norm_add_sq (𝕜 := ℂ) x y

theorem norm_of_invol {A : Module.End ℂ V} (h : A.IsSymmetric) (h2 : ∀ v, A (A v) = v) (v : V) :
    ‖A v‖ = ‖v‖ := by
  rw [← sq_eq_sq₀ (norm_nonneg _) (norm_nonneg _), ← re_inner_self, ← re_inner_self, h, h2]

/-- A symmetric operator. -/
structure Obs (V : Type) [NormedAddCommGroup V] [InnerProductSpace ℂ V] where
  op : Module.End ℂ V
  sym : op.IsSymmetric

namespace Obs
variable (A : Obs V)

/-- The quadratic form. -/
def form (v : V) : ℝ := (⟪v, A.op v⟫).re

/-- The graph norm. -/
def gn (v : V) : ℝ := ‖v‖ + ‖A.op v‖

theorem gn_nonneg (v : V) : 0 ≤ A.gn v := by unfold gn; /-> ⊢ 0 ≤ ‖v‖ + ‖A.op v‖ -/ positivity
theorem norm_le_gn (v : V) : ‖v‖ ≤ A.gn v := by simp [gn]
theorem op_le_gn (v : V) : ‖A.op v‖ ≤ A.gn v := by simp [gn]

theorem gn_add (v w : V) : A.gn (v + w) ≤ A.gn v + A.gn w := by
  simp only [gn, map_add]
  --> ⊢ ‖v + w‖ + ‖A.op v + A.op w‖ ≤ ‖v‖ + ‖A.op v‖ + (‖w‖ + ‖A.op w‖)
  linarith [norm_add_le v w, norm_add_le (A.op v) (A.op w)]

theorem gn_smul (z : ℂ) (v : V) : A.gn (z • v) = ‖z‖ * A.gn v := by
  simp [gn, norm_smul, mul_add]

theorem form_le_gn (v : V) : A.form v ≤ A.gn v ^ 2 := by
  refine (re_inner_le _ _).trans ?_
  --> ⊢ ‖v‖ * ‖A.op v‖ ≤ A.gn v ^ 2
  rw [sq]
  --> ⊢ ‖v‖ * ‖A.op v‖ ≤ A.gn v * A.gn v
  exact mul_le_mul (A.norm_le_gn v) (A.op_le_gn v) (norm_nonneg _) (A.gn_nonneg v)

variable [FiniteDimensional ℂ V]

def b : OrthonormalBasis (Fin (Module.finrank ℂ V)) ℂ V := A.sym.eigenvectorBasis rfl
def ev : Fin (Module.finrank ℂ V) → ℝ := A.sym.eigenvalues rfl

theorem op_b (j) : A.op (A.b j) = (A.ev j : ℂ) • A.b j := A.sym.apply_eigenvectorBasis rfl j

theorem inner_op (j) (v : V) : ⟪A.b j, A.op v⟫ = A.ev j * ⟪A.b j, v⟫ := by
  rw [← A.sym, op_b, inner_smul_left, Complex.conj_ofReal]

theorem form_b (j) : A.form (A.b j) = A.ev j := by
  simp [form, inner_op]

theorem ext_b {v w : V} (h : ∀ j, ⟪A.b j, v⟫ = ⟪A.b j, w⟫) : v = w := by
  rw [← A.b.sum_repr' v, ← A.b.sum_repr' w]
  --> ⊢ ∑ i, ⟪A.b i, v⟫ • A.b i = ∑ i, ⟪A.b i, w⟫ • A.b i
  simp only [h]

def fc (φ : ℝ → ℂ) : Module.End ℂ V where
  toFun v := ∑ j, (φ (A.ev j) * ⟪A.b j, v⟫) • A.b j
  map_add' v w := by simp [mul_add, add_smul, sum_add_distrib]
  map_smul' z v := by simp [smul_sum, smul_smul, mul_left_comm]

theorem fc_apply (φ : ℝ → ℂ) (v : V) : A.fc φ v = ∑ j, (φ (A.ev j) * ⟪A.b j, v⟫) • A.b j := rfl

theorem inner_fc (φ : ℝ → ℂ) (j) (v : V) : ⟪A.b j, A.fc φ v⟫ = φ (A.ev j) * ⟪A.b j, v⟫ := by
  rw [fc_apply, A.b.orthonormal.inner_right_fintype]

attribute [irreducible] b ev fc

theorem fc_id (v : V) : A.fc (fun x => x) v = A.op v :=
  A.ext_b fun j => by simp only [inner_fc, inner_op]

theorem fc_const (z : ℂ) (v : V) : A.fc (fun _ => z) v = z • v :=
  A.ext_b fun j => by simp only [inner_fc, inner_smul_right]

theorem fc_fc (φ ψ : ℝ → ℂ) (v : V) : A.fc φ (A.fc ψ v) = A.fc (fun x => φ x * ψ x) v :=
  A.ext_b fun j => by simp only [inner_fc, mul_assoc]

theorem fc_add (φ ψ : ℝ → ℂ) (v : V) : A.fc (fun x => φ x + ψ x) v = A.fc φ v + A.fc ψ v :=
  A.ext_b fun j => by simp only [inner_fc, inner_add_right, add_mul]

theorem fc_sub (φ ψ : ℝ → ℂ) (v : V) : A.fc (fun x => φ x - ψ x) v = A.fc φ v - A.fc ψ v :=
  A.ext_b fun j => by simp only [inner_fc, inner_sub_right, sub_mul]

theorem fc_const_mul (z : ℂ) (φ : ℝ → ℂ) (v : V) : A.fc (fun x => z * φ x) v = z • A.fc φ v := by
  rw [← fc_fc, fc_const]

theorem op_fc (φ : ℝ → ℂ) (v : V) : A.op (A.fc φ v) = A.fc φ (A.op v) :=
  A.ext_b fun j => by simp only [inner_fc, inner_op, mul_left_comm]

theorem fc_adj (φ : ℝ → ℂ) (v w : V) : ⟪A.fc φ v, w⟫ = ⟪v, A.fc (fun x => conj (φ x)) w⟫ := by
  simp only [fc_apply, sum_inner, inner_sum, inner_smul_left, inner_smul_right, map_mul,
    inner_conj_symm]
  --> ⊢ ∑ x, (starRingEnd ℂ) (φ (A.ev x)) * ⟪v, A.b x⟫ * ⟪A.b x, w⟫ = ∑ x, (starRingEnd ℂ) (φ (A.ev x)) * ⟪A.b x, w⟫ * ⟪v, A.b x⟫
  exact sum_congr rfl fun j _ => by ring

/-- The spectral weights of a vector. -/
def wt (v : V) (j : Fin (Module.finrank ℂ V)) : ℝ := ‖⟪A.b j, v⟫‖ ^ 2

theorem wt_nonneg (v : V) (j) : 0 ≤ A.wt v j := sq_nonneg _

theorem sum_wt (v : V) : ∑ j, A.wt v j = ‖v‖ ^ 2 := A.b.sum_sq_norm_inner_right v

theorem norm_fc_sq (φ : ℝ → ℂ) (v : V) : ‖A.fc φ v‖ ^ 2 = ∑ j, A.wt v j * ‖φ (A.ev j)‖ ^ 2 := by
  rw [← A.sum_wt]
  --> ⊢ ∑ j, A.wt ((A.fc φ) v) j = ∑ j, A.wt v j * ‖φ (A.ev j)‖ ^ 2
  simp only [wt, inner_fc, norm_mul, mul_pow, mul_comm]

theorem inner_fc_self (φ : ℝ → ℂ) (v : V) : ⟪v, A.fc φ v⟫ = ∑ j, A.wt v j * φ (A.ev j) := by
  simp only [fc_apply, inner_sum, inner_smul_right, wt]
  --> ⊢ ∑ x, φ (A.ev x) * ⟪A.b x, v⟫ * ⟪v, A.b x⟫ = ∑ j, ↑(‖⟪A.b j, v⟫‖ ^ 2) * φ (A.ev j)
  refine sum_congr rfl fun j _ => ?_
  --> j : Fin (Module.finrank ℂ V);  x✝ : j ∈ univ
  --> ⊢ φ (A.ev j) * ⟪A.b j, v⟫ * ⟪v, A.b j⟫ = ↑(‖⟪A.b j, v⟫‖ ^ 2) * φ (A.ev j)
  rw [← inner_conj_symm v, mul_assoc, Complex.mul_conj', mul_comm]
  --> ⊢ ↑‖⟪A.b j, v⟫‖ ^ 2 * φ (A.ev j) = ↑(‖⟪A.b j, v⟫‖ ^ 2) * φ (A.ev j)
  simp

theorem form_eq (v : V) : A.form v = ∑ j, A.wt v j * A.ev j := by
  simp [form, ← fc_id, inner_fc_self]

theorem norm_op_sq (v : V) : ‖A.op v‖ ^ 2 = ∑ j, A.wt v j * A.ev j ^ 2 := by
  simp [← fc_id, norm_fc_sq]

theorem norm_fc_mono {φ ψ : ℝ → ℂ} (h : ∀ j, ‖φ (A.ev j)‖ ≤ ‖ψ (A.ev j)‖) (v : V) :
    ‖A.fc φ v‖ ≤ ‖A.fc ψ v‖ := by
  rw [← sq_le_sq₀ (norm_nonneg _) (norm_nonneg _), norm_fc_sq, norm_fc_sq]
  --> ⊢ ∑ j, A.wt v j * ‖φ (A.ev j)‖ ^ 2 ≤ ∑ j, A.wt v j * ‖ψ (A.ev j)‖ ^ 2
  gcongr with j
  --> j : Fin (Module.finrank ℂ V);  a✝ : j ∈ univ  ⊢ 0 ≤ A.wt v j
  exacts [A.wt_nonneg v j, h j]

theorem norm_fc_le' {φ : ℝ → ℂ} {a c : ℝ} (ha : 0 ≤ a) (hc : 0 ≤ c)
    (h : ∀ j, ‖φ (A.ev j)‖ ≤ a + c * |A.ev j|) (v : V) :
    ‖A.fc φ v‖ ≤ a * ‖v‖ + c * ‖A.op v‖ := by
  refine (A.norm_fc_mono (ψ := fun x => a + c * ((|x| : ℝ) : ℂ)) (fun j => ?_) v).trans ?_
  --> j : Fin (Module.finrank ℂ V)  ⊢ ‖φ (A.ev j)‖ ≤ ‖↑a + ↑c * ↑|A.ev j|‖
  · refine (h j).trans (le_trans ?_ (Complex.re_le_norm _))
    --> ⊢ a + c * |A.ev j| ≤ (↑a + ↑c * ↑|A.ev j|).re
    simp
  --> ⊢ ‖(A.fc fun x => ↑a + ↑c * ↑|x|) v‖ ≤ a * ‖v‖ + c * ‖A.op v‖
  rw [fc_add, fc_const, fc_const_mul, ← fc_id]
  --> ⊢ ‖↑a • v + ↑c • (A.fc fun x => ↑|x|) v‖ ≤ a * ‖v‖ + c * ‖(A.fc fun x => ↑x) v‖
  refine (norm_add_le _ _).trans ?_
  --> ⊢ ‖↑a • v‖ + ‖↑c • (A.fc fun x => ↑|x|) v‖ ≤ a * ‖v‖ + c * ‖(A.fc fun x => ↑x) v‖
  rw [norm_smul, norm_smul, Complex.norm_of_nonneg ha, Complex.norm_of_nonneg hc]
  --> ⊢ a * ‖v‖ + c * ‖(A.fc fun x => ↑|x|) v‖ ≤ a * ‖v‖ + c * ‖(A.fc fun x => ↑x) v‖
  gcongr
  --> ⊢ ‖(A.fc fun x => ↑|x|) v‖ ≤ ‖(A.fc fun x => ↑x) v‖
  exact A.norm_fc_mono (by simp) v

theorem norm_fc_le {φ : ℝ → ℂ} {a : ℝ} (h : ∀ x, ‖φ x‖ ≤ a) (v : V) : ‖A.fc φ v‖ ≤ a * ‖v‖ := by
  simpa using A.norm_fc_le' (φ := φ) ((norm_nonneg _).trans (h 0)) le_rfl (by simp [h]) v

theorem gn_fc_le {φ : ℝ → ℂ} {a : ℝ} (h : ∀ x, ‖φ x‖ ≤ a) (v : V) :
    A.gn (A.fc φ v) ≤ a * A.gn v := by
  simp only [gn, op_fc, mul_add]
  --> ⊢ ‖(A.fc φ) v‖ + ‖(A.fc φ) (A.op v)‖ ≤ a * ‖v‖ + a * ‖A.op v‖
  exact add_le_add (A.norm_fc_le h _) (A.norm_fc_le h _)

/-- The top eigenvector. -/
theorem exists_top [Nontrivial V] : ∃ j, (∀ k, A.ev k ≤ A.ev j) ∧ ∀ v, A.form v ≤ A.ev j * ‖v‖ ^ 2 := by
  have : Nonempty (Fin (Module.finrank ℂ V)) := ⟨⟨0, Module.finrank_pos⟩⟩
  obtain ⟨j, hj⟩ := Finite.exists_max A.ev
  --> j : Fin (Module.finrank ℂ V);  hj : ∀ (x : Fin (Module.finrank ℂ V)), A.ev x ≤ A.ev j
  refine ⟨j, hj, fun v => ?_⟩
  --> v : V
  rw [form_eq, ← A.sum_wt, mul_comm, sum_mul]
  --> ⊢ ∑ j, A.wt v j * A.ev j ≤ ∑ i, A.wt v i * A.ev j
  gcongr with k
  --> k : Fin (Module.finrank ℂ V);  a✝ : k ∈ univ  ⊢ 0 ≤ A.wt v k
  exacts [A.wt_nonneg v k, hj k]

/-- Splitting a vector into parts of low and high energy. -/
theorem split (hA : ∀ v, 0 ≤ A.form v) {M : ℝ} (hM : 0 < M) (v : V) :
    ∃ x y, v = x + y ∧ ‖x‖ ≤ ‖v‖ ∧ ‖A.op x‖ ^ 2 ≤ M * A.form v ∧ M * ‖y‖ ^ 2 ≤ A.form v := by
  have h0 (j) : 0 ≤ A.ev j := A.form_b j ▸ hA _
  refine ⟨A.fc (fun x => if x ≤ M then 1 else 0) v, A.fc (fun x => if x ≤ M then 0 else 1) v,
    ?_, ?_, ?_, ?_⟩
  --> ⊢ v = (A.fc fun x => if x ≤ M then 1 else 0) v + (A.fc fun x => if x ≤ M then 0 else 1) v
  · refine A.ext_b fun j => ?_
    --> j : Fin (Module.finrank ℂ V)
    --> ⊢ ⟪A.b j, v⟫ = ⟪A.b j, (A.fc fun x => if x ≤ M then 1 else 0) v + (A.fc fun x => if x ≤ M then 0 else 1) v⟫
    simp only [inner_add_right, inner_fc]
    --> ⊢ ⟪A.b j, v⟫ = (if A.ev j ≤ M then 1 else 0) * ⟪A.b j, v⟫ + (if A.ev j ≤ M then 0 else 1) * ⟪A.b j, v⟫
    split_ifs <;> simp
  --> ⊢ ‖(A.fc fun x => if x ≤ M then 1 else 0) v‖ ≤ ‖v‖
  · exact (A.norm_fc_le (a := 1) (fun x => by split_ifs <;> simp) v).trans (by simp)
  --> ⊢ ‖A.op ((A.fc fun x => if x ≤ M then 1 else 0) v)‖ ^ 2 ≤ M * A.form v
  · rw [← fc_id, fc_fc, norm_fc_sq, form_eq, mul_sum]
    --> ⊢ ∑ j, A.wt v j * ‖↑(A.ev j) * if A.ev j ≤ M then 1 else 0‖ ^ 2 ≤ ∑ i, M * (A.wt v i * A.ev i)
    refine sum_le_sum fun j _ => ?_
    --> j : Fin (Module.finrank ℂ V);  x✝ : j ∈ univ
    --> ⊢ A.wt v j * ‖↑(A.ev j) * if A.ev j ≤ M then 1 else 0‖ ^ 2 ≤ M * (A.wt v j * A.ev j)
    have := mul_nonneg (A.wt_nonneg v j) (h0 j)
    --> this : 0 ≤ A.wt v j * A.ev j
    split_ifs <;> simp <;> nlinarith
  --> ⊢ M * ‖(A.fc fun x => if x ≤ M then 0 else 1) v‖ ^ 2 ≤ A.form v
  · rw [norm_fc_sq, form_eq, mul_sum]
    --> ⊢ ∑ i, M * (A.wt v i * ‖if A.ev i ≤ M then 0 else 1‖ ^ 2) ≤ ∑ j, A.wt v j * A.ev j
    refine sum_le_sum fun j _ => ?_
    --> j : Fin (Module.finrank ℂ V);  x✝ : j ∈ univ
    --> ⊢ M * (A.wt v j * ‖if A.ev j ≤ M then 0 else 1‖ ^ 2) ≤ A.wt v j * A.ev j
    have := A.wt_nonneg v j
    --> this : 0 ≤ A.wt v j
    have := h0 j
    --> this : 0 ≤ A.ev j
    split_ifs <;> simp <;> nlinarith

end Obs

/-- `wave t x = exp (i t x)`. -/
def wave (t x : ℝ) : ℂ := Complex.exp ((t * x : ℝ) * Complex.I)

@[simp] theorem norm_wave (t x : ℝ) : ‖wave t x‖ = 1 := Complex.norm_exp_ofReal_mul_I _
@[simp] theorem wave_zero (x : ℝ) : wave 0 x = 1 := by simp [wave]
@[simp] theorem wave_zero' (t : ℝ) : wave t 0 = 1 := by simp [wave]

theorem wave_add (s t x : ℝ) : wave (s + t) x = wave s x * wave t x := by
  simp [wave, add_mul, Complex.exp_add]

theorem wave_add' (t x y : ℝ) : wave t (x + y) = wave t x * wave t y := by
  simp [wave, add_mul, mul_add, Complex.exp_add]

theorem conj_wave (t x : ℝ) : conj (wave t x) = wave (-t) x := by
  simp [wave, ← Complex.exp_conj]

theorem norm_wave_sub_one (t x : ℝ) : ‖wave t x - 1‖ ≤ |t| * |x| := by
  simpa [wave, mul_comm] using Real.norm_exp_I_mul_ofReal_sub_one_le (x := t * x)

@[fun_prop] theorem continuous_wave (t : ℝ) : Continuous (wave t) := by unfold wave; /-> ⊢ Continuous fun x => Complex.exp (↑(t * x) * Complex.I) -/ fun_prop

variable [FiniteDimensional ℂ V]

theorem hasDerivAt_end (B : Module.End ℂ V) {v : ℝ → V} {v' : V} {s : ℝ} (hv : HasDerivAt v v' s) :
    HasDerivAt (fun s => B (v s)) (B v') s :=
  ((LinearMap.toContinuousLinearMap B).restrictScalars ℝ).hasFDerivAt.comp_hasDerivAt s hv

namespace Obs
variable (A : Obs V)

/-- The unitary group `exp (i t A)`. -/
def U (t : ℝ) : Module.End ℂ V := A.fc (wave t)

@[simp] theorem U_zero (v : V) : A.U 0 v = v :=
  A.ext_b fun j => by simp [U, inner_fc]

@[simp] theorem U_U (s t : ℝ) (v : V) : A.U s (A.U t v) = A.U (s + t) v :=
  A.ext_b fun j => by simp [U, inner_fc, wave_add, mul_assoc]

@[simp] theorem norm_U (t : ℝ) (v : V) : ‖A.U t v‖ = ‖v‖ := by
  rw [← sq_eq_sq₀ (norm_nonneg _) (norm_nonneg _), U, norm_fc_sq]
  --> ⊢ ∑ j, A.wt v j * ‖wave t (A.ev j)‖ ^ 2 = ‖v‖ ^ 2
  simp [sum_wt]

theorem U_adj (t : ℝ) (v w : V) : ⟪A.U t v, w⟫ = ⟪v, A.U (-t) w⟫ := by
  simp only [U, fc_adj, conj_wave]

theorem op_U (t : ℝ) (v : V) : A.op (A.U t v) = A.U t (A.op v) := A.op_fc _ v

@[simp] theorem gn_U (t : ℝ) (v : V) : A.gn (A.U t v) = A.gn v := by simp [gn, op_U]

theorem norm_U_sub (t : ℝ) (v : V) : ‖A.U t v - v‖ ≤ |t| * ‖A.op v‖ := by
  simpa [fc_sub, fc_const, U] using A.norm_fc_le' (φ := fun x => wave t x - 1) le_rfl (abs_nonneg t)
    (fun j => by simpa using norm_wave_sub_one t _) v

theorem fc_eigen (φ : ℝ → ℂ) {x : ℝ} {v : V} (h : A.op v = (x : ℂ) • v) : A.fc φ v = φ x • v := by
  refine A.ext_b fun j => ?_
  --> j : Fin (Module.finrank ℂ V)  ⊢ ⟪A.b j, (A.fc φ) v⟫ = ⟪A.b j, φ x • v⟫
  have := A.inner_op j v
  --> this : ⟪A.b j, A.op v⟫ = ↑(A.ev j) * ⟪A.b j, v⟫
  rw [h, inner_smul_right, mul_eq_mul_right_iff, Complex.ofReal_inj] at this
  --> this : x = A.ev j ∨ ⟪A.b j, v⟫ = 0
  rw [inner_fc, inner_smul_right]
  --> ⊢ φ (A.ev j) * ⟪A.b j, v⟫ = φ x * ⟪A.b j, v⟫
  rcases this with h | h <;> simp [h]

theorem comm_U {B : Module.End ℂ V} (h : ∀ v, B (A.op v) = A.op (B v)) (t : ℝ) (v : V) :
    B (A.U t v) = A.U t (B v) := by
  rw [← A.b.sum_repr' v]
  --> ⊢ B ((A.U t) (∑ i, ⟪A.b i, v⟫ • A.b i)) = (A.U t) (B (∑ i, ⟪A.b i, v⟫ • A.b i))
  simp only [map_sum, map_smul, U]
  --> ⊢ ∑ x, ⟪A.b x, v⟫ • B ((A.fc (wave t)) (A.b x)) = ∑ x, ⟪A.b x, v⟫ • (A.fc (wave t)) (B (A.b x))
  refine sum_congr rfl fun j _ => ?_
  --> j : Fin (Module.finrank ℂ V);  x✝ : j ∈ univ
  --> ⊢ ⟪A.b j, v⟫ • B ((A.fc (wave t)) (A.b j)) = ⟪A.b j, v⟫ • (A.fc (wave t)) (B (A.b j))
  rw [A.fc_eigen _ (A.op_b j), map_smul, A.fc_eigen (x := A.ev j)]
  --> ⊢ A.op (B (A.b j)) = ↑(A.ev j) • B (A.b j)
  rw [← h, op_b, map_smul]

theorem hasDerivAt_U {f : ℝ → ℝ} {v : ℝ → V} {f' s : ℝ} {v' : V} (hf : HasDerivAt f f' s)
    (hv : HasDerivAt v v' s) :
    HasDerivAt (fun s => A.U (f s) (v s))
      ((f' * Complex.I) • A.U (f s) (A.op (v s)) + A.U (f s) v') s := by
  simp only [U, fc_apply, smul_sum, ← sum_add_distrib, smul_smul, ← add_smul, inner_op]
  --> ⊢ HasDerivAt (fun s => ∑ j, (wave (f s) (A.ev j) * ⟪A.b j, v s⟫) • A.b j) (∑ x, (↑f' * Complex.I * (wave (f s) (A.ev x) * (↑(A.ev x) * ⟪A.b x, v s⟫)) + wave (f s) (A.ev x) * ⟪A.b x, v'⟫) • A.b x) s
  refine HasDerivAt.fun_sum fun j _ => HasDerivAt.smul_const ?_ _
  --> j : Fin (Module.finrank ℂ V);  x✝ : j ∈ univ
  --> ⊢ HasDerivAt (fun s => wave (f s) (A.ev j) * ⟪A.b j, v s⟫) (↑f' * Complex.I * (wave (f s) (A.ev j) * (↑(A.ev j) * ⟪A.b j, v s⟫)) + wave (f s) (A.ev j) * ⟪A.b j, v'⟫) s
  refine ((((hf.mul_const (A.ev j)).ofReal_comp.mul_const Complex.I).cexp).fun_mul
    ((hasDerivAt_const s (A.b j)).inner ℂ hv)).congr_deriv ?_
  --> ⊢ Complex.exp (↑(f s * A.ev j) * Complex.I) * (↑(f' * A.ev j) * Complex.I) * ⟪A.b j, v s⟫ + Complex.exp (↑(f s * A.ev j) * Complex.I) * (⟪A.b j, v'⟫ + ⟪0, v s⟫) = … + wave (f s) (A.ev j) * ⟪A.b j, v'⟫
  simp [wave]
  --> ⊢ Complex.exp (↑(f s) * ↑(A.ev j) * Complex.I) * (↑f' * ↑(A.ev j) * Complex.I) * ⟪A.b j, v s⟫ = ↑f' * Complex.I * (Complex.exp (↑(f s) * ↑(A.ev j) * Complex.I) * (↑(A.ev j) * ⟪A.b j, v s⟫))
  ring

/-- Heisenberg evolution. -/
def heis (t : ℝ) (B : Module.End ℂ V) : Module.End ℂ V := A.U t * B * A.U (-t)

theorem heis_apply (t : ℝ) (B : Module.End ℂ V) (v : V) :
    A.heis t B v = A.U t (B (A.U (-t) v)) := rfl

theorem hasDerivAt_duhamel (A' : Obs V) (B : Module.End ℂ V) (v : V) (t s : ℝ) :
    HasDerivAt (fun s => A.U (t - s) (A'.heis s B (A.U (s - t) v)))
      (Complex.I • A.U (t - s) ((A'.op - A.op) (A'.heis s B (A.U (s - t) v)) -
        A'.heis s B ((A'.op - A.op) (A.U (s - t) v)))) s := by
  have h := hasDerivAt_id' s
  --> h : HasDerivAt (fun x => x) 1 s
  refine (A.hasDerivAt_U (h.const_sub t) (A'.hasDerivAt_U h (hasDerivAt_end B
    (A'.hasDerivAt_U h.fun_neg (A.hasDerivAt_U (h.sub_const t) (hasDerivAt_const s v)))))).congr_deriv ?_
  --> ⊢ (↑(-1) * Complex.I) • (A.U (t - s)) (A.op ((A'.U s) (B ((A'.U (-s)) ((A.U (s - t)) v))))) + (A.U (t - s)) ((↑1 * Complex.I) • (A'.U s) (A'.op (B ((A'.U (-s)) ((A.U (s - t)) v)))) + (A'.U s) (B ((↑(-1) * Complex.I) • (A'.U (-s)) (A'.op ((A.U (s - t)) v)) + (A'.U (-s)) ((↑1 * Complex.I) • (A.U (s - t)) (A.op v) + (A.U (s - t)) 0)))) = Complex.I • …
  simp only [heis_apply, LinearMap.sub_apply, map_sub, map_add, map_smul, map_zero, op_U]
  push_cast
  module

theorem norm_apply_U_le {B : Module.End ℂ V} {c : ℝ} (h : ∀ v, ‖B (A.op v) - A.op (B v)‖ ≤ c * ‖v‖)
    (t : ℝ) (v : V) : ‖B (A.U t v)‖ ≤ ‖B v‖ + c * ‖v‖ * |t| := by
  have hd (s : ℝ) : HasDerivAt (fun s => A.U (-s) (B (A.U s v)))
      (Complex.I • A.U (-s) (B (A.op (A.U s v)) - A.op (B (A.U s v)))) s := by
    have h := hasDerivAt_id' s
    --> h : HasDerivAt (fun x => x) 1 s
    refine (A.hasDerivAt_U h.fun_neg (hasDerivAt_end B
      (A.hasDerivAt_U h (hasDerivAt_const s v)))).congr_deriv ?_
    --> ⊢ (↑(-1) * Complex.I) • (A.U (-s)) (A.op (B ((A.U s) v))) + (A.U (-s)) (B ((↑1 * Complex.I) • (A.U s) (A.op v) + (A.U s) 0)) = Complex.I • …
    simp only [map_sub, map_add, map_smul, map_zero, op_U]
    --> ⊢ … + ((↑1 * Complex.I) • (A.U (-s)) (B ((A.U s) (A.op v))) + 0) = Complex.I • ((A.U (-s)) (B ((A.U s) (A.op v))) - (A.U (-s)) (A.op (B ((A.U s) v))))
    push_cast
    --> ⊢ (-1 * Complex.I) • (A.U (-s)) (A.op (B ((A.U s) v))) + ((1 * Complex.I) • (A.U (-s)) (B ((A.U s) (A.op v))) + 0) = …
    module
  have := convex_univ.norm_image_sub_le_of_norm_hasDerivWithin_le (C := c * ‖v‖)
    (fun s _ => (hd s).hasDerivWithinAt) (fun s _ => by
      --> s : ℝ;  x✝ : s ∈ Set.univ
      --> ⊢ ‖Complex.I • (A.U (-s)) (B (A.op ((A.U s) v)) - A.op (B ((A.U s) v)))‖ ≤ c * ‖v‖
      rw [norm_smul, norm_U]; simpa using h (A.U s v)) (Set.mem_univ 0) (Set.mem_univ t)
  --> this : ‖(A.U (-t)) (B ((A.U t) v)) - (A.U (-0)) (B ((A.U 0) v))‖ ≤ c * ‖v‖ * ‖t - 0‖
  have := (norm_sub_norm_le _ _).trans this
  --> this : ‖(A.U (-t)) (B ((A.U t) v))‖ - ‖(A.U (-0)) (B ((A.U 0) v))‖ ≤ c * ‖v‖ * ‖t - 0‖
  simp at this
  --> this : ‖B ((A.U t) v)‖ ≤ c * ‖v‖ * |t| + ‖B v‖
  linarith

theorem form_le_sin (r : ℝ) (v : V) :
    2 * r * A.form v ≤ ‖⟪v, A.U r v⟫ - ⟪v, A.U (-r) v⟫‖ + 4 * r ^ 2 * ‖A.op v‖ ^ 2 := by
  have key (x : ℝ) : x ≤ Real.sin x + 2 * x ^ 2 := by
    rcases le_or_gt x 0 with h | h
    --> h : x ≤ 0
    · nlinarith [Real.le_sin h]
    --> h : 0 < x
    rcases le_or_gt x 1 with h1 | h1
    --> h1 : x ≤ 1
    · nlinarith [Real.sin_gt_sub_cube h]
    --> h1 : 1 < x
    · nlinarith [Real.neg_one_le_sin x]
  grw [← Complex.im_le_norm]
  --> ⊢ 2 * r * A.form v ≤ (⟪v, (A.U r) v⟫ - ⟪v, (A.U (-r)) v⟫).im + 4 * r ^ 2 * ‖A.op v‖ ^ 2
  simp only [U, inner_fc_self, form_eq, norm_op_sq, mul_sum, ← sum_sub_distrib, Complex.im_sum,
    ← sum_add_distrib, Complex.sub_im, Complex.im_ofReal_mul, wave, Complex.exp_ofReal_mul_I_im,
    neg_mul, Real.sin_neg]
  --> ⊢ ∑ i, 2 * r * (A.wt v i * A.ev i) ≤ ∑ x, (A.wt v x * Real.sin (r * A.ev x) - A.wt v x * -Real.sin (r * A.ev x) + 4 * r ^ 2 * (A.wt v x * A.ev x ^ 2))
  refine sum_le_sum fun j _ => ?_
  --> j : Fin (Module.finrank ℂ V);  x✝ : j ∈ univ
  --> ⊢ 2 * r * (A.wt v j * A.ev j) ≤ A.wt v j * Real.sin (r * A.ev j) - A.wt v j * -Real.sin (r * A.ev j) + 4 * r ^ 2 * (A.wt v j * A.ev j ^ 2)
  linarith [mul_le_mul_of_nonneg_left (key (r * A.ev j)) (A.wt_nonneg v j)]

end Obs
end SYK

end
end

section -- SYK.Trig


/-! Bounded continuous functions: trigonometric approximation and convolution. -/

noncomputable section
namespace SYK
open MeasureTheory
open scoped NNReal

/-- Bounded and continuous. -/
structure BC {X : Type} [TopologicalSpace X] (φ : X → ℂ) : Prop where
  cont : Continuous φ
  bdd : ∃ C, ∀ x, ‖φ x‖ ≤ C

namespace BC
variable {X Y : Type} [TopologicalSpace X] [TopologicalSpace Y] {φ ψ : X → ℂ}

theorem const (z : ℂ) : BC fun _ : X => z := ⟨continuous_const, _, fun _ => le_rfl⟩

theorem add : BC φ → BC ψ → BC fun x => φ x + ψ x
  | ⟨c, _, h⟩, ⟨c', _, h'⟩ => ⟨c.add c', _, fun x => norm_add_le_of_le (h x) (h' x)⟩

theorem sub : BC φ → BC ψ → BC fun x => φ x - ψ x
  | ⟨c, _, h⟩, ⟨c', _, h'⟩ => ⟨c.sub c', _, fun x => norm_sub_le_of_le (h x) (h' x)⟩

theorem mul : BC φ → BC ψ → BC fun x => φ x * ψ x
  | ⟨c, _, h⟩, ⟨c', _, h'⟩ => ⟨c.mul c', _, fun x => norm_mul_le_of_le (h x) (h' x)⟩

theorem comp (h : BC φ) (f : Y → X) (hf : Continuous f := by fun_prop) : BC fun y => φ (f y) :=
  ⟨h.cont.comp hf, h.bdd.imp fun _ h _ => h _⟩

theorem integrable [MeasurableSpace X] [OpensMeasurableSpace X] (h : BC φ) {μ : Measure X}
    [IsFiniteMeasure μ] : Integrable φ μ :=
  .of_bound h.cont.aestronglyMeasurable _ (.of_forall h.bdd.choose_spec)

theorem wave (t : ℝ) : BC (wave t) := ⟨continuous_wave t, 1, by simp⟩

end BC

/-- Trigonometric polynomials. -/
inductive Trig : (ℝ → ℂ) → Prop
  | base (z t) : Trig fun x => z * wave t x
  | add {φ ψ} : Trig φ → Trig ψ → Trig fun x => φ x + ψ x

namespace Trig
variable {φ ψ : ℝ → ℂ}

theorem bc (h : Trig φ) : BC φ := by
  induction h with
  --> z : ℂ;  t : ℝ  ⊢ BC fun x => z * wave t x
  | base z t => exact (BC.const z).mul (.wave t)
  --> a✝¹ : Trig φ✝;  a✝ : Trig ψ✝;  h : BC φ✝;  h' : BC ψ✝  ⊢ BC fun x => φ✝ x + ψ✝ x
  | add _ _ h h' => exact h.add h'

theorem const (z : ℂ) : Trig fun _ => z := by simpa using base z 0

theorem mul (h : Trig φ) (h' : Trig ψ) : Trig fun x => φ x * ψ x := by
  induction h with
  | base z t =>
    --> z : ℂ;  t : ℝ  ⊢ Trig fun x => (fun x => z * wave t x) x * ψ x
    induction h' with
    --> z' : ℂ;  t' : ℝ  ⊢ Trig fun x => (fun x => z * wave t x) x * (fun x => z' * wave t' x) x
    | base z' t' => simpa only [wave_add, mul_mul_mul_comm z z'] using base (z * z') (t + t')
    --> a✝¹ : Trig φ✝;  a✝ : Trig ψ✝;  h : Trig fun x => (fun x => z * wave t x) x * φ✝ x
    --> h' : Trig fun x => (fun x => z * wave t x) x * ψ✝ x
    --> ⊢ Trig fun x => (fun x => z * wave t x) x * (fun x => φ✝ x + ψ✝ x) x
    | add _ _ h h' => simpa only [mul_add] using h.add h'
  --> a✝¹ : Trig φ✝;  a✝ : Trig ψ✝;  h : Trig fun x => φ✝ x * ψ x;  h' : Trig fun x => ψ✝ x * ψ x
  --> ⊢ Trig fun x => (fun x => φ✝ x + ψ✝ x) x * ψ x
  | add _ _ h h' => simpa only [add_mul] using h.add h'

theorem poly (p : Polynomial ℝ) (t : ℝ) : Trig fun x => (p.eval (Real.sin (t * x)) : ℝ) := by
  have : Trig fun x => (Real.sin (t * x) : ℝ) := by
    convert (base (Complex.I / 2) (-t)).add (base (-Complex.I / 2) t) using 2
    --> ⊢ ↑(Real.sin (t * x✝)) = Complex.I / 2 * wave (-t) x✝ + -Complex.I / 2 * wave t x✝
    simp [Complex.sin, wave]
    --> ⊢ (Complex.exp (-(↑t * ↑x✝ * Complex.I)) - Complex.exp (↑t * ↑x✝ * Complex.I)) * Complex.I / 2 = Complex.I / 2 * Complex.exp (-(↑t * ↑x✝ * Complex.I)) + -Complex.I / 2 * Complex.exp (↑t * ↑x✝ * Complex.I)
    ring
  induction p using Polynomial.induction_on with
  --> a : ℝ  ⊢ Trig fun x => ↑(Polynomial.eval (Real.sin (t * x)) (Polynomial.C a))
  | C a => simpa using const a
  --> q : Polynomial ℝ;  h : Trig fun x => ↑(Polynomial.eval (Real.sin (t * x)) p)
  --> h' : Trig fun x => ↑(Polynomial.eval (Real.sin (t * x)) q)
  --> ⊢ Trig fun x => ↑(Polynomial.eval (Real.sin (t * x)) (p + q))
  | add p q h h' => simpa using h.add h'
  --> n : ℕ;  a : ℝ
  --> h : Trig fun x => ↑(Polynomial.eval (Real.sin (t * x)) (Polynomial.C a * Polynomial.X ^ n))
  --> ⊢ Trig fun x => ↑(Polynomial.eval (Real.sin (t * x)) (Polynomial.C a * Polynomial.X ^ (n + 1)))
  | monomial n a h => simpa [pow_succ, mul_assoc] using h.mul this

end Trig

theorem BC.approx {φ : ℝ → ℂ} (h : BC φ) {δ : ℝ} (hδ : 0 < δ) :
    ∃ ψ, Trig ψ ∧ ∀ x, ‖φ x - ψ x‖ ≤ δ + δ * |x| := by
  obtain ⟨hc, C, hC⟩ := h
  --> hc : Continuous φ;  C : ℝ;  hC : ∀ (x : ℝ), ‖φ x‖ ≤ C
  obtain ⟨t, ht, htC⟩ := exists_pos_mul_lt hδ (2 * C)
  --> t : ℝ;  ht : 0 < t;  htC : 2 * C * t < δ
  obtain ⟨p, hp⟩ := exists_polynomial_near_of_continuousOn (-1) 1
    (fun y => (φ (Real.arcsin y / t)).re) (by fun_prop) _ (half_pos hδ)
  --> p : Polynomial ℝ
  --> hp : ∀ x ∈ Set.Icc (-1) 1, |Polynomial.eval x p - (φ (Real.arcsin x / t)).re| < δ / 2
  obtain ⟨q, hq⟩ := exists_polynomial_near_of_continuousOn (-1) 1
    (fun y => (φ (Real.arcsin y / t)).im) (by fun_prop) _ (half_pos hδ)
  --> q : Polynomial ℝ
  --> hq : ∀ x ∈ Set.Icc (-1) 1, |Polynomial.eval x q - (φ (Real.arcsin x / t)).im| < δ / 2
  refine ⟨_, (Trig.poly p t).add ((Trig.poly q t).mul (.const Complex.I)), fun x => ?_⟩
  --> x : ℝ
  --> ⊢ ‖φ x - (↑(Polynomial.eval (Real.sin (t * x)) p) + ↑(Polynomial.eval (Real.sin (t * x)) q) * Complex.I)‖ ≤ δ + δ * |x|
  grw [norm_sub_le_norm_sub_add_norm_sub _ (φ (Real.arcsin (Real.sin (t * x)) / t)), add_comm δ]
  --> ⊢ ‖φ x - φ (Real.arcsin (Real.sin (t * x)) / t)‖ + ‖φ (Real.arcsin (Real.sin (t * x)) / t) - …‖ ≤ δ * |x| + δ
  refine add_le_add ?_ ?_
  --> ⊢ ‖φ x - φ (Real.arcsin (Real.sin (t * x)) / t)‖ ≤ δ * |x|
  · by_cases hx : |t * x| ≤ 1
    --> hx : |t * x| ≤ 1
    · rw [Real.arcsin_sin' (abs_le.1 (hx.trans Real.one_le_pi_div_two))]
      --> ⊢ ‖φ x - φ (t * x / t)‖ ≤ δ * |x|
      simp [ht.ne']; /-> ⊢ 0 ≤ δ * |x| -/ positivity
    --> hx : ¬|t * x| ≤ 1
    · rw [abs_mul, abs_of_pos ht] at hx
      --> hx : ¬t * |x| ≤ 1
      grw [norm_sub_le, hC, hC]
      --> ⊢ C + C ≤ δ * |x|
      nlinarith [(norm_nonneg _).trans (hC 0), abs_nonneg x]
  --> ⊢ ‖φ (Real.arcsin (Real.sin (t * x)) / t) - (↑(Polynomial.eval (Real.sin (t * x)) p) + ↑(Polynomial.eval (Real.sin (t * x)) q) * Complex.I)‖ ≤ δ
  · grw [norm_sub_rev, Complex.norm_le_abs_re_add_abs_im]
    --> ⊢ |(… + … - φ (Real.arcsin (Real.sin (t * x)) / t)).re| + |(↑(Polynomial.eval (Real.sin (t * x)) p) + ↑(Polynomial.eval (Real.sin (t * x)) q) * Complex.I - φ (Real.arcsin (Real.sin (t * x)) / t)).im| ≤ δ
    simpa using add_le_add (hp _ (Real.sin_mem_Icc (t * x))).le (hq _ (Real.sin_mem_Icc (t * x))).le

/-- Averaging a function over shifts. -/
def cv (ρ : Measure ℝ≥0) (φ : ℝ → ℂ) (x : ℝ) : ℂ := ∫ E, φ (x + E) ∂ρ

/-- Convolution powers. -/
def cpow (ρ : Measure ℝ≥0) : ℕ → Measure ℝ≥0
  | 0 => .dirac 0
  | k + 1 => ρ.conv (cpow ρ k)

variable {ρ μ : Measure ℝ≥0} [IsProbabilityMeasure ρ] [IsProbabilityMeasure μ] {φ ψ : ℝ → ℂ}

instance cpow_prob (k : ℕ) : IsProbabilityMeasure (cpow ρ k) := by
  induction k <;> rw [cpow] <;> infer_instance

theorem BC.shift (h : BC φ) (x : ℝ) : BC fun E : ℝ≥0 => φ (x + E) := h.comp fun E : ℝ≥0 => x + E

theorem BC.cv (h : BC φ) : BC (cv ρ φ) := by
  obtain ⟨hc, C, hC⟩ := h
  --> hc : Continuous φ;  C : ℝ;  hC : ∀ (x : ℝ), ‖φ x‖ ≤ C
  refine ⟨continuous_of_dominated (bound := fun _ => C) (by fun_prop) (by simp [hC]) (by simp)
    (.of_forall (by fun_prop)), C, fun x => ?_⟩
  --> x : ℝ  ⊢ ‖SYK.cv ρ φ x‖ ≤ C
  exact (norm_integral_le_of_norm_le_const (.of_forall fun _ => hC _)).trans (by simp)

theorem cv_add (h : BC φ) (h' : BC ψ) : (cv ρ fun x => φ x + ψ x) = fun x => cv ρ φ x + cv ρ ψ x :=
  funext fun x => integral_add (h.shift x).integrable (h'.shift x).integrable

theorem cv_conv (h : BC φ) : cv (ρ.conv μ) φ = cv ρ (cv μ φ) := by
  ext x
  --> x : ℝ  ⊢ cv (ρ ∗ μ) φ x = cv ρ (cv μ φ) x
  simp [cv, integral_conv (h.shift x).integrable, add_assoc]

end SYK

end
end

section -- SYK.Defs


/-! The Schwinger-Dyson equation, and the integrals of resolvents that lead to it. -/

noncomputable section
namespace SYK
open MeasureTheory
open scoped NNReal

/-- The sine transform of the Laplace transform of `μ`, shifted by `ε`. -/
def stj (μ : Measure ℝ≥0) (ε ω : ℝ) : ℝ := ∫ E, ω / (ω ^ 2 + (E + ε) ^ 2) ∂μ

/-- The Schwinger-Dyson equation, for couplings with frequency `ε`. -/
def SD (ε : ℝ) (ρ : Measure ℝ≥0) : Prop :=
  ∀ ω > 0, stj ρ 0 ω * (ω + (4 * stj (cpow ρ 1) ε ω + 96 * stj (cpow ρ 3) ε ω)) = 1

def energy (ε : ℝ) (ρ : Measure ℝ≥0) : ℝ :=
  ∫ E, (E + ε)⁻¹ ∂cpow ρ 2 + 12 * ∫ E, (E + ε)⁻¹ ∂cpow ρ 4

/-- The resolvent, as a function of the energy. -/
def res (z : ℂ) (x : ℝ) : ℂ := (((|x| : ℝ) : ℂ) + z)⁻¹

/-- The resolvent at `z` exists and is bounded by `C`. -/
def Res (z : ℂ) (C : ℝ) : Prop := ∀ x : ℝ, ((|x| : ℝ) : ℂ) + z ≠ 0 ∧ ‖res z x‖ ≤ C

theorem Res.bc {z C} (h : Res z C) : BC (res z) :=
  ⟨Continuous.inv₀ (by fun_prop) fun x => (h x).1, C, fun x => (h x).2⟩

theorem Res.nonneg {z C} (h : Res z C) : 0 ≤ C := (norm_nonneg _).trans (h 0).2

theorem res_of_le {z : ℂ} {c : ℝ} (hc : 0 < c) (h : c ≤ z.re ∨ c ≤ z.im) : Res z c⁻¹ := fun x => by
  --> ⊢ ↑|x| + z ≠ 0 ∧ ‖res z x‖ ≤ c⁻¹
  have : c ≤ ‖((|x| : ℝ) : ℂ) + z‖ := by
    rcases h with h | h
    --> h : c ≤ z.re
    · grw [← Complex.re_le_norm, h]; /-> ⊢ z.re ≤ (↑|x| + z).re -/ simp
    --> h : c ≤ z.im
    · grw [← Complex.im_le_norm, h]; /-> ⊢ z.im ≤ (↑|x| + z).im -/ simp
  exact ⟨norm_pos_iff.1 (hc.trans_le this), by rw [res, norm_inv]; /-> ⊢ ‖↑|x| + z‖⁻¹ ≤ c⁻¹ -/ gcongr⟩

/-- The three diagrams in the equation of motion. -/
def diagrams (ρ μ : Measure ℝ≥0) (q r r' : ℝ → ℂ) : ℂ :=
  cv ρ (fun y => cv μ q y * r y) 0 + cv μ (fun y => r' y * cv ρ q y) 0 - cv μ r' 0 * cv ρ r 0

variable {ρ μ : Measure ℝ≥0} [IsProbabilityMeasure ρ] [IsProbabilityMeasure μ] {ε ω : ℝ}

theorem re_diagrams' {q r r' : ℝ → ℂ} (hq : BC q) (hr : BC r) (hr' : BC r') :
    (diagrams ρ μ q r r').re =
      ∫ p, (q (p.1 + p.2) * r p.1 + r' p.2 * q (p.1 + p.2) - r p.1 * r' p.2).re ∂ρ.prod μ := by
  replace hq := hq.comp fun p : ℝ≥0 × ℝ≥0 => p.1 + p.2
  --> hq : BC fun y => q (↑y.1 + ↑y.2)
  replace hr := hr.comp fun p : ℝ≥0 × ℝ≥0 => p.1
  --> hr : BC fun y => r ↑y.1
  replace hr' := hr'.comp fun p : ℝ≥0 × ℝ≥0 => p.2
  --> hr' : BC fun y => r' ↑y.2
  have h := (hq.mul hr).add (hr'.mul hq)
  --> h : BC fun x => q (↑x.1 + ↑x.2) * r ↑x.1 + r' ↑x.2 * q (↑x.1 + ↑x.2)
  refine .trans (congrArg Complex.re ?_) (integral_re (h.sub (hr.mul hr')).integrable).symm
  --> ⊢ diagrams ρ μ q r r' = ∫ (x : ℝ≥0 × ℝ≥0), q (↑x.1 + ↑x.2) * r ↑x.1 + r' ↑x.2 * q (↑x.1 + ↑x.2) - r ↑x.1 * r' ↑x.2 ∂ρ.prod μ
  rw [integral_sub h.integrable (hr.mul hr').integrable,
    integral_add (hq.mul hr).integrable (hr'.mul hq).integrable,
    integral_prod _ (hq.mul hr).integrable, integral_prod_symm _ (hr'.mul hq).integrable,
    integral_prod_mul (fun E : ℝ≥0 => r E) fun E : ℝ≥0 => r' E]
  --> ⊢ diagrams ρ μ q r r' = ∫ (x : ℝ≥0), ∫ (y : ℝ≥0), q (↑(x, y).1 + ↑(x, y).2) * r ↑(x, y).1 ∂μ ∂ρ + ∫ (y : ℝ≥0), ∫ (x : ℝ≥0), r' ↑(x, y).2 * q (↑(x, y).1 + ↑(x, y).2) ∂ρ ∂μ - (∫ (x : ℝ≥0), r ↑x ∂ρ) * ∫ (y : ℝ≥0), r' ↑y ∂μ
  simp only [diagrams, cv, zero_add, integral_const_mul, integral_mul_const]
  --> ⊢ ∫ (E : ℝ≥0), (∫ (E_1 : ℝ≥0), q (↑E + ↑E_1) ∂μ) * r ↑E ∂ρ + ∫ (E : ℝ≥0), r' ↑E * ∫ (E_1 : ℝ≥0), q (↑E + ↑E_1) ∂ρ ∂μ - (∫ (E : ℝ≥0), r' ↑E ∂μ) * ∫ (E : ℝ≥0), r ↑E ∂ρ = ∫ (x : ℝ≥0), (∫ (a : ℝ≥0), q (↑x + ↑a) ∂μ) * r ↑x ∂ρ + ∫ (y : ℝ≥0), r' ↑y * ∫ (a : ℝ≥0), q (↑a + ↑y) ∂ρ ∂μ - (∫ (E : ℝ≥0), r ↑E ∂ρ) * ∫ (E : ℝ≥0), r' ↑E ∂μ
  simp only [add_comm, mul_comm]

theorem re_diagrams (hε : 0 < ε) (hω : 0 < ω) :
    (diagrams ρ μ (res ε) (res (ω * Complex.I)) (res (ε + ω * Complex.I))).re =
      2 * (stj ρ 0 ω * stj μ ε ω) := by
  rw [re_diagrams' (res_of_le hε (by simp)).bc (res_of_le hω (by simp)).bc (res_of_le hε (by simp)).bc,
    stj, stj, ← integral_prod_mul, ← integral_const_mul]
  --> ⊢ ∫ (p : ℝ≥0 × ℝ≥0), (res (↑ε) (↑p.1 + ↑p.2) * res (↑ω * Complex.I) ↑p.1 + res (↑ε + ↑ω * Complex.I) ↑p.2 * res (↑ε) (↑p.1 + ↑p.2) - res (↑ω * Complex.I) ↑p.1 * res (↑ε + ↑ω * Complex.I) ↑p.2).re ∂ρ.prod μ = ∫ (a : ℝ≥0 × ℝ≥0), 2 * (ω / (ω ^ 2 + (↑a.1 + 0) ^ 2) * (ω / (ω ^ 2 + (↑a.2 + ε) ^ 2))) ∂ρ.prod μ
  congr with p
  --> p : ℝ≥0 × ℝ≥0  ⊢ … = 2 * (ω / (ω ^ 2 + (↑p.1 + 0) ^ 2) * (ω / (ω ^ 2 + (↑p.2 + ε) ^ 2)))
  simp only [res]
  --> ⊢ ((↑|↑p.1 + ↑p.2| + ↑ε)⁻¹ * (↑|↑p.1| + ↑ω * Complex.I)⁻¹ + (↑|↑p.2| + (↑ε + ↑ω * Complex.I))⁻¹ * (↑|↑p.1 + ↑p.2| + ↑ε)⁻¹ - (↑|↑p.1| + ↑ω * Complex.I)⁻¹ * (↑|↑p.2| + (↑ε + ↑ω * Complex.I))⁻¹).re = …
  rw [abs_of_nonneg (by positivity)]
  --> ⊢ ((↑(↑p.1 + ↑p.2) + ↑ε)⁻¹ * (↑|↑p.1| + ↑ω * Complex.I)⁻¹ + (↑|↑p.2| + (↑ε + ↑ω * Complex.I))⁻¹ * (↑(↑p.1 + ↑p.2) + ↑ε)⁻¹ - …).re = …
  simp [Complex.normSq_apply]
  --> ⊢ (↑p.1 + ↑p.2 + ε)⁻¹ * (↑p.1 / (↑p.1 * ↑p.1 + ω * ω)) + (↑p.2 + ε) / ((↑p.2 + ε) * (↑p.2 + ε) + ω * ω) * (↑p.1 + ↑p.2 + ε)⁻¹ - (↑p.1 / (↑p.1 * ↑p.1 + ω * ω) * ((↑p.2 + ε) / ((↑p.2 + ε) * (↑p.2 + ε) + ω * ω)) - -ω / (↑p.1 * ↑p.1 + ω * ω) * (-ω / ((↑p.2 + ε) * (↑p.2 + ε) + ω * ω))) = 2 * (ω / (ω ^ 2 + ↑p.1 ^ 2) * (ω / (ω ^ 2 + (↑p.2 + ε) ^ 2)))
  field_simp
  --> ⊢ (↑p.1 * ((↑p.2 + ε) ^ 2 + ω ^ 2) + (↑p.1 ^ 2 + ω ^ 2) * (↑p.2 + ε) - (↑p.1 + ↑p.2 + ε) * (↑p.1 * (↑p.2 + ε) - ω ^ 2)) * (ω ^ 2 + ↑p.1 ^ 2) * (ω ^ 2 + (↑p.2 + ε) ^ 2) = (↑p.1 + ↑p.2 + ε) * ω ^ 2 * (↑p.1 ^ 2 + ω ^ 2) * ((↑p.2 + ε) ^ 2 + ω ^ 2) * 2
  ring

theorem re_cv_res (hω : 0 < ω) : (ω * Complex.I * cv ρ (res (ω * Complex.I)) 0).re = ω * stj ρ 0 ω := by
  rw [cv, stj, ← integral_const_mul, ← integral_const_mul]
  --> ⊢ (∫ (a : ℝ≥0), ↑ω * Complex.I * res (↑ω * Complex.I) (0 + ↑a) ∂ρ).re = ∫ (a : ℝ≥0), ω * (ω / (ω ^ 2 + (↑a + 0) ^ 2)) ∂ρ
  refine (integral_re ((BC.const _).mul ((res_of_le hω (by simp)).bc.shift 0)).integrable).symm.trans ?_
  --> ⊢ ∫ (x : ℝ≥0), RCLike.re (↑ω * Complex.I * res (↑ω * Complex.I) (0 + ↑x)) ∂ρ = …
  congr with E
  --> E : ℝ≥0
  --> ⊢ RCLike.re (↑ω * Complex.I * res (↑ω * Complex.I) (0 + ↑E)) = ω * (ω / (ω ^ 2 + (↑E + 0) ^ 2))
  simp [res, Complex.normSq_apply]
  --> ⊢ -(ω * (-ω / (↑E * ↑E + ω * ω))) = ω * (ω / (ω ^ 2 + ↑E ^ 2))
  ring

omit [IsProbabilityMeasure μ] in
theorem cv_res_real : cv μ (res ε) 0 = ((∫ E, (E + ε)⁻¹ ∂μ : ℝ) : ℂ) := by
  rw [← integral_complex_ofReal]
  --> ⊢ cv μ (res ↑ε) 0 = ∫ (x : ℝ≥0), ↑(↑x + ε)⁻¹ ∂μ
  simp [cv, res]

end SYK

end
end

section -- SYK.Stab



/-! An approximate solution of the Schwinger-Dyson equation has nearly the right energy. -/

noncomputable section
namespace SYK
open MeasureTheory Real
open scoped NNReal

/-- The Laplace transform of `μ`, shifted by `ε`. -/
def lap (μ : Measure ℝ≥0) (ε t : ℝ) : ℝ := ∫ E, exp (-(E + ε) * t) ∂μ

section
variable (ρ : Measure ℝ≥0) {ε t : ℝ}

theorem lap_nonneg (ε t) : 0 ≤ lap ρ ε t := by unfold lap; /-> ⊢ 0 ≤ ∫ (E : ℝ≥0), rexp (-(↑E + ε) * t) ∂ρ -/ positivity
theorem stj_nonneg (ε) (ht : 0 < t) : 0 ≤ stj ρ ε t := by unfold stj; /-> ⊢ 0 ≤ ∫ (E : ℝ≥0), t / (t ^ 2 + (↑E + ε) ^ 2) ∂ρ -/ positivity

theorem lap_eq (ε t) : lap ρ ε t = exp (-ε * t) * lap ρ 0 t := by
  simp only [lap, ← integral_const_mul, ← exp_add]
  --> ⊢ ∫ (E : ℝ≥0), rexp (-(↑E + ε) * t) ∂ρ = ∫ (a : ℝ≥0), rexp (-ε * t + -(↑a + 0) * t) ∂ρ
  congr with E
  --> E : ℝ≥0  ⊢ rexp (-(↑E + ε) * t) = rexp (-ε * t + -(↑E + 0) * t)
  ring_nf

variable [IsProbabilityMeasure ρ]

theorem integrable_of_le {f : ℝ≥0 → ℝ} (C : ℝ) (h : ∀ E, f E ≤ C)
    (h0 : ∀ E, 0 ≤ f E := by intro _; positivity) (hm : Measurable f := by fun_prop) : Integrable f ρ :=
  .of_bound hm.aestronglyMeasurable C (.of_forall fun E => (norm_of_nonneg (h0 E)).trans_le (h E))

theorem integrable_lap (hε : 0 ≤ ε) (ht : 0 ≤ t) : Integrable (fun E : ℝ≥0 => exp (-(E + ε) * t)) ρ :=
  integrable_of_le ρ 1 fun E => by rw [exp_le_one_iff, neg_mul, neg_nonpos]; /-> ⊢ 0 ≤ (↑E + ε) * t -/ positivity

theorem integrable_stj (ε : ℝ) (ht : 0 < t) : Integrable (fun E : ℝ≥0 => t / (t ^ 2 + (E + ε) ^ 2)) ρ :=
  integrable_of_le ρ (t / (t ^ 2 + 0)) fun E => by gcongr; /-> ⊢ 0 ≤ (↑E + ε) ^ 2 -/ positivity

theorem pair_lap (hε : 0 < ε) : Pair (lap ρ ε) (stj ρ ε) := by
  have h : AEMeasurable (fun E : ℝ≥0 => E + ε) ρ := by fun_prop
  refine (Pair.base ⟨inferInstance, (ae_map_iff h measurableSet_Ioi).2 (.of_forall fun E => by positivity),
    (integrable_map_measure (by fun_prop) h).2 ?_⟩).congr fun t _ => ?_
  --> ⊢ Integrable ((fun E => (√E)⁻¹) ∘ fun E => ↑E + ε) ρ
  · exact integrable_of_le ρ (f := fun E => (√(E + ε))⁻¹) (√ε)⁻¹ fun E => by gcongr; /-> E : ℝ≥0  ⊢ ε ≤ ↑E + ε -/ simp
  --> t : ℝ;  x✝ : t > 0
  --> ⊢ lap ρ ε t = ∫ (E : ℝ), rexp (-E * t) ∂Measure.map (fun E => ↑E + ε) ρ ∧ stj ρ ε t = ∫ (E : ℝ), t / (t ^ 2 + E ^ 2) ∂Measure.map (fun E => ↑E + ε) ρ
  · rw [integral_map h (by fun_prop), integral_map h (Measurable.aestronglyMeasurable (by fun_prop))]
    --> ⊢ lap ρ ε t = ∫ (x : ℝ≥0), rexp (-(↑x + ε) * t) ∂ρ ∧ stj ρ ε t = ∫ (x : ℝ≥0), t / (t ^ 2 + (↑x + ε) ^ 2) ∂ρ
    exact ⟨rfl, rfl⟩

theorem hasInt_lap (hε : 0 < ε) : HasInt (lap ρ ε) (∫ E, (E + ε)⁻¹ ∂ρ) :=
  .tonelli (.of_forall fun E => ⟨fun _ _ => by positivity, hasInt_exp (by positivity)⟩)
    (integrable_of_le ρ ε⁻¹ fun E => by gcongr; simp) (by fun_prop)

theorem lap_cpow (ht : 0 < t) (k : ℕ) : lap (cpow ρ k) 0 t = lap ρ 0 t ^ k := by
  induction k with
  --> ⊢ lap (cpow ρ 0) 0 t = lap ρ 0 t ^ 0
  | zero => simp [cpow, lap]
  | succ k ih =>
    --> ih : lap (cpow ρ k) 0 t = lap ρ 0 t ^ k  ⊢ lap (cpow ρ (k + 1)) 0 t = lap ρ 0 t ^ (k + 1)
    rw [pow_succ, ← ih, cpow, lap, integral_conv (integrable_lap _ le_rfl ht.le)]
    --> ⊢ ∫ (x : ℝ≥0), ∫ (y : ℝ≥0), rexp (-(↑(x + y) + 0) * t) ∂cpow ρ k ∂ρ = lap (cpow ρ k) 0 t * lap ρ 0 t
    simp [lap, add_mul, exp_add, integral_const_mul, integral_mul_const]

theorem lap_anti {s : ℝ} (hs : 0 ≤ s) (h : s ≤ t) : lap ρ 0 t ≤ lap ρ 0 s :=
  integral_mono (integrable_lap ρ le_rfl (hs.trans h)) (integrable_lap ρ le_rfl hs) fun E => by
    --> ⊢ rexp (-(↑E + 0) * t) ≤ rexp (-(↑E + 0) * s)
    simp; /-> ⊢ ↑E * s ≤ ↑E * t -/ gcongr

theorem stj_shift (hε : 0 < ε) (ht : 0 < t) :
    stj ρ ε t ≤ stj ρ 0 t ∧ (t / (t + ε)) ^ 2 * stj ρ 0 t ≤ stj ρ ε t := by
  refine ⟨integral_mono (integrable_stj ρ _ ht) (integrable_stj ρ _ ht) fun E => by gcongr, ?_⟩
  --> ⊢ (t / (t + ε)) ^ 2 * stj ρ 0 t ≤ stj ρ ε t
  rw [stj, ← integral_const_mul]
  --> ⊢ ∫ (a : ℝ≥0), (t / (t + ε)) ^ 2 * (t / (t ^ 2 + (↑a + 0) ^ 2)) ∂ρ ≤ stj ρ ε t
  refine integral_mono ((integrable_stj ρ _ ht).const_mul _) (integrable_stj ρ _ ht) fun E => ?_
  --> E : ℝ≥0  ⊢ (t / (t + ε)) ^ 2 * (t / (t ^ 2 + (↑E + 0) ^ 2)) ≤ t / (t ^ 2 + (↑E + ε) ^ 2)
  field_simp
  --> ⊢ t ^ 2 * (t ^ 2 + (↑E + ε) ^ 2) ≤ (t + ε) ^ 2 * (t ^ 2 + (↑E + 0) ^ 2)
  linear_combination t * ε * (sq_nonneg (t - E) + sq_nonneg t + sq_nonneg (E : ℝ)) + sq_nonneg (E * ε)

variable {ρ}

theorem SD.freq (h : SD ε ρ) (hε : 0 < ε) (ht : 0 < t) : stj ρ ε t ≤ 1 / 2 ∧
    (1 - stj ρ ε t * (t + (4 * stj ρ ε t + 96 * stj (cpow ρ 3) ε t))) ^ 2 ≤ 4 * ε * (ε / (t ^ 2 + ε ^ 2)) := by
  replace h := h t ht
  --> h : stj ρ 0 t * (t + (4 * stj (cpow ρ 1) ε t + 96 * stj (cpow ρ 3) ε t)) = 1
  rw [show cpow ρ 1 = ρ by simp [cpow]] at h
  --> h : stj ρ 0 t * (t + (4 * stj ρ ε t + 96 * stj (cpow ρ 3) ε t)) = 1
  have h1 := stj_nonneg ρ ε ht
  --> h1 : 0 ≤ stj ρ ε t
  have h3 := stj_nonneg (cpow ρ 3) ε ht
  --> h3 : 0 ≤ stj (cpow ρ 3) ε t
  have h0 : 0 ≤ t + (4 * stj ρ ε t + 96 * stj (cpow ρ 3) ε t) := by positivity
  have hi := (mul_le_mul_of_nonneg_right (stj_shift ρ hε ht).1 h0).trans_eq h
  --> hi : stj ρ ε t * (t + (4 * stj ρ ε t + 96 * stj (cpow ρ 3) ε t)) ≤ 1
  have lo := mul_le_mul_of_nonneg_right (stj_shift ρ hε ht).2 h0
  --> lo : (t / (t + ε)) ^ 2 * stj ρ 0 t * (t + (4 * stj ρ ε t + 96 * stj (cpow ρ 3) ε t)) ≤ stj ρ ε t * (t + (4 * stj ρ ε t + 96 * stj (cpow ρ 3) ε t))
  rw [mul_assoc, h, mul_one] at lo
  --> lo : (t / (t + ε)) ^ 2 ≤ stj ρ ε t * (t + (4 * stj ρ ε t + 96 * stj (cpow ρ 3) ε t))
  refine ⟨le_of_sq_le_sq (by linarith [mul_nonneg h1 h3, mul_nonneg h1 ht.le]) (by simp), ?_⟩
  --> ⊢ (1 - stj ρ ε t * (t + (4 * stj ρ ε t + 96 * stj (cpow ρ 3) ε t))) ^ 2 ≤ 4 * ε * (ε / (t ^ 2 + ε ^ 2))
  refine (pow_le_pow_left₀ (b := 2 * ε / (t + ε)) (by simpa) ?_ 2).trans ?_
  --> ⊢ 1 - stj ρ ε t * (t + (4 * stj ρ ε t + 96 * stj (cpow ρ 3) ε t)) ≤ 2 * ε / (t + ε)
  · grw [← lo]; field_simp; /-> ⊢ (t + ε) ^ 2 - t ^ 2 ≤ ε * (t + ε) * 2 -/ linarith [sq_nonneg ε]
  --> ⊢ (2 * ε / (t + ε)) ^ 2 ≤ 4 * ε * (ε / (t ^ 2 + ε ^ 2))
  · field_simp; /-> ⊢ 2 ^ 2 * (t ^ 2 + ε ^ 2) ≤ (t + ε) ^ 2 * 4 -/ linarith [mul_pos ht hε]

theorem SD.time (h : SD ε ρ) (hε : 0 < ε) (ht : 0 < t) : ∃ r G : ℝ, 0 ≤ r ∧ r ≤ 1 ∧ 0 ≤ G ∧ G ≤ 1 ∧
    1 - r ^ 3 ≤ ε * t ∧ r * G ≤ 4 * (1 + t)⁻¹ ∧ lap ρ ε t = r ^ 3 * G ∧
    ∀ k, lap (cpow ρ k) ε t = r ^ 3 * G ^ k := by
  have e : exp (-ε * (t / 3)) ^ 3 = exp (-ε * t) := by rw [← exp_nat_mul]; /-> ⊢ rexp (↑3 * (-ε * (t / 3))) = rexp (-ε * t) -/ ring_nf
  have h0 := lap_nonneg ρ 0 t
  --> h0 : 0 ≤ lap ρ 0 t
  have h1 : exp (-ε * (t / 3)) ≤ 1 := by simp; /-> ⊢ 0 ≤ ε * (t / 3) -/ positivity
  have h2 : lap ρ 0 t ≤ 1 := (lap_anti ρ le_rfl ht.le).trans (by simp [lap])
  refine ⟨_, _, (exp_pos _).le, h1, h0, h2, by linarith [add_one_le_exp (-ε * t)], ?_,
    by rw [e, lap_eq], fun k => by rw [e, lap_eq, lap_cpow ρ ht]⟩
  --> ⊢ rexp (-ε * (t / 3)) * lap ρ 0 t ≤ 4 * (1 + t)⁻¹
  have h3 : lap ρ ε (t / 3) ≤ 6 / t * stj ρ ε (3 / t) := by
    rw [stj, ← integral_const_mul]
    --> ⊢ lap ρ ε (t / 3) ≤ ∫ (a : ℝ≥0), 6 / t * (3 / t / ((3 / t) ^ 2 + (↑a + ε) ^ 2)) ∂ρ
    refine integral_mono (integrable_lap ρ hε.le (by positivity))
      ((integrable_stj ρ _ (by positivity)).const_mul _) fun E => ?_
    --> E : ℝ≥0  ⊢ rexp (-(↑E + ε) * (t / 3)) ≤ 6 / t * (3 / t / ((3 / t) ^ 2 + (↑E + ε) ^ 2))
    have : 0 ≤ (E + ε) * (t / 3) := by positivity
    grw [neg_mul, exp_neg, ← quadratic_le_exp_of_nonneg this]
    --> ⊢ (1 + (↑E + ε) * (t / 3) + ((↑E + ε) * (t / 3)) ^ 2 / 2)⁻¹ ≤ 6 / t * (3 / t / ((3 / t) ^ 2 + (↑E + ε) ^ 2))
    field_simp
    --> ⊢ 3 * 2 * (3 ^ 2 + (↑E + ε) ^ 2 * t ^ 2) ≤ (3 * (3 + (↑E + ε) * t) * 2 + (↑E + ε) ^ 2 * t ^ 2) * 6
    linarith
  grw [(h.freq hε (by positivity)).1, lap_eq, ← lap_anti ρ (t := t) (by positivity) (by linarith)] at h3
  --> h3 : rexp (-ε * (t / 3)) * lap ρ 0 t ≤ 6 / t * (1 / 2)
  have h4 := mul_le_one₀ h1 h0 h2
  --> h4 : rexp (-ε * (t / 3)) * lap ρ 0 t ≤ 1
  generalize exp (-ε * (t / 3)) * lap ρ 0 t = H at *
  --> H : ℝ;  h3 : H ≤ 6 / t * (1 / 2);  h4 : H ≤ 1  ⊢ H ≤ 4 * (1 + t)⁻¹
  field_simp at h3 ⊢
  --> h3 : H * t * 2 ≤ 6  ⊢ H * (1 + t) ≤ 4
  linarith

end

theorem cube_diff {a b A : ℝ} (ha : |a| ≤ A) (hb : |b| ≤ A) : |a ^ 2 + a * b + b ^ 2| ≤ 3 * A ^ 2 := by
  have := (abs_nonneg _).trans ha
  --> this : 0 ≤ A
  grw [abs_add_three, abs_pow, abs_pow, abs_mul, ha, hb]
  --> ⊢ A ^ 2 + A * A + A ^ 2 ≤ 3 * A ^ 2
  linarith

theorem time_mono {a b y z η : ℝ} (ha : |a| ≤ 10 ^ 4) (hb : |b| ≤ 10 ^ 4)
    (hy : |4 * a + 96 * a ^ 3 - y| ≤ η) (hz : |4 * b + 96 * b ^ 3 - z| ≤ η) :
    (a - b) * (a - b) ≤ (a - b - (y - z) / 10 ^ 11) * (y - z) + 4 * η ^ 2 := by
  have h1 := le_of_abs_le (cube_diff ha hb)
  --> h1 : a ^ 2 + a * b + b ^ 2 ≤ 3 * (10 ^ 4) ^ 2
  have h2 : 0 ≤ a ^ 2 + a * b + b ^ 2 := by linarith [sq_nonneg a, sq_nonneg b, sq_nonneg (a + b)]
  obtain ⟨m, r, hm, hm', hr, e⟩ : ∃ m r, 4 ≤ m ∧ m ≤ 10 ^ 11 / 2 ∧ |r| ≤ η + η ∧ y - z = m * (a - b) - r :=
    ⟨4 + 96 * (a ^ 2 + a * b + b ^ 2), _, by linarith, by linarith,
      (abs_sub _ _).trans (add_le_add hy hz), by ring⟩
  replace hr := sq_le_sq.2 (hr.trans (le_abs_self _))
  --> hr : r ^ 2 ≤ (η + η) ^ 2
  rw [e]
  --> ⊢ (a - b) * (a - b) ≤ (a - b - (m * (a - b) - r) / 10 ^ 11) * (m * (a - b) - r) + 4 * η ^ 2
  generalize a - b = x
  --> x : ℝ  ⊢ x * x ≤ (x - (m * x - r) / 10 ^ 11) * (m * x - r) + 4 * η ^ 2
  refine le_of_mul_le_mul_left ?_ (by positivity : 0 < m)
  --> ⊢ m * (x * x) ≤ m * ((x - (m * x - r) / 10 ^ 11) * (m * x - r) + 4 * η ^ 2)
  linear_combination m * hr + (m * x - r) ^ 2 / 10 ^ 11 * hm' + (m * x ^ 2 / 2 + r ^ 2) * hm +
    m * sq_nonneg x + 7 / 2 * sq_nonneg r

theorem freq_mono {a b y z δ A : ℝ} (ha : 0 ≤ a) (hy : 0 ≤ y) (hb : 0 ≤ b) (hA : b ≤ A)
    (hz : |b * z - 1| ≤ δ) (hδ : δ ≤ 1 / 2) :
    (a - b - (y - z) / 10 ^ 11) * (y - z) ≤ (1 - a * y) ^ 2 + 10 ^ 11 * (δ * A) ^ 2 := by
  have h0 := (abs_nonneg _).trans hz
  --> h0 : 0 ≤ δ
  have h1 : 1 / 2 ≤ b * z := by linarith [abs_le.1 hz]
  have h2 : 0 < z := pos_of_mul_pos_right (by linarith) hb
  have h3 : (a - z⁻¹) * (y - z) ≤ (1 - a * y) ^ 2 := by
    obtain ⟨p, _, hp⟩ : ∃ p ≥ 0, p ^ 2 = a * z := ⟨_, sqrt_nonneg _, sq_sqrt (by positivity)⟩
    obtain ⟨q, _, hq⟩ : ∃ q ≥ 0, q ^ 2 = y / z := ⟨_, sqrt_nonneg _, sq_sqrt (by positivity)⟩
    have e : a * y = p ^ 2 * q ^ 2 := by rw [hp, hq]; /-> ⊢ a * y = a * z * (y / z) -/ field
    rw [e]
    --> ⊢ (a - z⁻¹) * (y - z) ≤ (1 - p ^ 2 * q ^ 2) ^ 2
    linear_combination e + hp + hq + div_self h2.ne' + sq_nonneg (p - q) +
      p * q * (2 + p * q) * sq_nonneg (1 - p * q)
  have h4 : |b - z⁻¹| ≤ 2 * δ * A := by
    grw [show b - z⁻¹ = (b * z - 1) / z by field, abs_div, abs_of_pos h2, div_le_iff₀ h2, hz, ← hA]
    --> ⊢ δ ≤ 2 * δ * b * z
    linear_combination 2 * δ * h1
  linarith [sq_le_sq.2 (h4.trans (le_abs_self _)), sq_nonneg (y - z + 10 ^ 11 / 2 * (b - z⁻¹))]

theorem energy_pointwise {r G b z δ t : ℝ} (hr : 0 ≤ r) (hr1 : r ≤ 1) (hG : 0 ≤ G) (hG1 : G ≤ 1)
    (hδ : 0 < δ) (ht : 0 < t) (h1 : 1 - r ^ 3 ≤ δ ^ 2 * t) (h2 : r * G ≤ 4 * (1 + t)⁻¹)
    (ha : |r ^ 3 * G| ≤ 10 ^ 4 * (1 + t)⁻¹) (hb : |b| ≤ 10 ^ 4 * (1 + t)⁻¹)
    (hz : |4 * b + 96 * b ^ 3 - z| ≤ δ * (1 + t)⁻¹) :
    |r ^ 3 * G ^ 2 + 12 * (r ^ 3 * G ^ 4) - b * (b / 2 + z / 8)| ≤
      10 ^ 4 / δ * ((r ^ 3 * G - b) * (r ^ 3 * G - b)) + 10 ^ 23 * δ * (1 + t)⁻¹ ^ 2 +
        1184 * δ * (δ⁻¹ / (t ^ 2 + δ⁻¹ ^ 2)) := by
  have hq : 0 ≤ 1 - r ^ 3 := sub_nonneg.2 (pow_le_one₀ hr hr1)
  have h3 : (1 - r ^ 3) * (1 + t)⁻¹ ^ 2 ≤ δ * (1 + t)⁻¹ ^ 2 + 2 * δ * (δ⁻¹ / (t ^ 2 + δ⁻¹ ^ 2)) := by
    rcases le_total (δ * t) 1 with h | h
    --> h : δ * t ≤ 1
    · refine le_add_of_le_of_nonneg ?_ (by positivity)
      --> ⊢ (1 - r ^ 3) * (1 + t)⁻¹ ^ 2 ≤ δ * (1 + t)⁻¹ ^ 2
      gcongr; /-> ⊢ 1 - r ^ 3 ≤ δ -/ linear_combination h1 + δ * h
    --> h : 1 ≤ δ * t
    · refine le_add_of_nonneg_of_le (by positivity) ?_
      --> ⊢ (1 - r ^ 3) * (1 + t)⁻¹ ^ 2 ≤ 2 * δ * (δ⁻¹ / (t ^ 2 + δ⁻¹ ^ 2))
      grw [← pow_nonneg hr 3]
      --> ⊢ (1 - 0) * (1 + t)⁻¹ ^ 2 ≤ 2 * δ * (δ⁻¹ / (t ^ 2 + δ⁻¹ ^ 2))
      field_simp
      --> ⊢ (1 - 0) * (t ^ 2 * δ ^ 2 + 1) ≤ (1 + t) ^ 2 * 2 * δ ^ 2
      linear_combination one_le_pow₀ (n := 2) h + (2 + 4 * t) * sq_nonneg δ
  have hu : 0 < (1 + t)⁻¹ := by positivity
  have hu1 : (1 + t)⁻¹ ≤ 1 := inv_le_one_of_one_le₀ (by linarith)
  generalize (1 + t)⁻¹ = u at *
  --> u : ℝ;  h2 : r * G ≤ 4 * u;  ha : |r ^ 3 * G| ≤ 10 ^ 4 * u;  hb : |b| ≤ 10 ^ 4 * u
  --> hz : |4 * b + 96 * b ^ 3 - z| ≤ δ * u
  --> h3 : (1 - r ^ 3) * u ^ 2 ≤ δ * u ^ 2 + 2 * δ * (δ⁻¹ / (t ^ 2 + δ⁻¹ ^ 2));  hu : 0 < u;  hu1 : u ≤ 1
  --> ⊢ … ≤ … + 10 ^ 23 * δ * u ^ 2 + …
  have h4 : |(1 - r ^ 3) * (r * G) ^ 2 * (r + 12 * r * G ^ 2 * (1 + r ^ 3 + r ^ 6))| ≤
      (1 - r ^ 3) * (4 * u) ^ 2 * (1 + 12 * 1 * 1 ^ 2 * (1 + 1 ^ 3 + 1 ^ 6)) := by
    rw [abs_of_nonneg (by positivity)]; /-> ⊢ (1 - r ^ 3) * (r * G) ^ 2 * (r + 12 * r * G ^ 2 * (1 + r ^ 3 + r ^ 6)) ≤ (1 - r ^ 3) * (4 * u) ^ 2 * (1 + 12 * 1 * 1 ^ 2 * (1 + 1 ^ 3 + 1 ^ 6)) -/ gcongr
  have h5 (a : ℝ) (ha : |a| ≤ 10 ^ 4 * u) : |(a - b) * (a + b) * (1 + 12 * (a ^ 2 + b ^ 2))| ≤
      10 ^ 4 / δ * (a - b) ^ 2 + 9 * 10 ^ 22 * δ * u ^ 2 := by
    have : |1 + 12 * (a ^ 2 + b ^ 2)| ≤ 3 * 10 ^ 9 := by
      grw [abs_of_nonneg (by positivity), ← sq_abs a, ← sq_abs b, ha, hb, hu1]; /-> ⊢ 1 + 12 * ((10 ^ 4 * 1) ^ 2 + (10 ^ 4 * 1) ^ 2) ≤ 3 * 10 ^ 9 -/ norm_num
    grw [abs_mul, this, abs_mul, abs_add_le, ha, hb, ← sq_abs (a - b)]
    --> ⊢ |a - b| * (10 ^ 4 * u + 10 ^ 4 * u) * (3 * 10 ^ 9) ≤ 10 ^ 4 / δ * |a - b| ^ 2 + 9 * 10 ^ 22 * δ * u ^ 2
    field_simp
    --> ⊢ |a - b| * 10 ^ 9 * u * (1 + 1) * 3 * δ ≤ |a - b| ^ 2 + 10 ^ 18 * u ^ 2 * δ ^ 2 * 9
    linarith [sq_nonneg (|a - b| - 3 * 10 ^ 9 * δ * u)]
  have h6 : |b * (4 * b + 96 * b ^ 3 - z) / 8| ≤ 10 ^ 4 * u * (δ * u) / 8 := by
    grw [abs_div, abs_mul, hb, hz]; /-> ⊢ 10 ^ 4 * u * (δ * u) / |8| ≤ 10 ^ 4 * u * (δ * u) / 8 -/ simp
  refine le_trans (le_of_eq ?_) (((abs_add_three _ _ _).trans (add_le_add_three h4 (h5 _ ha) h6)).trans ?_)
  --> ⊢ … = |(1 - r ^ 3) * (r * G) ^ 2 * (r + 12 * r * G ^ 2 * (1 + r ^ 3 + r ^ 6)) + (r ^ 3 * G - b) * (r ^ 3 * G + b) * (1 + 12 * ((r ^ 3 * G) ^ 2 + b ^ 2)) + b * (4 * b + 96 * b ^ 3 - z) / 8|
  · congr 1; /-> ⊢ r ^ 3 * G ^ 2 + 12 * (r ^ 3 * G ^ 4) - b * (b / 2 + z / 8) = (1 - r ^ 3) * (r * G) ^ 2 * (r + 12 * r * G ^ 2 * (1 + r ^ 3 + r ^ 6)) + (r ^ 3 * G - b) * (r ^ 3 * G + b) * (1 + 12 * ((r ^ 3 * G) ^ 2 + b ^ 2)) + b * (4 * b + 96 * b ^ 3 - z) / 8 -/ ring
  --> ⊢ (1 - r ^ 3) * (4 * u) ^ 2 * (1 + 12 * 1 * 1 ^ 2 * (1 + 1 ^ 3 + 1 ^ 6)) + (10 ^ 4 / δ * (r ^ 3 * G - b) ^ 2 + 9 * 10 ^ 22 * δ * u ^ 2) + 10 ^ 4 * u * (δ * u) / 8 ≤ …
  · linarith [mul_pos hδ (pow_pos hu 2)]

/-- An approximate solution, with residuals at most `δ` and energy `e`. -/
structure Trial (G g Z s : ℝ → ℝ) (δ e : ℝ) : Prop where
  pG : Pair G g
  pZ : Pair Z s
  G_le : ∀ t > 0, |G t| ≤ 10 ^ 4 * (1 + t)⁻¹
  g_le : ∀ t > 0, g t ≤ 10 ^ 4 * (1 + t)⁻¹
  g_nonneg : ∀ t > 0, 0 ≤ g t
  time : ∀ t > 0, |4 * G t + 96 * G t ^ 3 - Z t| ≤ δ * (1 + t)⁻¹
  freq : ∀ t > 0, |g t * (t + s t) - 1| ≤ δ
  energy : HasInt (fun t => G t * (G t / 2 + Z t / 8)) e

theorem Trial.stable {G g Z s δ e ε} (T : Trial G g Z s δ e) (hδ : 0 < δ) (hδ1 : δ ≤ 1 / 10 ^ 5)
    (hε : 0 < ε) (hε1 : ε ≤ δ ^ 2) {ρ : Measure ℝ≥0} [IsProbabilityMeasure ρ] (h : SD ε ρ) :
    |SYK.energy ε ρ - e| ≤ 3 * 10 ^ 23 * δ := by
  have p1 : Pair (fun t => lap ρ ε t - G t) fun t => stj ρ ε t - g t :=
    .comb 1 (-1) (pair_lap ρ hε) T.pG fun t _ => ⟨by ring, by ring⟩
  have p2 : Pair (fun t => 4 * lap ρ ε t + 96 * lap (cpow ρ 3) ε t - Z t)
      fun t => t + (4 * stj ρ ε t + 96 * stj (cpow ρ 3) ε t) - (t + s t) :=
    .comb 1 (-1) (.comb 4 96 (pair_lap ρ hε) (pair_lap (cpow ρ 3) hε) fun _ _ => ⟨rfl, rfl⟩) T.pZ
      fun t _ => ⟨by ring, by ring⟩
  obtain ⟨X, hX, -⟩ := p1.parseval p1
  --> X : ℝ;  hX : HasInt (fun t => (lap ρ ε t - G t) * (lap ρ ε t - G t)) X
  obtain ⟨I, hI, hI'⟩ := (Pair.comb 1 (-1 / 10 ^ 11) p1 p2 fun _ _ => ⟨rfl, rfl⟩).parseval p2
  --> I : ℝ
  --> hI : HasInt (fun t => (1 * (lap ρ ε t - G t) + -1 / 10 ^ 11 * (4 * lap ρ ε t + 96 * lap (cpow ρ 3) ε t - Z t)) * (4 * lap ρ ε t + 96 * lap (cpow ρ 3) ε t - Z t)) I
  --> hI' : HasInt (fun t => (1 * (stj ρ ε t - g t) + -1 / 10 ^ 11 * (t + (4 * stj ρ ε t + 96 * stj (cpow ρ 3) ε t) - (t + s t))) * (t + (4 * stj ρ ε t + 96 * stj (cpow ρ 3) ε t) - (t + s t))) (π / 2 * I)
  have hu {t : ℝ} (ht : 0 < t) : (1 + t)⁻¹ ≤ 1 := inv_le_one_of_one_le₀ (by linarith)
  have h0 (t) (ht : 0 < t) : |lap ρ ε t| ≤ 10 ^ 4 * (1 + t)⁻¹ := by
    obtain ⟨r, G, hr, hr1, hG, -, -, h2, e, -⟩ := h.time hε ht
    --> T : Trial G✝ g Z s δ e✝;  p1 : Pair (fun t => lap ρ ε t - G✝ t) fun t => stj ρ ε t - g t
    --> hX : HasInt (fun t => (lap ρ ε t - G✝ t) * (lap ρ ε t - G✝ t)) X
    --> hI : HasInt (fun t => (1 * (lap ρ ε t - G✝ t) + …) * …) I;  r G : ℝ;  hr : 0 ≤ r;  hr1 : r ≤ 1
    --> hG : 0 ≤ G;  h2 : r * G ≤ 4 * (1 + t)⁻¹;  e : lap ρ ε t = r ^ 3 * G
    grw [abs_of_nonneg (lap_nonneg ρ _ _), e, pow_succ, mul_assoc, h2, hr1, ← mul_assoc]
    --> ⊢ 1 ^ 2 * 4 * (1 + t)⁻¹ ≤ 10 ^ 4 * (1 + t)⁻¹
    gcongr; /-> ⊢ 1 ^ 2 * 4 ≤ 10 ^ 4 -/ norm_num
  have h1 := hX.le (hI.add (hasInt_decay.mul (4 * δ ^ 2))) fun t ht => by
    --> t : ℝ;  ht : t > 0
    --> ⊢ (lap ρ ε t - G t) * (lap ρ ε t - G t) ≤ (1 * (lap ρ ε t - G t) + -1 / 10 ^ 11 * (4 * lap ρ ε t + 96 * lap (cpow ρ 3) ε t - Z t)) * (4 * lap ρ ε t + 96 * lap (cpow ρ 3) ε t - Z t) + 4 * δ ^ 2 * (1 + t)⁻¹ ^ 2
    refine (time_mono (y := 4 * lap ρ ε t + 96 * lap (cpow ρ 3) ε t) (by linarith [h0 t ht, hu ht])
      (by linarith [T.G_le t ht, hu ht]) ?_ (T.time t ht)).trans_eq (by ring)
    --> ⊢ |4 * lap ρ ε t + 96 * lap ρ ε t ^ 3 - (4 * lap ρ ε t + 96 * lap (cpow ρ 3) ε t)| ≤ δ * (1 + t)⁻¹
    obtain ⟨r, G, hr, hr1, hG, -, h1, h2, e, e'⟩ := h.time hε ht
    --> T : Trial G✝ g Z s δ e✝;  p1 : Pair (fun t => lap ρ ε t - G✝ t) fun t => stj ρ ε t - g t
    --> hX : HasInt (fun t => (lap ρ ε t - G✝ t) * (lap ρ ε t - G✝ t)) X
    --> hI : HasInt (fun t => (1 * (lap ρ ε t - G✝ t) + …) * …) I;  r G : ℝ;  hr : 0 ≤ r;  hr1 : r ≤ 1
    --> hG : 0 ≤ G;  h1 : 1 - r ^ 3 ≤ ε * t;  h2 : r * G ≤ 4 * (1 + t)⁻¹;  e : lap ρ ε t = r ^ 3 * G
    --> e' : ∀ (k : ℕ), lap (cpow ρ k) ε t = r ^ 3 * G ^ k
    have hq : 0 ≤ 1 - r ^ 3 := sub_nonneg.2 (pow_le_one₀ hr hr1)
    calc _ = |96 * (1 - r ^ 3) * (r * G) ^ 3 * (1 + r ^ 3)| := by rw [abs_sub_comm, e, e']; congr 1; /-> ⊢ 4 * (r ^ 3 * G) + 96 * (r ^ 3 * G ^ 3) - (4 * (r ^ 3 * G) + 96 * (r ^ 3 * G) ^ 3) = … -/ ring
      _ ≤ 96 * (δ ^ 2 * t) * (4 * (1 + t)⁻¹) ^ 3 * (1 + 1 ^ 3) := by
        grw [abs_of_nonneg (by positivity), h1, h2, hr1, hε1]
      _ ≤ _ := by field_simp; /-> ⊢ 96 * δ * t * 4 ^ 3 * (1 + 1) ≤ (1 + t) ^ 2 -/ linarith [sq_nonneg t, mul_le_mul_of_nonneg_left hδ1 ht.le]
  --> h1 : X ≤ I + 4 * δ ^ 2 * 1
  have h2 := hI'.le (((hasInt_lorentz hε).mul (4 * ε)).add (hasInt_decay.mul (10 ^ 19 * δ ^ 2))) fun t ht => by
    --> t : ℝ;  ht : t > 0
    --> ⊢ (1 * (stj ρ ε t - g t) + -1 / 10 ^ 11 * (t + (4 * stj ρ ε t + 96 * stj (cpow ρ 3) ε t) - (t + s t))) * (t + (4 * stj ρ ε t + 96 * stj (cpow ρ 3) ε t) - (t + s t)) ≤ 4 * ε * (ε / (t ^ 2 + ε ^ 2)) + 10 ^ 19 * δ ^ 2 * (1 + t)⁻¹ ^ 2
    have := stj_nonneg ρ ε ht
    --> this : 0 ≤ stj ρ ε t
    have := stj_nonneg (cpow ρ 3) ε ht
    --> this : 0 ≤ stj (cpow ρ 3) ε t
    have := freq_mono (y := t + (4 * stj ρ ε t + 96 * stj (cpow ρ 3) ε t)) (stj_nonneg ρ ε ht)
      (by positivity) (T.g_nonneg t ht) (T.g_le t ht) (T.freq t ht) (by linarith)
    --> this : (stj ρ ε t - g t - (t + (4 * stj ρ ε t + 96 * stj (cpow ρ 3) ε t) - (t + s t)) / 10 ^ 11) * (t + (4 * stj ρ ε t + 96 * stj (cpow ρ 3) ε t) - (t + s t)) ≤ (1 - stj ρ ε t * (t + (4 * stj ρ ε t + 96 * stj (cpow ρ 3) ε t))) ^ 2 + 10 ^ 11 * (δ * (10 ^ 4 * (1 + t)⁻¹)) ^ 2
    linarith [(h.freq hε ht).2]
  --> h2 : π / 2 * I ≤ 4 * ε * (π / 2) + 10 ^ 19 * δ ^ 2 * 1
  have h3 : I ≤ 4 * ε + 10 ^ 19 * δ ^ 2 := le_of_mul_le_mul_left
    (by linear_combination h2 + 10 ^ 19 * δ ^ 2 * one_le_pi_div_two) pi_div_two_pos
  refine ((((hasInt_lap (cpow ρ 2) hε).add ((hasInt_lap (cpow ρ 4) hε).mul 12)).sub T.energy).abs_le
    (((hX.mul (10 ^ 4 / δ)).add (hasInt_decay.mul (10 ^ 23 * δ))).add
      ((hasInt_lorentz (inv_pos.2 hδ)).mul (1184 * δ))) fun t ht => ?_).trans ?_
  --> t : ℝ;  ht : t > 0
  --> ⊢ |lap (cpow ρ 2) ε t + 12 * lap (cpow ρ 4) ε t - G t * (G t / 2 + Z t / 8)| ≤ 10 ^ 4 / δ * ((lap ρ ε t - G t) * (lap ρ ε t - G t)) + 10 ^ 23 * δ * (1 + t)⁻¹ ^ 2 + 1184 * δ * (δ⁻¹ / (t ^ 2 + δ⁻¹ ^ 2))
  · obtain ⟨r, G, hr, hr1, hG, hG1, h1, h2, e, e'⟩ := h.time hε ht
    --> T : Trial G✝ g Z s δ e✝;  p1 : Pair (fun t => lap ρ ε t - G✝ t) fun t => stj ρ ε t - g t
    --> hX : HasInt (fun t => (lap ρ ε t - G✝ t) * (lap ρ ε t - G✝ t)) X
    --> hI : HasInt (fun t => (1 * (lap ρ ε t - G✝ t) + …) * …) I;  r G : ℝ;  hr : 0 ≤ r;  hr1 : r ≤ 1
    --> hG : 0 ≤ G;  hG1 : G ≤ 1;  h1 : 1 - r ^ 3 ≤ ε * t;  h2 : r * G ≤ 4 * (1 + t)⁻¹
    --> e : lap ρ ε t = r ^ 3 * G;  e' : ∀ (k : ℕ), lap (cpow ρ k) ε t = r ^ 3 * G ^ k
    --> ⊢ |… - G✝ t * (G✝ t / 2 + Z t / 8)| ≤ 10 ^ 4 / δ * ((lap ρ ε t - G✝ t) * (lap ρ ε t - G✝ t)) + 10 ^ 23 * δ * (1 + t)⁻¹ ^ 2 + …
    rw [e, e', e']
    --> ⊢ |r ^ 3 * G ^ 2 + 12 * (r ^ 3 * G ^ 4) - G✝ t * (G✝ t / 2 + Z t / 8)| ≤ 10 ^ 4 / δ * ((r ^ 3 * G - G✝ t) * (r ^ 3 * G - G✝ t)) + 10 ^ 23 * δ * (1 + t)⁻¹ ^ 2 + …
    exact energy_pointwise hr hr1 hG hG1 hδ ht (by grw [h1, hε1]) h2 (e ▸ h0 t ht) (T.G_le t ht)
      (T.time t ht)
  --> ⊢ 10 ^ 4 / δ * X + 10 ^ 23 * δ * 1 + 1184 * δ * (π / 2) ≤ 3 * 10 ^ 23 * δ
  · grw [show X ≤ 15 * 10 ^ 18 * δ ^ 2 by linarith, pi_le_four]
    --> ⊢ 10 ^ 4 / δ * (15 * 10 ^ 18 * δ ^ 2) + 10 ^ 23 * δ * 1 + 1184 * δ * (4 / 2) ≤ 3 * 10 ^ 23 * δ
    field_simp
    --> ⊢ 10 ^ 22 * (15 + 10) * 2 + 1184 * 4 ≤ 10 ^ 23 * 2 * 3
    norm_num

end SYK

end
end

section -- SYK.Comb


/-! Sums over the hyperedges at a vertex, as averages over tuples. -/

noncomputable section
namespace SYK
open Finset
open scoped BigOperators

/-- The lists of length `k`. -/
def tup (n : ℕ) : ℕ → Finset (List (Fin n))
  | 0 => {[]}
  | k + 1 => (univ ×ˢ tup n k).image fun p => p.1 :: p.2

variable {n : ℕ} {𝕜 : Type} [RCLike 𝕜]

theorem mem_tup {k : ℕ} {l : List (Fin n)} : l ∈ tup n k ↔ l.length = k := by
  induction k generalizing l with
  --> ⊢ l ∈ tup n 0 ↔ l.length = 0
  | zero => simp [tup]
  --> ih : ∀ {l : List (Fin n)}, l ∈ tup n k ↔ l.length = k  ⊢ l ∈ tup n (k + 1) ↔ l.length = k + 1
  | succ k ih => cases l <;> simp [tup, ih]

theorem sum_tup_succ {M : Type} [AddCommMonoid M] (k : ℕ) (F : List (Fin n) → M) :
    ∑ l ∈ tup n (k + 1), F l = ∑ a, ∑ l ∈ tup n k, F (a :: l) := by
  rw [tup, sum_image, sum_product]
  --> ⊢ Set.InjOn (fun p => p.1 :: p.2) ↑(univ ×ˢ tup n k)
  intro p _ q _ h
  --> p : Fin n × List (Fin n);  a✝¹ : p ∈ ↑(univ ×ˢ tup n k);  q : Fin n × List (Fin n)
  --> a✝ : q ∈ ↑(univ ×ˢ tup n k);  h : (fun p => p.1 :: p.2) p = (fun p => p.1 :: p.2) q  ⊢ p = q
  simpa [Prod.ext_iff] using h

theorem card_tup (k : ℕ) : #(tup n k) = n ^ k := by
  induction k with
  --> ⊢ #(tup n 0) = n ^ 0
  | zero => simp [tup]
  --> ih : #(tup n k) = n ^ k  ⊢ #(tup n (k + 1)) = n ^ (k + 1)
  | succ k ih => rw [card_eq_sum_ones, sum_tup_succ]; /-> ⊢ ∑ a, ∑ l ∈ tup n k, 1 = n ^ (k + 1) -/ simp [ih, pow_succ']

theorem tup_nonempty [NeZero n] (k : ℕ) : (tup n k).Nonempty :=
  ⟨List.replicate k 0, by simp [mem_tup]⟩

theorem expect_tup_zero (F : List (Fin n) → 𝕜) : 𝔼 l ∈ tup n 0, F l = F [] := by simp [tup]

theorem expect_tup_succ (k : ℕ) (F : List (Fin n) → 𝕜) :
    𝔼 l ∈ tup n (k + 1), F l = 𝔼 l ∈ tup n k, 𝔼 a, F (a :: l) := by
  rw [expect_comm]
  --> ⊢ 𝔼 l ∈ tup n (k + 1), F l = 𝔼 j, 𝔼 i ∈ tup n k, F (j :: i)
  simp [expect_eq_sum_div_card, sum_tup_succ, card_tup, ← sum_div, div_div, pow_succ]

theorem nodup_snoc {m : List (Fin n)} (hm : m.Nodup) {a : Fin n} (h : a ∉ m) : (m ++ [a]).Nodup := by
  grind

theorem not_nodup_mid {m : List (Fin n)} {a : Fin n} (h : a ∈ m) (l) : ¬(m ++ a :: l).Nodup := by
  grind

theorem sum_nodup (F : Finset (Fin n) → 𝕜) (k : ℕ) (m : List (Fin n)) (hm : m.Nodup) :
    ∑ l ∈ tup n k, (if (m ++ l).Nodup then F (m ++ l).toFinset else 0) =
      ∑ I, if m.toFinset ⊆ I ∧ #I = m.length + k then k.factorial * F I else 0 := by
  induction k generalizing m with
  | zero =>
    --> ⊢ (∑ l ∈ tup n 0, …) = ∑ I, if m.toFinset ⊆ I ∧ #I = m.length + 0 then ↑(Nat.factorial 0) * F I else 0
    have (I : Finset (Fin n)) : m.toFinset ⊆ I ∧ #I = m.length ↔ m.toFinset = I := by
      rw [← List.toFinset_card_of_nodup hm]
      --> ⊢ m.toFinset ⊆ I ∧ #I = #m.toFinset ↔ m.toFinset = I
      exact ⟨fun h => eq_of_subset_of_card_le h.1 h.2.le, fun h => by simp [h]⟩
    simp [tup, hm, this]
  | succ k ih =>
    --> ih : ∀ (m : List (Fin n)), m.Nodup → (∑ l ∈ tup n k, if (m ++ l).Nodup then F (m ++ l).toFinset else 0) = ∑ I, if m.toFinset ⊆ I ∧ #I = m.length + k then ↑k.factorial * F I else 0
    --> ⊢ (∑ l ∈ tup n (k + 1), …) = ∑ I, if m.toFinset ⊆ I ∧ #I = m.length + (k + 1) then ↑(k + 1).factorial * F I else 0
    have (a : Fin n) : ∑ l ∈ tup n k, (if (m ++ a :: l).Nodup then F (m ++ a :: l).toFinset else 0) =
        ∑ I, if a ∈ I \ m.toFinset then
          (if m.toFinset ⊆ I ∧ #I = m.length + (k + 1) then k.factorial * F I else 0) else 0 := by
      by_cases h : a ∈ m
      --> h : a ∈ m
      · simp [not_nodup_mid h, h]
      --> h : a ∉ m
      have := ih _ (nodup_snoc hm h)
      --> this : (∑ l ∈ tup n k, if (m ++ [a] ++ l).Nodup then F (m ++ [a] ++ l).toFinset else 0) = ∑ I, if (m ++ [a]).toFinset ⊆ I ∧ #I = (m ++ [a]).length + k then ↑k.factorial * F I else 0
      simp only [List.append_assoc, List.singleton_append] at this
      --> this : (∑ x ∈ tup n k, if (m ++ a :: x).Nodup then F (m ++ a :: x).toFinset else 0) = …
      rw [this]
      --> ⊢ (∑ I, if (m ++ [a]).toFinset ⊆ I ∧ #I = (m ++ [a]).length + k then ↑k.factorial * F I else 0) = …
      refine sum_congr rfl fun I _ => ?_
      --> I : Finset (Fin n);  x✝ : I ∈ univ  ⊢ (if … then ↑k.factorial * F I else 0) = …
      rw [← ite_and]
      --> ⊢ … = if a ∈ I \ m.toFinset ∧ … then ↑k.factorial * F I else 0
      refine if_congr ?_ rfl rfl
      --> ⊢ (m ++ [a]).toFinset ⊆ I ∧ #I = (m ++ [a]).length + k ↔ a ∈ I \ m.toFinset ∧ m.toFinset ⊆ I ∧ #I = m.length + (k + 1)
      simp [insert_subset_iff, h, and_assoc, add_assoc, add_comm 1]
    simp only [sum_tup_succ, this]
    --> ⊢ (∑ x, ∑ I, if x ∈ I \ m.toFinset then if … then ↑k.factorial * F I else 0 else 0) = ∑ I, if m.toFinset ⊆ I ∧ #I = m.length + (k + 1) then ↑(k + 1).factorial * F I else 0
    rw [sum_comm]
    --> ⊢ (∑ y, ∑ x, if x ∈ y \ m.toFinset then if m.toFinset ⊆ y ∧ #y = m.length + (k + 1) then ↑k.factorial * F y else 0 else 0) = …
    refine sum_congr rfl fun I _ => ?_
    --> I : Finset (Fin n);  x✝ : I ∈ univ
    --> ⊢ (∑ x, if x ∈ I \ m.toFinset then if … then ↑k.factorial * F I else 0 else 0) = if m.toFinset ⊆ I ∧ #I = m.length + (k + 1) then ↑(k + 1).factorial * F I else 0
    rw [Fintype.sum_ite_mem, sum_const]
    --> ⊢ (#(I \ m.toFinset) • …) = …
    split_ifs with h
    --> h : m.toFinset ⊆ I ∧ #I = m.length + (k + 1)
    --> ⊢ #(I \ m.toFinset) • (↑k.factorial * F I) = ↑(k + 1).factorial * F I
    · rw [card_sdiff_of_subset h.1, h.2, List.toFinset_card_of_nodup hm]
      --> ⊢ (m.length + (k + 1) - m.length) • (↑k.factorial * F I) = ↑(k + 1).factorial * F I
      simp [Nat.factorial_succ, mul_assoc]
    --> h : ¬(m.toFinset ⊆ I ∧ #I = m.length + (k + 1))  ⊢ #(I \ m.toFinset) • 0 = 0
    · simp

theorem expect_dup [NeZero n] (k : ℕ) (m : List (Fin n)) (hm : m.Nodup) :
    𝔼 l ∈ tup n k, (if (m ++ l).Nodup then 0 else 1 : ℝ) ≤ k * (m.length + k) / n := by
  induction k generalizing m with
  --> ⊢ (𝔼 l ∈ tup n 0, if (m ++ l).Nodup then 0 else 1) ≤ ↑0 * (↑m.length + ↑0) / ↑n
  | zero => simp [tup, hm]
  | succ k ih =>
    --> ih : ∀ (m : List (Fin n)), m.Nodup → (𝔼 l ∈ tup n k, if (m ++ l).Nodup then 0 else 1) ≤ ↑k * (↑m.length + ↑k) / ↑n
    --> ⊢ (𝔼 l ∈ tup n (k + 1), if (m ++ l).Nodup then 0 else 1) ≤ ↑(k + 1) * (↑m.length + ↑(k + 1)) / ↑n
    have (a : Fin n) : 𝔼 l ∈ tup n k, (if (m ++ a :: l).Nodup then 0 else 1 : ℝ) ≤
        (if a ∈ m.toFinset then 1 else 0) + k * (m.length + 1 + k) / n := by
      by_cases h : a ∈ m
      --> h : a ∈ m
      · simp [not_nodup_mid h, h, tup_nonempty]; /-> ⊢ 0 ≤ ↑k * (↑m.length + 1 + ↑k) / ↑n -/ positivity
      --> h : a ∉ m
      · simpa [h] using ih _ (nodup_snoc hm h)
    rw [expect_tup_succ, expect_comm]
    --> ⊢ (𝔼 j, 𝔼 i ∈ tup n k, if (m ++ j :: i).Nodup then 0 else 1) ≤ ↑(k + 1) * (↑m.length + ↑(k + 1)) / ↑n
    refine (expect_le_expect fun a _ => this a).trans ?_
    --> ⊢ 𝔼 i, ((if i ∈ m.toFinset then 1 else 0) + ↑k * (↑m.length + 1 + ↑k) / ↑n) ≤ …
    rw [expect_add_distrib, Fintype.expect_const, expect_eq_sum_div_card, Fintype.sum_ite_mem]
    --> ⊢ (∑ i ∈ m.toFinset, 1) / ↑(#univ) + ↑k * (↑m.length + 1 + ↑k) / ↑n ≤ ↑(k + 1) * (↑m.length + ↑(k + 1)) / ↑n
    simp [List.toFinset_card_of_nodup hm, ← add_div]
    --> ⊢ (↑m.length + ↑k * (↑m.length + 1 + ↑k)) / ↑n ≤ (↑k + 1) * (↑m.length + (↑k + 1)) / ↑n
    gcongr ?_ / _
    --> ⊢ ↑m.length + ↑k * (↑m.length + 1 + ↑k) ≤ (↑k + 1) * (↑m.length + (↑k + 1))
    nlinarith [k.cast_nonneg (α := ℝ)]

/-- The strength of a coupling. -/
def cf (I : Finset (Fin n)) : ℝ := if #I = 2 then 1 / √n else if #I = 4 then 12 / √n ^ 3 else 0

theorem cf_nonneg (I : Finset (Fin n)) : 0 ≤ cf I := by unfold cf; /-> ⊢ 0 ≤ if #I = 2 then 1 / √↑n else if #I = 4 then 12 / √↑n ^ 3 else 0 -/ positivity

theorem cf_sq (I : Finset (Fin n)) :
    cf I ^ 2 = if #I = 2 then 1 / (n : ℝ) else if #I = 4 then 144 / (n : ℝ) ^ 3 else 0 := by
  unfold cf
  --> ⊢ (if #I = 2 then 1 / √↑n else if #I = 4 then 12 / √↑n ^ 3 else 0) ^ 2 = …
  split_ifs
  --> h✝ : #I = 2  ⊢ (1 / √↑n) ^ 2 = 1 / ↑n
  · simp
  --> h✝¹ : ¬#I = 2;  h✝ : #I = 4  ⊢ (12 / √↑n ^ 3) ^ 2 = 144 / ↑n ^ 3
  · rw [div_pow, pow_right_comm]; /-> ⊢ 12 ^ 2 / (√↑n ^ 2) ^ 3 = 144 / ↑n ^ 3 -/ norm_num
  --> h✝¹ : ¬#I = 2;  h✝ : ¬#I = 4  ⊢ 0 ^ 2 = 0
  · simp

theorem cf_sq_le [NeZero n] (I : Finset (Fin n)) : cf I ^ 2 ≤ 144 / n := by
  have h : (1 : ℝ) ≤ n := by exact_mod_cast NeZero.pos n
  rw [cf_sq]
  --> ⊢ (if #I = 2 then 1 / ↑n else if #I = 4 then 144 / ↑n ^ 3 else 0) ≤ 144 / ↑n
  split_ifs
  --> h✝ : #I = 2  ⊢ 1 / ↑n ≤ 144 / ↑n
  · gcongr; /-> ⊢ 1 ≤ 144 -/ norm_num
  --> h✝¹ : ¬#I = 2;  h✝ : #I = 4  ⊢ 144 / ↑n ^ 3 ≤ 144 / ↑n
  · gcongr; /-> ⊢ ↑n ≤ ↑n ^ 3 -/ exact le_self_pow₀ h (by norm_num)
  --> h✝¹ : ¬#I = 2;  h✝ : ¬#I = 4  ⊢ 0 ≤ 144 / ↑n
  · positivity

/-- The hyperedges at a vertex. -/
def str (a : Fin n) : Finset (Finset (Fin n)) := {I | a ∈ I ∧ (#I = 2 ∨ #I = 4)}

theorem mem_str {a : Fin n} {I : Finset (Fin n)} : I ∈ str a ↔ a ∈ I ∧ (#I = 2 ∨ #I = 4) := by
  simp [str]

theorem sum_sum_str (F : Finset (Fin n) → 𝕜) :
    ∑ a, ∑ I ∈ str a, F I = ∑ I, if #I = 2 ∨ #I = 4 then #I * F I else 0 := by
  simp only [str, sum_filter, ite_and]
  --> ⊢ (∑ a, ∑ x, if a ∈ x then if #x = 2 ∨ #x = 4 then F x else 0 else 0) = …
  rw [sum_comm]
  --> ⊢ (∑ y, ∑ x, if x ∈ y then if #y = 2 ∨ #y = 4 then F y else 0 else 0) = …
  simp

theorem sum_str (a : Fin n) (F : Finset (Fin n) → 𝕜) :
    ∑ I ∈ str a, ((cf I ^ 2 : ℝ) : 𝕜) * F I =
      𝔼 l ∈ tup n 1, (if (a :: l).Nodup then F (a :: l).toFinset else 0) +
        24 * 𝔼 l ∈ tup n 3, (if (a :: l).Nodup then F (a :: l).toFinset else 0) := by
  have := fun k => sum_nodup F k [a] (by simp)
  --> this : ∀ (k : ℕ), (∑ l ∈ tup n k, if ([a] ++ l).Nodup then F ([a] ++ l).toFinset else 0) = ∑ I, if [a].toFinset ⊆ I ∧ #I = [a].length + k then ↑k.factorial * F I else 0
  simp only [List.singleton_append] at this
  --> this : ∀ (k : ℕ), (∑ x ∈ tup n k, if (a :: x).Nodup then F (a :: x).toFinset else 0) = …
  simp only [expect_eq_sum_div_card, this, card_tup]
  --> ⊢ ∑ I ∈ str a, ↑(cf I ^ 2) * F I = (∑ I, if [a].toFinset ⊆ I ∧ #I = [a].length + 1 then ↑(Nat.factorial 1) * F I else 0) / ↑(n ^ 1) + 24 * ((∑ I, if [a].toFinset ⊆ I ∧ #I = [a].length + 3 then ↑(Nat.factorial 3) * F I else 0) / ↑(n ^ 3))
  simp only [sum_div, mul_sum, ← sum_add_distrib, str, sum_filter, cf_sq]
  --> ⊢ (∑ a_1, if a ∈ a_1 ∧ (#a_1 = 2 ∨ #a_1 = 4) then ↑(if #a_1 = 2 then 1 / ↑n else if #a_1 = 4 then 144 / ↑n ^ 3 else 0) * F a_1 else 0) = ∑ x, ((if [a].toFinset ⊆ x ∧ #x = [a].length + 1 then ↑(Nat.factorial 1) * F x else 0) / ↑(n ^ 1) + 24 * ((if [a].toFinset ⊆ x ∧ #x = [a].length + 3 then ↑(Nat.factorial 3) * F x else 0) / ↑(n ^ 3)))
  refine sum_congr rfl fun I _ => ?_
  --> I : Finset (Fin n);  x✝ : I ∈ univ
  --> ⊢ (if a ∈ I ∧ (#I = 2 ∨ #I = 4) then ↑(if #I = 2 then 1 / ↑n else if #I = 4 then 144 / ↑n ^ 3 else 0) * F I else 0) = (if [a].toFinset ⊆ I ∧ #I = [a].length + 1 then ↑(Nat.factorial 1) * F I else 0) / ↑(n ^ 1) + 24 * ((if [a].toFinset ⊆ I ∧ #I = [a].length + 3 then ↑(Nat.factorial 3) * F I else 0) / ↑(n ^ 3))
  by_cases h : a ∈ I
  swap; /-> h : a ∉ I -/ · simp [h]
  --> h : a ∈ I
  by_cases h2 : #I = 2
  --> h2 : #I = 2
  · simp [h, h2]; /-> ⊢ (↑n)⁻¹ * F I = F I / ↑n -/ ring
  --> h2 : ¬#I = 2
  by_cases h4 : #I = 4
  --> h4 : #I = 4
  · simp [h, h4, Nat.factorial, map_ofNat]; /-> ⊢ 144 / ↑n ^ 3 * F I = 24 * (6 * F I / ↑n ^ 3) -/ ring
  --> h4 : ¬#I = 4
  · simp [h2, h4]

theorem sum_str_le (a : Fin n) {F : Finset (Fin n) → ℝ} {G : List (Fin n) → ℝ} (h0 : ∀ l, 0 ≤ G l)
    (h : ∀ l, Odd l.length → (a :: l).Nodup → F (a :: l).toFinset ≤ G l) :
    ∑ I ∈ str a, cf I ^ 2 * F I ≤ 𝔼 l ∈ tup n 1, G l + 24 * 𝔼 l ∈ tup n 3, G l := by
  refine (sum_str a F).trans_le ?_
  --> ⊢ ((𝔼 l ∈ tup n 1, if (a :: l).Nodup then F (a :: l).toFinset else 0) + 24 * 𝔼 l ∈ tup n 3, if (a :: l).Nodup then F (a :: l).toFinset else 0) ≤ …
  gcongr with l hl l hl <;> split_ifs with hn <;>
    first | exact h0 l | exact h l (by rw [mem_tup.1 hl]; decide) hn

variable [NeZero n]

theorem sum_str_cf {a : Fin n} {s : Finset (Finset (Fin n))} (hs : s ⊆ str a) :
    ∑ I ∈ s, cf I ^ 2 ≤ 25 := by
  have := sum_str_le a (F := fun _ => 1) (G := fun _ => 1) (by simp) (by simp)
  --> this : ∑ I ∈ str a, cf I ^ 2 * 1 ≤ 𝔼 l ∈ tup n 1, 1 + 24 * 𝔼 l ∈ tup n 3, 1
  norm_num [tup_nonempty] at this
  --> this : ∑ x ∈ str a, cf x ^ 2 ≤ 25
  exact (sum_le_sum_of_subset_of_nonneg hs fun _ _ _ => sq_nonneg _).trans this

omit [NeZero n] in
theorem sum_le_sum_str {F : Finset (Fin n) → ℝ} (h : ∀ I, 0 ≤ F I) :
    ∑ I, cf I ^ 2 * F I ≤ ∑ a, ∑ I ∈ str a, cf I ^ 2 * F I := by
  rw [sum_sum_str]
  --> ⊢ ∑ I, cf I ^ 2 * F I ≤ ∑ I, if #I = 2 ∨ #I = 4 then ↑(#I) * (cf I ^ 2 * F I) else 0
  refine sum_le_sum fun I _ => ?_
  --> I : Finset (Fin n);  x✝ : I ∈ univ
  --> ⊢ cf I ^ 2 * F I ≤ if #I = 2 ∨ #I = 4 then ↑(#I) * (cf I ^ 2 * F I) else 0
  split_ifs with hI
  --> hI : #I = 2 ∨ #I = 4  ⊢ cf I ^ 2 * F I ≤ ↑(#I) * (cf I ^ 2 * F I)
  · exact le_mul_of_one_le_left (mul_nonneg (sq_nonneg _) (h I)) (by norm_cast; /-> ⊢ 1 ≤ #I -/ omega)
  --> hI : ¬(#I = 2 ∨ #I = 4)  ⊢ cf I ^ 2 * F I ≤ 0
  · simp_all [cf]

theorem sum_cf (s : Finset (Finset (Fin n))) : ∑ I ∈ s, cf I ^ 2 ≤ 25 * n := by
  have := sum_le_sum_str (n := n) (F := fun _ => 1) (by simp)
  --> this : ∑ I, cf I ^ 2 * 1 ≤ ∑ a, ∑ I ∈ str a, cf I ^ 2 * 1
  simp only [mul_one] at this
  --> this : ∑ x, cf x ^ 2 ≤ ∑ x, ∑ x ∈ str x, cf x ^ 2
  refine (sum_le_univ_sum_of_nonneg fun _ => sq_nonneg _).trans (this.trans ?_)
  --> ⊢ ∑ x, ∑ x ∈ str x, cf x ^ 2 ≤ 25 * ↑n
  exact (sum_le_sum fun a _ => sum_str_cf subset_rfl).trans (by simp [mul_comm])

theorem sum_str_approx (a : Fin n) {F : Finset (Fin n) → ℂ} {G : List (Fin n) → ℂ} {B : ℝ}
    (hB : ∀ l, ‖G l‖ ≤ B) (h : ∀ l, Odd l.length → (a :: l).Nodup → F (a :: l).toFinset = G l) :
    ‖∑ I ∈ str a, ((cf I ^ 2 : ℝ) : ℂ) * F I - (𝔼 l ∈ tup n 1, G l + 24 * 𝔼 l ∈ tup n 3, G l)‖ ≤
      290 * B / n := by
  have h0 : 0 ≤ B := (norm_nonneg _).trans (hB [])
  have key (k : ℕ) (hk : Odd k) : ‖𝔼 l ∈ tup n k, (if (a :: l).Nodup then F (a :: l).toFinset else 0) -
      𝔼 l ∈ tup n k, G l‖ ≤ B * (k * ([a].length + k) / n) := by
    grw [← expect_dup k [a] (by simp), mul_expect, ← expect_sub_distrib,
      RCLike.norm_expect_le (K := ℂ)]
    --> ⊢ 𝔼 i ∈ tup n k, ‖(if (a :: i).Nodup then F (a :: i).toFinset else 0) - G i‖ ≤ 𝔼 i ∈ tup n k, B * if ([a] ++ i).Nodup then 0 else 1
    refine expect_le_expect fun l hl => ?_
    --> l : List (Fin n);  hl : l ∈ tup n k
    --> ⊢ ‖(if (a :: l).Nodup then F (a :: l).toFinset else 0) - G l‖ ≤ B * if ([a] ++ l).Nodup then 0 else 1
    rw [List.singleton_append]
    --> ⊢ ‖(if (a :: l).Nodup then F (a :: l).toFinset else 0) - G l‖ ≤ B * if (a :: l).Nodup then 0 else 1
    split_ifs with hn
    --> hn : (a :: l).Nodup  ⊢ ‖F (a :: l).toFinset - G l‖ ≤ B * 0
    · rw [h l (mem_tup.1 hl ▸ hk) hn]; /-> ⊢ ‖G l - G l‖ ≤ B * 0 -/ simp
    --> hn : ¬(a :: l).Nodup  ⊢ ‖0 - G l‖ ≤ B * 1
    · simpa using hB l
  erw [sum_str a F]
  --> ⊢ ‖((𝔼 l ∈ tup n 1, if (a :: l).Nodup then F (a :: l).toFinset else 0) + 24 * 𝔼 l ∈ tup n 3, if (a :: l).Nodup then F (a :: l).toFinset else 0) - …‖ ≤ 290 * B / ↑n
  rw [add_sub_add_comm, ← mul_sub]
  --> ⊢ ‖… - 𝔼 l ∈ tup n 1, G l + 24 * ((𝔼 l ∈ tup n 3, …) - 𝔼 l ∈ tup n 3, G l)‖ ≤ 290 * B / ↑n
  grw [norm_add_le, norm_mul, key 1 (by decide), key 3 (by decide)]
  --> ⊢ B * (↑1 * (↑[a].length + ↑1) / ↑n) + ‖24‖ * (B * (↑3 * (↑[a].length + ↑3) / ↑n)) ≤ 290 * B / ↑n
  apply le_of_eq
  --> ⊢ B * (↑1 * (↑[a].length + ↑1) / ↑n) + ‖24‖ * (B * (↑3 * (↑[a].length + ↑3) / ↑n)) = 290 * B / ↑n
  simp
  --> ⊢ B * ((1 + 1) / ↑n) + 24 * (B * (3 * (1 + 3) / ↑n)) = 290 * B / ↑n
  ring

end SYK

end
end

section -- SYK.Maj



/-! Majorana operators and their monomials. -/

noncomputable section
namespace SYK
open scoped ComplexInnerProductSpace ComplexConjugate BigOperators
open Finset

structure Maj (V : Type) [NormedAddCommGroup V] [InnerProductSpace ℂ V] (n : ℕ) where
  γ : Fin n → Module.End ℂ V
  sym : ∀ a, (γ a).IsSymmetric
  γ_γ : ∀ a v, γ a (γ a v) = v
  anti : ∀ a b, a ≠ b → ∀ v, γ a (γ b v) = -γ b (γ a v)

attribute [simp] Maj.γ_γ

def phase (k : ℕ) : ℂ := if Even (k.choose 2) then 1 else Complex.I

@[simp] theorem norm_phase (k : ℕ) : ‖phase k‖ = 1 := by unfold phase; /-> ⊢ ‖if Even (k.choose 2) then 1 else Complex.I‖ = 1 -/ split_ifs <;> simp

namespace Maj
variable {V : Type} [NormedAddCommGroup V] [InnerProductSpace ℂ V] {n : ℕ} (M : Maj V n)

@[simp] theorem norm_γ (a : Fin n) (v : V) : ‖M.γ a v‖ = ‖v‖ := norm_of_invol (M.sym a) (M.γ_γ a) v

def word (l : List (Fin n)) : Module.End ℂ V := (l.map M.γ).prod

@[simp] theorem word_nil (v : V) : M.word [] v = v := rfl
@[simp] theorem word_cons (a l) (v : V) : M.word (a :: l) v = M.γ a (M.word l v) := rfl
@[simp] theorem word_append (l m) (v : V) : M.word (l ++ m) v = M.word l (M.word m v) := by
  simp [word]

@[simp] theorem norm_word (l) (v : V) : ‖M.word l v‖ = ‖v‖ := by induction l <;> simp [*]

theorem word_adj (l) (v w : V) : ⟪M.word l v, w⟫ = ⟪v, M.word l.reverse w⟫ := by
  induction l generalizing w with
  --> ⊢ ⟪(M.word []) v, w⟫ = ⟪v, (M.word [].reverse) w⟫
  | nil => simp
  --> a : Fin n;  ih : ∀ (w : V), ⟪(M.word l) v, w⟫ = ⟪v, (M.word l.reverse) w⟫
  --> ⊢ ⟪(M.word (a :: l)) v, w⟫ = ⟪v, (M.word (a :: l).reverse) w⟫
  | cons a l ih => simp [M.sym a _ w, ih]

theorem γ_word {a l} (h : a ∉ l) (v : V) :
    M.γ a (M.word l v) = (-1 : ℂ) ^ l.length • M.word l (M.γ a v) := by
  induction l with
  --> h : a ∉ []  ⊢ (M.γ a) ((M.word []) v) = (-1) ^ [].length • (M.word []) ((M.γ a) v)
  | nil => simp
  | cons b l ih =>
    --> b : Fin n;  ih : a ∉ l → (M.γ a) ((M.word l) v) = (-1) ^ l.length • (M.word l) ((M.γ a) v)
    --> h : a ∉ b :: l
    --> ⊢ (M.γ a) ((M.word (b :: l)) v) = (-1) ^ (b :: l).length • (M.word (b :: l)) ((M.γ a) v)
    rw [List.mem_cons, not_or] at h
    --> h : ¬a = b ∧ a ∉ l
    simp [M.anti a b h.1, ih h.2, pow_succ]

theorem γ_word_odd {a l} (h : a ∉ l) (ho : Odd l.length) (v : V) :
    M.γ a (M.word l v) = -M.word l (M.γ a v) := by
  simp [M.γ_word h, ho.neg_one_pow]

theorem word_reverse {l : List (Fin n)} (h : l.Nodup) (v : V) :
    M.word l.reverse v = (-1 : ℂ) ^ l.length.choose 2 • M.word l v := by
  induction l generalizing v with
  --> h : [].Nodup  ⊢ (M.word [].reverse) v = (-1) ^ [].length.choose 2 • (M.word []) v
  | nil => simp
  | cons a l ih =>
    --> a : Fin n;  ih : l.Nodup → ∀ (v : V), (M.word l.reverse) v = (-1) ^ l.length.choose 2 • (M.word l) v
    --> h : (a :: l).Nodup
    --> ⊢ (M.word (a :: l).reverse) v = (-1) ^ (a :: l).length.choose 2 • (M.word (a :: l)) v
    rw [List.nodup_cons] at h
    --> h : a ∉ l ∧ l.Nodup
    simp only [List.reverse_cons, word_append, ih h.2, word_cons, word_nil, M.γ_word h.1, smul_smul,
      List.length_cons, Nat.choose_succ_succ, Nat.choose_one_right]
    --> ⊢ (-1) ^ l.length.choose 2 • (M.word l) ((M.γ a) v) = ((-1) ^ (l.length + l.length.choose (Nat.succ 1)) * (-1) ^ l.length) • (M.word l) ((M.γ a) v)
    rw [pow_add, mul_right_comm, ← mul_pow]
    --> ⊢ … = ((-1 * -1) ^ l.length * (-1) ^ l.length.choose (Nat.succ 1)) • (M.word l) ((M.γ a) v)
    simp

theorem word_perm {l m : List (Fin n)} (h : l.Perm m) :
    ∃ z : ℂ, ‖z‖ = 1 ∧ ∀ v, M.word l v = z • M.word m v := by
  induction h with
  --> ⊢ ∃ z, ‖z‖ = 1 ∧ ∀ (v : V), (M.word []) v = z • (M.word []) v
  | nil => exact ⟨1, by simp⟩
  --> a : Fin n;  a✝ : l₁✝.Perm l₂✝;  ih : ∃ z, ‖z‖ = 1 ∧ ∀ (v : V), (M.word l₁✝) v = z • (M.word l₂✝) v
  --> ⊢ ∃ z, ‖z‖ = 1 ∧ ∀ (v : V), (M.word (a :: l₁✝)) v = z • (M.word (a :: l₂✝)) v
  | cons a _ ih => obtain ⟨z, hz, h⟩ := ih; /-> z : ℂ;  hz : ‖z‖ = 1;  h : ∀ (v : V), (M.word l₁✝) v = z • (M.word l₂✝) v -/ exact ⟨z, hz, by simp [h]⟩
  | swap a b l =>
    --> a b : Fin n  ⊢ ∃ z, ‖z‖ = 1 ∧ ∀ (v : V), (M.word (b :: a :: l)) v = z • (M.word (a :: b :: l)) v
    by_cases h : a = b
    --> h : a = b
    · exact ⟨1, by simp [h]⟩
    --> h : ¬a = b
    · exact ⟨-1, by simp [M.anti a b h]⟩
  | trans _ _ ih ih' =>
    --> a✝¹ : l₁✝.Perm l₂✝;  a✝ : l₂✝.Perm l₃✝
    --> ih : ∃ z, ‖z‖ = 1 ∧ ∀ (v : V), (M.word l₁✝) v = z • (M.word l₂✝) v
    --> ih' : ∃ z, ‖z‖ = 1 ∧ ∀ (v : V), (M.word l₂✝) v = z • (M.word l₃✝) v
    --> ⊢ ∃ z, ‖z‖ = 1 ∧ ∀ (v : V), (M.word l₁✝) v = z • (M.word l₃✝) v
    obtain ⟨z, hz, h⟩ := ih
    --> z : ℂ;  hz : ‖z‖ = 1;  h : ∀ (v : V), (M.word l₁✝) v = z • (M.word l₂✝) v
    obtain ⟨z', hz', h'⟩ := ih'
    --> z' : ℂ;  hz' : ‖z'‖ = 1;  h' : ∀ (v : V), (M.word l₂✝) v = z' • (M.word l₃✝) v
    exact ⟨z * z', by simp [*, smul_smul]⟩

/-- The Hermitian monomial of a set. -/
def Γ (I : Finset (Fin n)) : Module.End ℂ V := phase #I • M.word I.sort

@[simp] theorem norm_Γ (I) (v : V) : ‖M.Γ I v‖ = ‖v‖ := by simp [Γ, norm_smul]

theorem Γ_sym (I) : (M.Γ I).IsSymmetric := fun v w => by
  --> ⊢ ⟪(M.Γ I) v, w⟫ = ⟪v, (M.Γ I) w⟫
  simp only [Γ, LinearMap.smul_apply, inner_smul_left, inner_smul_right, word_adj,
    M.word_reverse (sort_nodup _ _), length_sort, phase, neg_one_pow_eq_ite]
  --> ⊢ (starRingEnd ℂ) (if Even ((#I).choose 2) then 1 else Complex.I) * ((if Even ((#I).choose 2) then 1 else -1) * ⟪v, (M.word (I.sort fun a b => a ≤ b)) w⟫) = (if Even ((#I).choose 2) then 1 else Complex.I) * ⟪v, (M.word (I.sort fun a b => a ≤ b)) w⟫
  split_ifs <;> simp

theorem Γ_eq {l : List (Fin n)} (h : l.Nodup) :
    ∃ z : ℂ, ‖z‖ = 1 ∧ ∀ v, M.Γ l.toFinset v = z • M.word l v := by
  obtain ⟨z, hz, h⟩ := M.word_perm ((sort_perm_toList _ (· ≤ ·)).trans (List.toFinset_toList h))
  --> z : ℂ;  hz : ‖z‖ = 1
  --> h : ∀ (v : V), (M.word (l.toFinset.sort fun x1 x2 => x1 ≤ x2)) v = z • (M.word l) v
  exact ⟨phase #l.toFinset * z, by simp [hz], by simp [Γ, h, smul_smul]⟩

theorem γ_Γ_of_notMem {a I} (h : a ∉ I) (he : Even #I) (v : V) :
    M.γ a (M.Γ I v) = M.Γ I (M.γ a v) := by
  simp [Γ, M.γ_word (a := a) (l := I.sort) (by simpa), he.neg_one_pow]

theorem γ_Γ_of_mem {a I} (h : I ∈ str a) (v : V) : M.γ a (M.Γ I v) = -M.Γ I (M.γ a v) := by
  rw [mem_str] at h
  --> h : a ∈ I ∧ (#I = 2 ∨ #I = 4)
  obtain ⟨z, -, hz⟩ := M.Γ_eq (l := a :: (I.erase a).toList) (by simp [nodup_toList])
  --> z : ℂ
  --> hz : ∀ (v : V), (M.Γ (a :: (I.erase a).toList).toFinset) v = z • (M.word (a :: (I.erase a).toList)) v
  simp only [List.toFinset_cons, toList_toFinset, insert_erase h.1] at hz
  --> hz : ∀ (v : V), (M.Γ I) v = z • (M.word (a :: (I.erase a).toList)) v
  rw [hz, hz, word_cons, word_cons, M.γ_word_odd (by simp) _ (M.γ a v)]
  --> ⊢ (M.γ a) (z • (M.γ a) ((M.word (I.erase a).toList) v)) = -(z • -(M.word (I.erase a).toList) ((M.γ a) ((M.γ a) v)))
  · simp
  --> ⊢ Odd (I.erase a).toList.length
  · rw [length_toList, card_erase_of_mem h.1]; /-> ⊢ Odd (#I - 1) -/ grind

theorem comm_Γ {B : Module.End ℂ V} (h : ∀ a v, B (M.γ a v) = M.γ a (B v)) (I) (v : V) :
    B (M.Γ I v) = M.Γ I (B v) := by
  have this (l) : B (M.word l v) = M.word l (B v) := by induction l <;> simp [*]
  simp [Γ, this]

theorem sum_re_sq_le {v w : V} (hv : ‖v‖ = 1) (hw : ‖w‖ = 1) : ∑ a, (⟪v, M.γ a w⟫).re ^ 2 ≤ 1 := by
  have ho (a b) : (⟪M.γ a w, M.γ b w⟫).re = if a = b then 1 else 0 := by
    split_ifs with h
    --> h : a = b  ⊢ ⟪(M.γ a) w, (M.γ b) w⟫.re = 1
    · simp [h, hw]
    --> h : ¬a = b  ⊢ ⟪(M.γ a) w, (M.γ b) w⟫.re = 0
    have := re_inner_comm (M.γ a w) (M.γ b w)
    --> this : ⟪(M.γ a) w, (M.γ b) w⟫.re = ⟪(M.γ b) w, (M.γ a) w⟫.re
    rw [M.sym b, M.anti b a (Ne.symm h), inner_neg_right, ← M.sym a, Complex.neg_re] at this
    --> this : ⟪(M.γ a) w, (M.γ b) w⟫.re = -⟪(M.γ a) w, (M.γ b) w⟫.re
    linarith
  have := (sq_nonneg _).trans_eq (norm_add_sq' v (-∑ a, ((⟪v, M.γ a w⟫).re : ℂ) • M.γ a w))
  --> this : 0 ≤ ‖v‖ ^ 2 + 2 * ⟪v, -∑ a, ↑⟪v, (M.γ a) w⟫.re • (M.γ a) w⟫.re + ‖-∑ a, ↑⟪v, (M.γ a) w⟫.re • (M.γ a) w‖ ^ 2
  rw [hv, norm_neg, ← re_inner_self] at this
  --> this : 0 ≤ 1 ^ 2 + … + ⟪∑ a, ↑⟪v, (M.γ a) w⟫.re • (M.γ a) w, ∑ a, ↑⟪v, (M.γ a) w⟫.re • (M.γ a) w⟫.re
  simp only [inner_neg_right, sum_inner, inner_sum, inner_smul_left, inner_smul_right,
    Complex.conj_ofReal, Complex.neg_re, Complex.re_sum, Complex.re_ofReal_mul, ho] at this
  --> this : 0 ≤ 1 ^ 2 + 2 * -∑ x, ⟪v, (M.γ x) w⟫.re * ⟪v, (M.γ x) w⟫.re + ∑ x, ⟪v, (M.γ x) w⟫.re * ∑ x_1, ⟪v, (M.γ x_1) w⟫.re * if x_1 = x then 1 else 0
  simp [← sq] at this
  --> this : 0 ≤ 1 + -(2 * ∑ x, ⟪v, (M.γ x) w⟫.re ^ 2) + ∑ x, ⟪v, (M.γ x) w⟫.re ^ 2
  linarith

/-- The commutation index is bounded. -/
theorem index_le {v : V} (hv : ‖v‖ = 1) : ∑ I, cf I ^ 2 * ‖⟪v, M.Γ I v⟫‖ ^ 2 ≤ 50 := by
  rcases eq_zero_or_neZero n with rfl | _
  --> M : Maj V 0
  · simp [cf]
  --> h✝ : NeZero n
  have key (l) : ∑ a, ‖⟪v, M.γ a (M.word l v)⟫‖ ^ 2 ≤ 2 := by
    have h1 := M.sum_re_sq_le (w := M.word l v) hv (by simpa)
    --> h1 : ∑ a, ⟪v, (M.γ a) ((M.word l) v)⟫.re ^ 2 ≤ 1
    have h2 := M.sum_re_sq_le (w := Complex.I • M.word l v) hv (by simpa [norm_smul])
    --> h2 : ∑ a, ⟪v, (M.γ a) (Complex.I • (M.word l) v)⟫.re ^ 2 ≤ 1
    simp at h2
    --> h2 : ∑ x, ⟪v, (M.γ x) ((M.word l) v)⟫.im ^ 2 ≤ 1
    simp only [Complex.sq_norm, Complex.normSq_apply, ← sq, sum_add_distrib]
    --> ⊢ ∑ x, ⟪v, (M.γ x) ((M.word l) v)⟫.re ^ 2 + ∑ x, ⟪v, (M.γ x) ((M.word l) v)⟫.im ^ 2 ≤ 2
    linarith
  refine (sum_le_sum_str fun _ => sq_nonneg _).trans <| (sum_le_sum fun a _ =>
    sum_str_le a (G := fun l => ‖⟪v, M.γ a (M.word l v)⟫‖ ^ 2) (fun _ => sq_nonneg _)
      fun l _ hl => ?_).trans ?_
  --> a : Fin n;  x✝¹ : a ∈ univ;  l : List (Fin n);  x✝ : Odd l.length;  hl : (a :: l).Nodup
  --> ⊢ ‖⟪v, (M.Γ (a :: l).toFinset) v⟫‖ ^ 2 ≤ ‖⟪v, (M.γ a) ((M.word l) v)⟫‖ ^ 2
  · obtain ⟨z, hz, h⟩ := M.Γ_eq hl
    --> z : ℂ;  hz : ‖z‖ = 1;  h : ∀ (v : V), (M.Γ (a :: l).toFinset) v = z • (M.word (a :: l)) v
    rw [h]
    --> ⊢ ‖⟪v, z • (M.word (a :: l)) v⟫‖ ^ 2 ≤ ‖⟪v, (M.γ a) ((M.word l) v)⟫‖ ^ 2
    simp [hz]
  --> ⊢ ∑ i, (𝔼 l ∈ tup n 1, ‖⟪v, (M.γ i) ((M.word l) v)⟫‖ ^ 2 + 24 * 𝔼 l ∈ tup n 3, ‖⟪v, (M.γ i) ((M.word l) v)⟫‖ ^ 2) ≤ 50
  rw [sum_add_distrib, ← mul_sum, ← expect_sum_comm, ← expect_sum_comm]
  --> ⊢ 𝔼 i ∈ tup n 1, ∑ j, ‖⟪v, (M.γ j) ((M.word i) v)⟫‖ ^ 2 + 24 * 𝔼 i ∈ tup n 3, ∑ j, ‖⟪v, (M.γ j) ((M.word i) v)⟫‖ ^ 2 ≤ 50
  have this (k) := expect_le (tup_nonempty k) fun l _ => key l
  --> this : ∀ (k : ℕ), 𝔼 i ∈ tup n k, ∑ a, ‖⟪v, (M.γ a) ((M.word i) v)⟫‖ ^ 2 ≤ 2
  linarith [this 1, this 3]

end Maj
end SYK

end
end

section -- SYK.Cube


/-! A transport-information inequality on the discrete cube. -/

noncomputable section
namespace SYK
open Finset
open scoped BigOperators

variable {ι : Type} [DecidableEq ι]

def flp (i : ι) (J : ι → Bool) : ι → Bool := fun j => if j = i then !J j else J j

@[simp] theorem flp_flp (i : ι) (J) : flp i (flp i J) = J := by
  ext; simp only [flp]; /-> ⊢ (if x✝ = i then !if x✝ = i then !J x✝ else J x✝ else if x✝ = i then !J x✝ else J x✝) = J x✝ -/ split_ifs <;> simp
theorem flp_comm (i j : ι) (J) : flp i (flp j J) = flp j (flp i J) := by ext; /-> ⊢ flp i (flp j J) x✝ = flp j (flp i J) x✝ -/ grind [flp]

variable [Fintype ι]

theorem sum_flp {M : Type} [AddCommMonoid M] (i : ι) (f : (ι → Bool) → M) : ∑ J, f (flp i J) = ∑ J, f J :=
  (Function.Involutive.bijective (flp_flp i)).sum_comp f

/-- The Dirichlet form. -/
def dir (f : (ι → Bool) → ℝ) : ℝ := ∑ i, ∑ J, (f J - f (flp i J)) ^ 2

theorem dir_nonneg (f : (ι → Bool) → ℝ) : 0 ≤ dir f := by unfold dir; /-> ⊢ 0 ≤ ∑ i, ∑ J, (f J - f (flp i J)) ^ 2 -/ positivity

theorem const_of_dir {f : (ι → Bool) → ℝ} (h : dir f = 0) : ∃ c, ∀ J, f J = c := by
  have h1 (i J) : f J = f (flp i J) := by
    have := (sum_eq_zero_iff_of_nonneg fun _ _ => by positivity).1 h i (by simp)
    --> this : ∑ J, (f J - f (flp i J)) ^ 2 = 0
    simpa [sub_eq_zero] using (sum_eq_zero_iff_of_nonneg fun _ _ => by positivity).1 this J (by simp)
  have h2 (s : Finset ι) : f (· ∈ s) = f fun _ => false := by
    induction s using Finset.induction_on with
    --> ⊢ (f fun x => decide (x ∈ ∅)) = f fun x => false
    | empty => simp
    --> i : ι;  hi : i ∉ s;  ih : (f fun x => decide (x ∈ s)) = f fun x => false
    --> ⊢ (f fun x => decide (x ∈ insert i s)) = f fun x => false
    | insert i s hi ih => rw [h1 i, ← ih]; congr; ext; /-> ⊢ flp i (fun x => decide (x ∈ insert i s)) x✝ = decide (x✝ ∈ s) -/ grind [flp]
  --> h2 : ∀ (s : Finset ι), (f fun x => decide (x ∈ s)) = f fun x => false
  exact ⟨f fun _ => false, fun J => by simpa using h2 {i | J i}⟩

omit [DecidableEq ι] in
theorem hellinger_sum {a b : ι → ℝ} (ha : ∀ i, 0 ≤ a i) (hb : ∀ i, 0 ≤ b i) :
    (√(∑ i, a i) - √(∑ i, b i)) ^ 2 ≤ ∑ i, (√(a i) - √(b i)) ^ 2 := by
  simp only [sub_sq, Real.sq_sqrt, ha, hb, sum_nonneg, implies_true, sum_add_distrib, sum_sub_distrib,
    mul_assoc, ← mul_sum]
  --> ⊢ ∑ i, a i - 2 * (√(∑ i, a i) * √(∑ i, b i)) + ∑ i, b i ≤ ∑ i, a i - 2 * ∑ i, √(a i) * √(b i) + ∑ i, b i
  linarith [Real.sum_sqrt_mul_sqrt_le univ ha hb]

theorem hellinger_two (a b c d : ℝ) :
    (√(a ^ 2 + b ^ 2) - √(c ^ 2 + d ^ 2)) ^ 2 ≤ (a - c) ^ 2 + (b - d) ^ 2 := by
  rw [sub_sq, Real.sq_sqrt (by positivity), Real.sq_sqrt (by positivity), mul_assoc,
    ← Real.sqrt_mul (by positivity)]
  --> ⊢ a ^ 2 + b ^ 2 - 2 * √((a ^ 2 + b ^ 2) * (c ^ 2 + d ^ 2)) + (c ^ 2 + d ^ 2) ≤ (a - c) ^ 2 + (b - d) ^ 2
  have : a * c + b * d ≤ √((a ^ 2 + b ^ 2) * (c ^ 2 + d ^ 2)) :=
    Real.le_sqrt_of_sq_le (by linarith [sq_nonneg (a * d - b * c)])
  linarith

/-- One step of the lazy walk, acting on the square root of a density. -/
def walk (f : (ι → Bool) → ℝ) (J : ι → Bool) : ℝ :=
  √(∑ i, (f J ^ 2 + f (flp i J) ^ 2)) / √(2 * Fintype.card ι)

variable [Nonempty ι]

theorem dir_walk (f : (ι → Bool) → ℝ) : Fintype.card ι * dir (walk f) ≤ (Fintype.card ι - 1) * dir f := by
  rw [dir, dir, mul_sum, mul_sum]
  --> ⊢ ∑ i, ↑(Fintype.card ι) * ∑ J, (walk f J - walk f (flp i J)) ^ 2 ≤ ∑ i, (↑(Fintype.card ι) - 1) * ∑ J, (f J - f (flp i J)) ^ 2
  refine sum_le_sum fun i _ => ?_
  --> i : ι;  x✝ : i ∈ univ
  --> ⊢ ↑(Fintype.card ι) * ∑ J, (walk f J - walk f (flp i J)) ^ 2 ≤ (↑(Fintype.card ι) - 1) * ∑ J, (f J - f (flp i J)) ^ 2
  have key (J) : 2 * Fintype.card ι * (walk f J - walk f (flp i J)) ^ 2 ≤
      ∑ j ∈ univ.erase i, ((f J - f (flp i J)) ^ 2 + (f (flp j J) - f (flp i (flp j J))) ^ 2) := by
    rw [walk, walk, ← sub_div, div_pow, Real.sq_sqrt (by positivity), mul_div_cancel₀ _ (by simp)]
    --> ⊢ (√(∑ i, (f J ^ 2 + f (flp i J) ^ 2)) - √(∑ i_1, (f (flp i J) ^ 2 + f (flp i_1 (flp i J)) ^ 2))) ^ 2 ≤ …
    refine (hellinger_sum (fun _ => by positivity) fun _ => by positivity).trans ?_
    --> ⊢ ∑ i_1, (√(f J ^ 2 + f (flp i_1 J) ^ 2) - √…) ^ 2 ≤ …
    rw [← sum_erase univ (a := i) (by simp [add_comm])]
    --> ⊢ ∑ x ∈ univ.erase i, (√(f J ^ 2 + f (flp x J) ^ 2) - √(f (flp i J) ^ 2 + f (flp x (flp i J)) ^ 2)) ^ 2 ≤ …
    exact sum_le_sum fun j _ => flp_comm i j J ▸ hellinger_two _ _ _ _
  have := sum_le_sum (s := univ) fun J _ => key J
  --> this : ∑ i_1, 2 * ↑(Fintype.card ι) * (walk f i_1 - walk f (flp i i_1)) ^ 2 ≤ ∑ i_1, ∑ j ∈ univ.erase i, ((f i_1 - f (flp i i_1)) ^ 2 + (f (flp j i_1) - f (flp i (flp j i_1))) ^ 2)
  rw [← mul_sum, sum_comm] at this
  --> this : 2 * ↑(Fintype.card ι) * ∑ i_1, … ≤ ∑ y ∈ univ.erase i, ∑ x, ((f x - f (flp i x)) ^ 2 + (f (flp y x) - f (flp i (flp y x))) ^ 2)
  simp only [sum_add_distrib, sum_flp _ fun J => (f J - f (flp i J)) ^ 2, sum_const, nsmul_eq_mul,
    cast_card_erase_of_mem (mem_univ i), card_univ] at this
  --> this : … ≤ (↑(Fintype.card ι) - 1) * ∑ x, (f x - f (flp i x)) ^ 2 + (↑(Fintype.card ι) - 1) * ∑ x, (f x - f (flp i x)) ^ 2
  linarith

theorem sum_walk (f g : (ι → Bool) → ℝ) :
    2 * Fintype.card ι * (∑ J, f J ^ 2 * g J - ∑ J, walk f J ^ 2 * g J) =
      ∑ i, ∑ J, (f J ^ 2 - f (flp i J) ^ 2) * max (g J - g (flp i J)) 0 := by
  trans ∑ i, ∑ J, (f J ^ 2 - f (flp i J) ^ 2) * g J
  --> ⊢ … = ∑ i, ∑ J, (f J ^ 2 - f (flp i J) ^ 2) * g J
  · rw [sum_comm, ← sum_sub_distrib, mul_sum]
    --> ⊢ ∑ i, 2 * ↑(Fintype.card ι) * (f i ^ 2 * g i - walk f i ^ 2 * g i) = ∑ y, ∑ x, (f y ^ 2 - f (flp x y) ^ 2) * g y
    congr with J
    --> J : ι → Bool
    --> ⊢ 2 * ↑(Fintype.card ι) * (f J ^ 2 * g J - walk f J ^ 2 * g J) = ∑ x, (f J ^ 2 - f (flp x J) ^ 2) * g J
    rw [walk, div_pow, Real.sq_sqrt (by positivity), Real.sq_sqrt (by positivity)]
    --> ⊢ 2 * ↑(Fintype.card ι) * (f J ^ 2 * g J - (∑ i, (f J ^ 2 + f (flp i J) ^ 2)) / (2 * ↑(Fintype.card ι)) * g J) = …
    simp [← sum_mul, sum_add_distrib]
    --> ⊢ 2 * ↑(Fintype.card ι) * (f J ^ 2 * g J - (↑(Fintype.card ι) * f J ^ 2 + ∑ x, f (flp x J) ^ 2) / (2 * ↑(Fintype.card ι)) * g J) = (↑(Fintype.card ι) * f J ^ 2 - ∑ x, f (flp x J) ^ 2) * g J
    field_simp
    --> ⊢ g J * (2 * ↑(Fintype.card ι) * f J ^ 2 - …) = g J * …
    ring
  --> ⊢ ∑ i, ∑ J, (f J ^ 2 - f (flp i J) ^ 2) * g J = …
  congr with i
  --> i : ι
  --> ⊢ ∑ J, (f J ^ 2 - f (flp i J) ^ 2) * g J = ∑ J, (f J ^ 2 - f (flp i J) ^ 2) * max (g J - g (flp i J)) 0
  rw [← sub_eq_zero, ← sum_sub_distrib, ← self_eq_neg, ← sum_neg_distrib, ← sum_flp i]
  --> ⊢ ∑ J, ((f (flp i J) ^ 2 - f (flp i (flp i J)) ^ 2) * g (flp i J) - (f (flp i J) ^ 2 - f (flp i (flp i J)) ^ 2) * max (g (flp i J) - g (flp i (flp i J))) 0) = ∑ x, -((f x ^ 2 - f (flp i x) ^ 2) * g x - (f x ^ 2 - f (flp i x) ^ 2) * max (g x - g (flp i x)) 0)
  congr with J
  --> J : ι → Bool
  --> ⊢ … - … = -((f J ^ 2 - f (flp i J) ^ 2) * g J - (f J ^ 2 - f (flp i J) ^ 2) * max (g J - g (flp i J)) 0)
  rcases le_total (g J) (g (flp i J)) with h | h <;> simp [h] <;> ring

theorem transport {g : (ι → Bool) → ℝ} {L : ℝ} (hL : 0 < L)
    (hg : ∀ J, ∑ i, max (g J - g (flp i J)) 0 ^ 2 ≤ L ^ 2) {f₀ : (ι → Bool) → ℝ}
    (h₀ : ∑ J, f₀ J ^ 2 = 1) : ∑ J, f₀ J ^ 2 * g J - 3 * L * √(dir f₀) ≤ 𝔼 J, g J := by
  have hc : IsCompact {f : (ι → Bool) → ℝ | ∑ J, f J ^ 2 = 1} := by
    refine (isCompact_closedBall 0 1).of_isClosed_subset (isClosed_eq (by fun_prop) (by fun_prop))
      fun f hf => ?_
    --> f : (ι → Bool) → ℝ;  hf : f ∈ {f | ∑ J, f J ^ 2 = 1}  ⊢ f ∈ Metric.closedBall 0 1
    simp only [mem_closedBall_zero_iff, pi_norm_le_iff_of_nonneg zero_le_one, Real.norm_eq_abs,
      ← sq_le_one_iff_abs_le_one]
    --> ⊢ ∀ (i : ι → Bool), f i ^ 2 ≤ 1
    exact fun J => (single_le_sum (fun _ _ => sq_nonneg _) (mem_univ J)).trans_eq hf
  obtain ⟨f, hf : _ = _, hmax⟩ := hc.exists_isMaxOn ⟨f₀, h₀⟩
    (f := fun f => ∑ J, f J ^ 2 * g J - 3 * L * √(dir f)) (by unfold dir; /-> ⊢ ContinuousOn (fun f => ∑ J, f J ^ 2 * g J - 3 * L * √(∑ i, ∑ J, (f J - f (flp i J)) ^ 2)) {f | ∑ J, f J ^ 2 = 1} -/ fun_prop)
  --> f : (ι → Bool) → ℝ;  hf : ∑ J, f J ^ 2 = 1
  --> hmax : IsMaxOn (fun f => ∑ J, f J ^ 2 * g J - 3 * L * √(dir f)) {f | ∑ J, f J ^ 2 = 1} f
  have hM : (1 : ℝ) ≤ Fintype.card ι := by exact_mod_cast Fintype.card_pos
  have h1 := isMaxOn_iff.1 hmax (walk f) (by
    --> ⊢ walk f ∈ {f | ∑ J, f J ^ 2 = 1}
    apply Eq.symm; /-> ⊢ 1 = ∑ J, walk f J ^ 2 -/ simpa [hf, sub_eq_zero] using sum_walk f fun _ => 1)
  --> h1 : ∑ J, walk f J ^ 2 * g J - 3 * L * √(dir (walk f)) ≤ ∑ J, f J ^ 2 * g J - 3 * L * √(dir f)
  have h2 : 2 * Fintype.card ι * (∑ J, f J ^ 2 * g J - ∑ J, walk f J ^ 2 * g J) ≤ 2 * (√(dir f) * L) := by
    have := Real.sum_mul_le_sqrt_mul_sqrt univ (fun p : ι × (ι → Bool) => f p.2 - f (flp p.1 p.2))
      fun p => f p.2 * max (g p.2 - g (flp p.1 p.2)) 0
    --> this : ∑ i, (f i.2 - f (flp i.1 i.2)) * (f i.2 * max (g i.2 - g (flp i.1 i.2)) 0) ≤ √(∑ i, (f i.2 - f (flp i.1 i.2)) ^ 2) * √(∑ i, (f i.2 * max (g i.2 - g (flp i.1 i.2)) 0) ^ 2)
    rw [Fintype.sum_prod_type, Fintype.sum_prod_type, Fintype.sum_prod_type_right] at this
    --> this : ∑ x, ∑ y, (f (x, y).2 - f (flp (x, y).1 (x, y).2)) * (f (x, y).2 * max (g (x, y).2 - g (flp (x, y).1 (x, y).2)) 0) ≤ √(∑ x, ∑ y, (f (x, y).2 - f (flp (x, y).1 (x, y).2)) ^ 2) * √(∑ y, ∑ x, (f (x, y).2 * max (g (x, y).2 - g (flp (x, y).1 (x, y).2)) 0) ^ 2)
    simp only [mul_pow, ← mul_sum] at this
    --> this : ∑ x, ∑ x_1, (f x_1 - f (flp x x_1)) * (f x_1 * max (g x_1 - g (flp x x_1)) 0) ≤ √(∑ x, ∑ x_1, (f x_1 - f (flp x x_1)) ^ 2) * √(∑ x, f x ^ 2 * ∑ i, max (g x - g (flp i x)) 0 ^ 2)
    grw [sum_le_sum fun J _ => mul_le_mul_of_nonneg_left (hg J) (sq_nonneg (f J)), ← sum_mul, hf,
      one_mul, Real.sqrt_sq hL.le] at this
    --> this : ∑ x, ∑ x_1, (f x_1 - f (flp x x_1)) * (f x_1 * max (g x_1 - g (flp x x_1)) 0) ≤ √(∑ x, ∑ x_1, (f x_1 - f (flp x x_1)) ^ 2) * L
    grw [dir, ← this, sum_walk]
    --> ⊢ ∑ i, ∑ J, (f J ^ 2 - f (flp i J) ^ 2) * max (g J - g (flp i J)) 0 ≤ 2 * ∑ x, ∑ x_1, (f x_1 - f (flp x x_1)) * (f x_1 * max (g x_1 - g (flp x x_1)) 0)
    simp only [mul_sum]
    --> ⊢ … ≤ ∑ x, ∑ i, 2 * ((f i - f (flp x i)) * (f i * max (g i - g (flp x i)) 0))
    refine sum_le_sum fun i _ => sum_le_sum fun J _ => ?_
    --> i : ι;  x✝¹ : i ∈ univ;  J : ι → Bool;  x✝ : J ∈ univ
    --> ⊢ … ≤ 2 * ((f J - f (flp i J)) * (f J * max (g J - g (flp i J)) 0))
    linear_combination max (g J - g (flp i J)) 0 * sq_nonneg (f J - f (flp i J))
  have h3 : Fintype.card ι * √(dir (walk f)) ≤ (Fintype.card ι - 1 / 2) * √(dir f) := by
    refine le_of_sq_le_sq ?_ (mul_nonneg (by linarith) (by simp))
    --> ⊢ (↑(Fintype.card ι) * √(dir (walk f))) ^ 2 ≤ ((↑(Fintype.card ι) - 1 / 2) * √(dir f)) ^ 2
    simp only [mul_pow, Real.sq_sqrt, dir_nonneg]
    --> ⊢ ↑(Fintype.card ι) ^ 2 * dir (walk f) ≤ (↑(Fintype.card ι) - 1 / 2) ^ 2 * dir f
    linear_combination (Fintype.card ι : ℝ) * dir_walk f + dir_nonneg f / 4
  have h4 : √(dir f) = 0 := by
    refine le_antisymm (le_of_mul_le_mul_left ?_ hL) (by simp)
    --> ⊢ L * √(dir f) ≤ L * 0
    linear_combination 2 * (Fintype.card ι : ℝ) * h1 + h2 + 6 * L * h3
  obtain ⟨c, h5⟩ := const_of_dir ((Real.sqrt_eq_zero (dir_nonneg f)).1 h4)
  --> c : ℝ;  h5 : ∀ (J : ι → Bool), f J = c
  refine (isMaxOn_iff.1 hmax _ h₀).trans_eq ?_
  --> ⊢ ∑ J, f J ^ 2 * g J - 3 * L * √(dir f) = 𝔼 J, g J
  simp only [h5, sum_const, nsmul_eq_mul] at hf
  --> hf : ↑(#univ) * c ^ 2 = 1
  simp only [h4, h5, ← mul_sum, expect_eq_sum_div_card, eq_inv_of_mul_eq_one_right hf]
  --> ⊢ (↑(#univ))⁻¹ * ∑ i, g i - 3 * L * 0 = (∑ i, g i) / ↑(#univ)
  ring

end SYK

end
end

section -- SYK.Ham




/-! The problem's Hamiltonian, as a sum of Majorana monomials. -/

noncomputable section
namespace SYK
open scoped ComplexInnerProductSpace ComplexConjugate BigOperators
open Finset

variable {n : ℕ}

abbrev Fock (n : ℕ) := EuclideanSpace ℂ (Finset (Fin n))

def sg (a : Fin n) (S : Finset (Fin n)) : ℂ := (-1) ^ #(S.filter (· < a))

theorem sg_symmDiff (a b : Fin n) (S) : sg a (symmDiff S {b}) = (if b < a then -1 else 1) * sg a S := by
  have key (S) (h : b ∉ S) : sg a (symmDiff S {b}) = (if b < a then -1 else 1) * sg a S := by
    rw [show symmDiff S {b} = insert b S by ext; grind [mem_symmDiff], sg, sg, filter_insert]
    --> ⊢ (-1) ^ #(if b < a then insert b ({x ∈ S | x < a}) else {x ∈ S | x < a}) = (if b < a then -1 else 1) * (-1) ^ #({x ∈ S | x < a})
    split_ifs <;> simp [h, pow_succ]
  by_cases h : b ∈ S
  --> h : b ∈ S
  · have := key (symmDiff S {b}) (by simpa [mem_symmDiff])
    --> this : sg a (symmDiff (symmDiff S {b}) {b}) = (if b < a then -1 else 1) * sg a (symmDiff S {b})
    rw [symmDiff_symmDiff_cancel_right] at this
    --> this : sg a S = (if b < a then -1 else 1) * sg a (symmDiff S {b})
    rw [this]; /-> ⊢ sg a (symmDiff S {b}) = (if b < a then -1 else 1) * ((if b < a then -1 else 1) * sg a (symmDiff S {b})) -/ split_ifs <;> simp
  --> h : b ∉ S
  · exact key S h

theorem sg_mul_self (a : Fin n) (S) : sg a S * sg a S = 1 := by simp [sg, ← mul_pow]

theorem γ_apply (a : Fin n) (v : Fock n) (S) :
    (Problem.γ a).toEuclideanLin v S = sg a S * v (symmDiff S {a}) := by
  have h (T) : S = symmDiff T {a} ↔ T = symmDiff S {a} := by constructor <;> rintro rfl <;> simp
  simp [Matrix.mulVec, dotProduct, Problem.γ, h, ← sg.eq_1, sg_symmDiff]

def maj (n : ℕ) : Maj (Fock n) n where
  γ a := (Problem.γ a).toEuclideanLin
  sym a v w := by
    --> ⊢ ⟪(Matrix.toEuclideanLin (Problem.γ a)) v, w⟫ = ⟪v, (Matrix.toEuclideanLin (Problem.γ a)) w⟫
    simp only [PiLp.inner_apply, γ_apply]
    --> ⊢ ∑ x, ⟪sg a x * v.ofLp (symmDiff x {a}), w.ofLp x⟫ = ∑ x, ⟪v.ofLp x, sg a x * w.ofLp (symmDiff x {a})⟫
    rw [← (symmDiff_left_involutive {a}).bijective.sum_comp]
    --> ⊢ ∑ i, ⟪sg a (symmDiff i {a}) * v.ofLp (symmDiff (symmDiff i {a}) {a}), w.ofLp (symmDiff i {a})⟫ = …
    congr with S
    --> S : Finset (Fin n)
    --> ⊢ ⟪sg a (symmDiff S {a}) * v.ofLp (symmDiff (symmDiff S {a}) {a}), w.ofLp (symmDiff S {a})⟫ = ⟪v.ofLp S, sg a S * w.ofLp (symmDiff S {a})⟫
    simp [sg_symmDiff]
    --> ⊢ w.ofLp (symmDiff S {a}) * ((starRingEnd ℂ) (sg a S) * (starRingEnd ℂ) (v.ofLp S)) = sg a S * w.ofLp (symmDiff S {a}) * (starRingEnd ℂ) (v.ofLp S)
    simp [sg]; /-> ⊢ w.ofLp (symmDiff S {a}) * ((-1) ^ #({x ∈ S | x < a}) * (starRingEnd ℂ) (v.ofLp S)) = (-1) ^ #({x ∈ S | x < a}) * w.ofLp (symmDiff S {a}) * (starRingEnd ℂ) (v.ofLp S) -/ ring
  γ_γ a v := by
    --> ⊢ (Matrix.toEuclideanLin (Problem.γ a)) ((Matrix.toEuclideanLin (Problem.γ a)) v) = v
    ext S
    --> S : Finset (Fin n)
    --> ⊢ ((Matrix.toEuclideanLin (Problem.γ a)) ((Matrix.toEuclideanLin (Problem.γ a)) v)).ofLp S = v.ofLp S
    simp only [γ_apply]
    --> ⊢ sg a S * (sg a (symmDiff S {a}) * v.ofLp (symmDiff (symmDiff S {a}) {a})) = v.ofLp S
    simp [sg_symmDiff, ← mul_assoc, sg_mul_self]
  anti a b h v := by
    --> ⊢ (Matrix.toEuclideanLin (Problem.γ a)) ((Matrix.toEuclideanLin (Problem.γ b)) v) = -(Matrix.toEuclideanLin (Problem.γ b)) ((Matrix.toEuclideanLin (Problem.γ a)) v)
    ext S
    --> S : Finset (Fin n)  ⊢ (… …).ofLp S = (-…).ofLp S
    simp only [PiLp.neg_apply, γ_apply, sg_symmDiff, symmDiff_right_comm S {a}]
    --> ⊢ sg a S * ((if a < b then -1 else 1) * sg b S * v.ofLp (symmDiff (symmDiff S {b}) {a})) = -(sg b S * ((if b < a then -1 else 1) * sg a S * v.ofLp (symmDiff (symmDiff S {b}) {a})))
    rcases h.lt_or_gt with h | h <;> simp [h, h.not_gt] <;> ring

@[simp] theorem conj_sign (b : Bool) : conj (Problem.sign b) = Problem.sign b := by
  cases b <;> simp [Problem.sign]
@[simp] theorem norm_sign (b : Bool) : ‖Problem.sign b‖ = 1 := by cases b <;> simp [Problem.sign]
@[simp] theorem sign_not (b : Bool) : Problem.sign (!b) = -Problem.sign b := by
  cases b <;> simp [Problem.sign]
@[simp] theorem sign_sq (b : Bool) : Problem.sign b * Problem.sign b = 1 := by
  cases b <;> simp [Problem.sign]

def ham (J : Finset (Fin n) → Bool) : Obs (Fock n) :=
  ⟨∑ I, (cf I : ℂ) • Problem.sign (J I) • (maj n).Γ I,
    LinearMap.isSymmetric_sum _ fun I _ => .smul (by simp) (.smul (by simp) (Maj.Γ_sym _ I))⟩

theorem sum_sorted {M : Type} [AddCommMonoid M] (k : ℕ) (s : Finset (Fin n))
    (hs : ∀ d ∈ s, ∀ c < d, c ∈ s) (F : List (Fin n) → M) (m : List (Fin n)) :
    ∑ I ∈ powersetCard (k + 1) s, F (I.sort ++ m) =
      ∑ d ∈ s, ∑ I ∈ powersetCard k (Iio d), F (I.sort ++ d :: m) := by
  rw [sum_sigma', eq_comm]
  --> ⊢ ∑ x ∈ s.sigma fun d => powersetCard k (Iio d), F ((x.snd.sort fun a b => a ≤ b) ++ x.fst :: m) = …
  refine sum_bij (fun p _ => insert p.1 p.2) ?_ ?_ ?_ ?_ <;>
    simp only [mem_sigma, mem_powersetCard, Sigma.forall, Sigma.exists, subset_iff, mem_Iio]
  --> ⊢ ∀ (a : Fin n) (b : Finset (Fin n)), a ∈ s ∧ (∀ ⦃x : Fin n⦄, x ∈ b → x < a) ∧ #b = k → (∀ ⦃x : Fin n⦄, x ∈ insert a b → x ∈ s) ∧ #(insert a b) = k + 1
  · grind
  --> ⊢ ∀ (a : Fin n) (b : Finset (Fin n)), a ∈ s ∧ (∀ ⦃x : Fin n⦄, x ∈ b → x < a) ∧ #b = k → ∀ (a_1 : Fin n) (b_1 : Finset (Fin n)), a_1 ∈ s ∧ (∀ ⦃x : Fin n⦄, x ∈ b_1 → x < a_1) ∧ #b_1 = k → insert a b = insert a_1 b_1 → ⟨a, b⟩ = ⟨a_1, b_1⟩
  · intro d I h d' I' h' e
    --> d : Fin n;  I : Finset (Fin n);  h : d ∈ s ∧ (∀ ⦃x : Fin n⦄, x ∈ I → x < d) ∧ #I = k;  d' : Fin n
    --> I' : Finset (Fin n);  h' : d' ∈ s ∧ (∀ ⦃x : Fin n⦄, x ∈ I' → x < d') ∧ #I' = k
    --> e : insert d I = insert d' I'  ⊢ ⟨d, I⟩ = ⟨d', I'⟩
    have h1 := e ▸ mem_insert_self d I
    --> h1 : d ∈ insert d' I'
    have h2 := e ▸ mem_insert_self d' I'
    --> h2 : d' ∈ insert d I
    obtain rfl : d = d' := by grind
    --> ⊢ ⟨d, I⟩ = ⟨d, I'⟩
    rw [← erase_insert (show d ∉ I by grind), e, erase_insert (by grind)]
  --> ⊢ ∀ (b : Finset (Fin n)), (∀ ⦃x : Fin n⦄, x ∈ b → x ∈ s) ∧ #b = k + 1 → ∃ a b_1, ∃ (_ : a ∈ s ∧ (∀ ⦃x : Fin n⦄, x ∈ b_1 → x < a) ∧ #b_1 = k), insert a b_1 = b
  · intro I h
    --> I : Finset (Fin n);  h : (∀ ⦃x : Fin n⦄, x ∈ I → x ∈ s) ∧ #I = k + 1
    --> ⊢ ∃ a b, ∃ (_ : a ∈ s ∧ (∀ ⦃x : Fin n⦄, x ∈ b → x < a) ∧ #b = k), insert a b = I
    obtain ⟨d, hd, h'⟩ := exists_max_image I id (card_pos.1 (by omega))
    --> d : Fin n;  hd : d ∈ I;  h' : ∀ x' ∈ I, id x' ≤ id d
    exact ⟨d, I.erase d, by grind, insert_erase hd⟩
  --> ⊢ ∀ (a : Fin n) (b : Finset (Fin n)), a ∈ s ∧ (∀ ⦃x : Fin n⦄, x ∈ b → x < a) ∧ #b = k → F ((b.sort fun a b => a ≤ b) ++ a :: m) = F (((insert a b).sort fun a b => a ≤ b) ++ m)
  · intro d I h
    --> d : Fin n;  I : Finset (Fin n);  h : d ∈ s ∧ (∀ ⦃x : Fin n⦄, x ∈ I → x < d) ∧ #I = k
    --> ⊢ F ((I.sort fun a b => a ≤ b) ++ d :: m) = F (((insert d I).sort fun a b => a ≤ b) ++ m)
    have : (I.sort ++ [d]).toFinset.sort = I.sort ++ [d] := by
      rw [List.toFinset_sort _ (nodup_snoc (sort_nodup _ _) (by simp; /-> ⊢ d ∉ I -/ grind))]
      --> ⊢ List.Pairwise (fun a b => a ≤ b) ((I.sort fun a b => a ≤ b) ++ [d])
      simp [List.pairwise_append]; /-> ⊢ ∀ a ∈ I, a ≤ d -/ grind
    simp at this
    --> this : ((insert d I).sort fun a b => a ≤ b) = (I.sort fun a b => a ≤ b) ++ [d]
    simp [this]

theorem sum_cf_smul {M : Type} [AddCommGroup M] [Module ℂ M] (F : List (Fin n) → M) :
    ∑ I : Finset (Fin n), (cf I * phase #I) • F I.sort =
      (Complex.I / (√n : ℝ)) • ∑ b, ∑ a ∈ Iio b, F [a, b] +
      (12 / ((√n : ℝ) : ℂ) ^ 3) • ∑ d, ∑ c ∈ Iio d, ∑ b ∈ Iio c, ∑ a ∈ Iio b, F [a, b, c, d] := by
  trans (Complex.I / (√n : ℝ)) • ∑ I ∈ powersetCard 2 univ, F (I.sort ++ []) +
    (12 / ((√n : ℝ) : ℂ) ^ 3) • ∑ I ∈ powersetCard 4 univ, F (I.sort ++ [])
  --> ⊢ … = (Complex.I / ↑√↑n) • ∑ I ∈ powersetCard 2 univ, F ((I.sort fun a b => a ≤ b) ++ []) + (12 / ↑√↑n ^ 3) • ∑ I ∈ powersetCard 4 univ, F ((I.sort fun a b => a ≤ b) ++ [])
  · simp only [← univ_filter_card_eq, sum_filter, smul_sum, ← sum_add_distrib]
    --> ⊢ … = ∑ x, (((Complex.I / ↑√↑n) • if #x = 2 then F ((x.sort fun a b => a ≤ b) ++ []) else 0) + (12 / ↑√↑n ^ 3) • if #x = 4 then F ((x.sort fun a b => a ≤ b) ++ []) else 0)
    congr with I
    --> I : Finset (Fin n)
    --> ⊢ … = ((Complex.I / ↑√↑n) • if #I = 2 then F ((I.sort fun a b => a ≤ b) ++ []) else 0) + (12 / ↑√↑n ^ 3) • if #I = 4 then F ((I.sort fun a b => a ≤ b) ++ []) else 0
    unfold cf
    --> ⊢ (↑(if #I = 2 then 1 / √↑n else if #I = 4 then 12 / √↑n ^ 3 else 0) * phase #I) • F (I.sort fun a b => a ≤ b) = …
    split_ifs <;> simp_all +decide [phase, div_eq_inv_mul]
  --> ⊢ (Complex.I / ↑√↑n) • ∑ I ∈ powersetCard 2 univ, F ((I.sort fun a b => a ≤ b) ++ []) + (12 / ↑√↑n ^ 3) • ∑ I ∈ powersetCard 4 univ, F ((I.sort fun a b => a ≤ b) ++ []) = …
  · simp [-List.append_nil, sum_sorted _ univ (by simp), fun k d => sum_sorted k (Iio d) (by grind) F]

theorem hamiltonian_eq (J : Finset (Fin n) → Bool) : (Problem.hamiltonian J).toEuclideanLin = (ham J).op := by
  convert (sum_cf_smul fun l => Problem.sign (J l.toFinset) • (maj n).word l).symm using 1
  --> ⊢ … = (Complex.I / ↑√↑n) • ∑ b, ∑ a < b, Problem.sign (J [a, b].toFinset) • (maj n).word [a, b] + (12 / ↑√↑n ^ 3) • ∑ d, ∑ c < d, ∑ b < c, ∑ a < b, Problem.sign (J [a, b, c, d].toFinset) • (maj n).word [a, b, c, d]
  · simp [Problem.hamiltonian, Maj.word, maj, ← Module.End.mul_eq_comp, mul_assoc]
  --> ⊢ (ham J).op = ∑ I, (↑(cf I) * phase #I) • Problem.sign (J (I.sort fun a b => a ≤ b).toFinset) • (maj n).word (I.sort fun a b => a ≤ b)
  · simp only [ham, Maj.Γ, sort_toFinset]
    --> ⊢ ∑ I, ↑(cf I) • Problem.sign (J I) • phase #I • … = ∑ x, (↑(cf x) * phase #x) • Problem.sign (J x) • (maj n).word (x.sort fun a b => a ≤ b)
    congr! 1
    --> x✝ : Finset (Fin n);  a✝ : x✝ ∈ univ
    --> ⊢ ↑(cf x✝) • Problem.sign (J x✝) • phase #x✝ • (maj n).word (x✝.sort fun a b => a ≤ b) = (↑(cf x✝) * phase #x✝) • Problem.sign (J x✝) • (maj n).word (x✝.sort fun a b => a ≤ b)
    module

theorem top_eq (J : Finset (Fin n) → Bool) : ∃ j, Problem.topEigenvalue (Problem.hamiltonian J) = (ham J).ev j ∧
    ∀ v, (ham J).form v ≤ (ham J).ev j * ‖v‖ ^ 2 := by
  obtain ⟨j, -, hj⟩ := (ham J).exists_top
  --> j : Fin (Module.finrank ℂ (Fock n));  hj : ∀ (v : Fock n), (ham J).form v ≤ (ham J).ev j * ‖v‖ ^ 2
  have e (v : Fock n) : (star v.ofLp ⬝ᵥ (Problem.hamiltonian J).mulVec v.ofLp).re = (ham J).form v := by
    rw [Obs.form, ← hamiltonian_eq, dotProduct_comm]; /-> ⊢ (… ⬝ᵥ star v.ofLp).re = ⟪v, (Matrix.toEuclideanLin (Problem.hamiltonian J)) v⟫.re -/ rfl
  refine ⟨j, IsGreatest.csSup_eq ⟨⟨((ham J).b j).ofLp, ?_, (e _).trans (Obs.form_b _ j)⟩, ?_⟩, hj⟩
  --> ⊢ ((ham J).b j).ofLp ∈ {ψ | ∑ S, ‖ψ S‖ ^ 2 = 1}
  · simp [← PiLp.norm_sq_eq_of_L2]
  --> ⊢ (ham J).ev j ∈ upperBounds ((fun ψ => (star ψ ⬝ᵥ Matrix.mulVec (Problem.hamiltonian J) ψ).re) '' {ψ | ∑ S, ‖ψ S‖ ^ 2 = 1})
  · rintro _ ⟨v, hv : _ = _, rfl⟩
    --> v : Finset (Fin n) → ℂ;  hv : ∑ S, ‖v S‖ ^ 2 = 1
    --> ⊢ (fun ψ => (star ψ ⬝ᵥ Matrix.mulVec (Problem.hamiltonian J) ψ).re) v ≤ (ham J).ev j
    exact (e (.toLp 2 v)).trans_le ((hj _).trans (by simp [PiLp.norm_sq_eq_of_L2, hv]))

def top (J : Finset (Fin n) → Bool) : ℝ := Problem.topEigenvalue (Problem.hamiltonian J)

theorem form_le_top (J : Finset (Fin n) → Bool) (v) : (ham J).form v ≤ ‖v‖ ^ 2 * top J := by
  obtain ⟨j, e, h⟩ := top_eq J
  --> j : Fin (Module.finrank ℂ (Fock n));  e : Problem.topEigenvalue (Problem.hamiltonian J) = (ham J).ev j
  --> h : ∀ (v : Fock n), (ham J).form v ≤ (ham J).ev j * ‖v‖ ^ 2
  grw [top, e, h, mul_comm]

theorem ham_flp (J : Finset (Fin n) → Bool) (I v) :
    (ham J).op v - (ham (flp I J)).op v = (2 * cf I * Problem.sign (J I)) • (maj n).Γ I v := by
  simp only [ham, LinearMap.sum_apply, ← sum_sub_distrib]
  --> ⊢ ∑ x, ((↑(cf x) • Problem.sign (J x) • (maj n).Γ x) v - (↑(cf x) • Problem.sign (flp I J x) • (maj n).Γ x) v) = …
  rw [Fintype.sum_eq_single I fun I' h => by simp [flp, h]]
  --> ⊢ (↑(cf I) • Problem.sign (J I) • (maj n).Γ I) v - (↑(cf I) • Problem.sign (flp I J I) • (maj n).Γ I) v = …
  simp [flp]
  --> ⊢ cf I • Problem.sign (J I) • ((maj n).Γ I) v + cf I • Problem.sign (J I) • ((maj n).Γ I) v = …
  module

theorem top_lipschitz (J : Finset (Fin n) → Bool) : ∑ I, max (top J - top (flp I J)) 0 ^ 2 ≤ 15 ^ 2 := by
  obtain ⟨v, hv, e⟩ : ∃ v, ‖v‖ = 1 ∧ top J = (ham J).form v := by
    obtain ⟨j, e, -⟩ := top_eq J
    --> j : Fin (Module.finrank ℂ (Fock n));  e : Problem.topEigenvalue (Problem.hamiltonian J) = (ham J).ev j
    exact ⟨(ham J).b j, by simp, by rwa [Obs.form_b]⟩
  have key (I) : max (top J - top (flp I J)) 0 ≤ 2 * (|cf I| * ‖⟪v, (maj n).Γ I v⟫‖) := by
    refine max_le ?_ (by positivity)
    --> ⊢ top J - top (flp I J) ≤ 2 * (|cf I| * ‖⟪v, ((maj n).Γ I) v⟫‖)
    have := form_le_top (flp I J) v
    --> this : (ham (flp I J)).form v ≤ ‖v‖ ^ 2 * top (flp I J)
    rw [hv, one_pow, one_mul] at this
    --> this : (ham (flp I J)).form v ≤ top (flp I J)
    grw [← this, e, Obs.form, Obs.form, ← Complex.sub_re, ← inner_sub_right, ham_flp,
      Complex.re_le_norm, inner_smul_right]
    --> ⊢ ‖2 * ↑(cf I) * Problem.sign (J I) * ⟪v, ((maj n).Γ I) v⟫‖ ≤ 2 * (|cf I| * ‖⟪v, ((maj n).Γ I) v⟫‖)
    simp [mul_assoc]
  grw [sum_le_sum fun I _ => pow_le_pow_left₀ (by simp) (key I) 2]
  --> ⊢ ∑ i, (2 * (|cf i| * ‖⟪v, ((maj n).Γ i) v⟫‖)) ^ 2 ≤ 15 ^ 2
  simp only [mul_pow, sq_abs, ← mul_sum]
  --> ⊢ 2 ^ 2 * ∑ i, cf i ^ 2 * ‖⟪v, ((maj n).Γ i) v⟫‖ ^ 2 ≤ 15 ^ 2
  linarith [(maj n).index_le hv]

end SYK

end
end

section -- SYK.Gibbs


/-! A state near the top of the spectrum that depends smoothly on the operator. -/

noncomputable section
namespace SYK
open scoped ComplexInnerProductSpace ComplexConjugate
open Finset

variable {V : Type} [NormedAddCommGroup V] [InnerProductSpace ℂ V]

theorem exp_sub_sq_le (a b : ℝ) :
    (Real.exp a - Real.exp b) ^ 2 ≤ (Real.exp a ^ 2 + Real.exp b ^ 2) * (a - b) ^ 2 := by
  wlog h : b ≤ a
  --> this : ∀ (a b : ℝ), b ≤ a → (Real.exp a - Real.exp b) ^ 2 ≤ (Real.exp a ^ 2 + Real.exp b ^ 2) * (a - b) ^ 2
  --> h : ¬b ≤ a
  · linarith [this b a (by linarith)]
  --> h : b ≤ a
  have h1 := Real.add_one_le_exp (b - a)
  --> h1 : b - a + 1 ≤ Real.exp (b - a)
  rw [Real.exp_sub, le_div_iff₀ (by positivity)] at h1
  --> h1 : (b - a + 1) * Real.exp a ≤ Real.exp b
  have h2 : Real.exp a - Real.exp b ≤ Real.exp a * (a - b) := by linarith
  linarith [pow_le_pow_left₀ (by simpa) h2 2, sq_nonneg (Real.exp b * (a - b))]

theorem normalize_sub_sq_le {x y : V} {c : ℝ} (hx : 0 < ‖x‖) (hy : 0 < ‖y‖)
    (h : ‖x - y‖ ^ 2 ≤ (‖x‖ ^ 2 + ‖y‖ ^ 2) * c) :
    ‖((‖x‖⁻¹ : ℝ) : ℂ) • x - ((‖y‖⁻¹ : ℝ) : ℂ) • y‖ ^ 2 ≤ 4 * c := by
  obtain ⟨t, ht⟩ : ∃ t, (⟪x, y⟫).re = ‖x‖ * ‖y‖ * t := ⟨(⟪x, y⟫).re / ‖x‖ / ‖y‖, by field_simp⟩
  have h1 := abs_re_inner_le x y
  --> h1 : |⟪x, y⟫.re| ≤ ‖x‖ * ‖y‖
  rw [ht, abs_mul, abs_of_pos (by positivity), mul_le_iff_le_one_right (by positivity), abs_le] at h1
  --> h1 : -1 ≤ t ∧ t ≤ 1
  simp only [sub_eq_add_neg, norm_add_sq', inner_neg_right, inner_smul_left, inner_smul_right,
    Complex.conj_ofReal, Complex.neg_re, Complex.re_ofReal_mul, ht, norm_neg, norm_smul,
    Complex.norm_real, norm_inv, norm_norm] at h ⊢
  --> h : ‖x‖ ^ 2 + 2 * -(‖x‖ * ‖y‖ * t) + ‖y‖ ^ 2 ≤ (‖x‖ ^ 2 + ‖y‖ ^ 2) * c
  --> ⊢ (‖x‖⁻¹ * ‖x‖) ^ 2 + 2 * -(‖y‖⁻¹ * (‖x‖⁻¹ * (‖x‖ * ‖y‖ * t))) + (‖y‖⁻¹ * ‖y‖) ^ 2 ≤ 4 * c
  field_simp
  --> ⊢ 1 + -(2 * t) + 1 ≤ 4 * c
  refine le_of_mul_le_mul_left ?_ (by positivity : 0 < ‖x‖ ^ 2 + ‖y‖ ^ 2)
  --> ⊢ (‖x‖ ^ 2 + ‖y‖ ^ 2) * (1 + -(2 * t) + 1) ≤ (‖x‖ ^ 2 + ‖y‖ ^ 2) * (4 * c)
  linear_combination 4 * h + 2 * (‖x‖ - ‖y‖) ^ 2 * h1.1 + 4 * ‖x‖ * ‖y‖ * h1.2

variable [FiniteDimensional ℂ V] {κ : Type} [Fintype κ] (e : OrthonormalBasis κ ℂ V) (β : ℝ)

namespace Obs
variable (A B : Obs V)

/-- `exp (β A)` as a Hilbert-Schmidt vector. -/
def hs : PiLp 2 fun _ : κ => V := .toLp 2 fun k => A.fc (fun x => (Real.exp (β * x) : ℝ)) (e k)

theorem sum_wt_hs (j) : ∑ k, A.wt (A.hs e β k) j = Real.exp (β * A.ev j) ^ 2 := by
  simp [wt, hs, inner_fc, mul_pow, ← mul_sum, e.sum_sq_norm_inner_left, -Complex.ofReal_exp]

theorem norm_hs_sq : ‖A.hs e β‖ ^ 2 = ∑ j, Real.exp (β * A.ev j) ^ 2 := by
  simp only [PiLp.norm_sq_eq_of_L2, ← A.sum_wt, ← A.sum_wt_hs e]
  --> ⊢ ∑ x, ∑ j, A.wt ((hs e β A).ofLp x) j = ∑ x, ∑ x_1, A.wt ((hs e β A).ofLp x_1) x
  exact sum_comm

theorem exp_le_hs (j) : Real.exp (β * A.ev j) ≤ ‖A.hs e β‖ := by
  refine le_of_sq_le_sq ?_ (norm_nonneg _)
  --> ⊢ Real.exp (β * A.ev j) ^ 2 ≤ ‖hs e β A‖ ^ 2
  rw [norm_hs_sq]
  --> ⊢ Real.exp (β * A.ev j) ^ 2 ≤ ∑ j, Real.exp (β * A.ev j) ^ 2
  exact single_le_sum (f := fun j => Real.exp (β * A.ev j) ^ 2) (fun _ _ => sq_nonneg _) (mem_univ j)

theorem hs_sub_le {c : ℝ} (h : ∀ v, ‖A.op v - B.op v‖ ≤ c * ‖v‖) :
    ‖A.hs e β - B.hs e β‖ ^ 2 ≤ (‖A.hs e β‖ ^ 2 + ‖B.hs e β‖ ^ 2) * (β ^ 2 * c ^ 2) := by
  let D := A.fc (fun x => (Real.exp (β * x) : ℝ)) - B.fc fun x => (Real.exp (β * x) : ℝ)
  have sym (A : Obs V) : (A.fc fun x => (Real.exp (β * x) : ℝ)).IsSymmetric := fun v w => by
    --> h : ∀ (v : V), ‖A✝.op v - B.op v‖ ≤ c * ‖v‖;  v w : V
    --> ⊢ ⟪(A.fc fun x => ↑(Real.exp (β * x))) v, w⟫ = ⟪v, (A.fc fun x => ↑(Real.exp (β * x))) w⟫
    simp only [fc_adj, Complex.conj_ofReal]
  have hD : D.IsSymmetric := (sym A).sub (sym B)
  have h1 : ‖A.hs e β - B.hs e β‖ ^ 2 = ∑ i, ∑ j, ‖⟪A.b i, D (B.b j)⟫‖ ^ 2 := by
    trans ∑ k, ∑ i, ‖⟪A.b i, D (e k)⟫‖ ^ 2
    --> ⊢ ‖hs e β A - hs e β B‖ ^ 2 = ∑ k, ∑ i, ‖⟪A.b i, D (e k)⟫‖ ^ 2
    · simp only [PiLp.norm_sq_eq_of_L2, A.b.sum_sq_norm_inner_right]; /-> ⊢ ∑ i, ‖(hs e β A - hs e β B).ofLp i‖ ^ 2 = ∑ x, ‖D (e x)‖ ^ 2 -/ rfl
    --> ⊢ ∑ k, ∑ i, ‖⟪A.b i, D (e k)⟫‖ ^ 2 = ∑ i, ∑ j, ‖⟪A.b i, D (B.b j)⟫‖ ^ 2
    · rw [sum_comm]; /-> ⊢ ∑ y, ∑ x, ‖⟪A.b y, D (e x)⟫‖ ^ 2 = ∑ i, ∑ j, ‖⟪A.b i, D (B.b j)⟫‖ ^ 2 -/ simp only [← hD _ _, OrthonormalBasis.sum_sq_norm_inner_left]
  have h2 (i j) : ‖⟪A.b i, D (B.b j)⟫‖ ^ 2 ≤
      Real.exp (β * A.ev i) ^ 2 * (β ^ 2 * ‖⟪A.op (A.b i) - B.op (A.b i), B.b j⟫‖ ^ 2) +
      Real.exp (β * B.ev j) ^ 2 * (β ^ 2 * ‖⟪A.b i, A.op (B.b j) - B.op (B.b j)⟫‖ ^ 2) := by
    rw [inner_sub_left, A.sym, B.sym]
    --> ⊢ ‖⟪A.b i, D (B.b j)⟫‖ ^ 2 ≤ Real.exp (β * A.ev i) ^ 2 * (β ^ 2 * ‖⟪A.b i, A.op (B.b j)⟫ - ⟪A.b i, B.op (B.b j)⟫‖ ^ 2) + …
    simp only [D, LinearMap.sub_apply, inner_sub_right, inner_fc, inner_op, B.fc_eigen _ (B.op_b j),
      op_b, inner_smul_right, ← sub_mul, ← Complex.ofReal_sub, norm_mul, Complex.norm_real, mul_pow,
      Real.norm_eq_abs, sq_abs]
    --> ⊢ (Real.exp (β * A.ev i) - Real.exp (β * B.ev j)) ^ 2 * ‖⟪A.b i, B.b j⟫‖ ^ 2 ≤ Real.exp (β * A.ev i) ^ 2 * (β ^ 2 * ((A.ev i - B.ev j) ^ 2 * ‖⟪A.b i, B.b j⟫‖ ^ 2)) + Real.exp (β * B.ev j) ^ 2 * (β ^ 2 * ((A.ev i - B.ev j) ^ 2 * ‖⟪A.b i, B.b j⟫‖ ^ 2))
    linear_combination ‖⟪A.b i, B.b j⟫‖ ^ 2 * exp_sub_sq_le (β * A.ev i) (β * B.ev j)
  grw [h1, sum_le_sum fun i _ => sum_le_sum fun j _ => h2 i j]
  --> ⊢ ∑ i, ∑ i_1, (Real.exp (β * A.ev i) ^ 2 * (β ^ 2 * ‖⟪A.op (A.b i) - B.op (A.b i), B.b i_1⟫‖ ^ 2) + Real.exp (β * B.ev i_1) ^ 2 * (β ^ 2 * ‖⟪A.b i, A.op (B.b i_1) - B.op (B.b i_1)⟫‖ ^ 2)) ≤ …
  simp only [sum_add_distrib, norm_hs_sq, add_mul, sum_mul]
  --> ⊢ ∑ x, ∑ x_1, Real.exp (β * A.ev x) ^ 2 * (β ^ 2 * ‖⟪A.op (A.b x) - B.op (A.b x), B.b x_1⟫‖ ^ 2) + ∑ x, ∑ x_1, Real.exp (β * B.ev x_1) ^ 2 * (β ^ 2 * ‖⟪A.b x, A.op (B.b x_1) - B.op (B.b x_1)⟫‖ ^ 2) ≤ ∑ i, Real.exp (β * A.ev i) ^ 2 * (β ^ 2 * c ^ 2) + ∑ i, Real.exp (β * B.ev i) ^ 2 * (β ^ 2 * c ^ 2)
  nth_rw 2 [sum_comm]
  --> ⊢ … + ∑ y, ∑ x, Real.exp (β * B.ev y) ^ 2 * (β ^ 2 * ‖⟪A.b x, A.op (B.b y) - B.op (B.b y)⟫‖ ^ 2) ≤ …
  simp only [← mul_sum, B.b.sum_sq_norm_inner_left, A.b.sum_sq_norm_inner_right]
  --> ⊢ ∑ x, Real.exp (β * A.ev x) ^ 2 * (β ^ 2 * ‖A.op (A.b x) - B.op (A.b x)‖ ^ 2) + ∑ x, Real.exp (β * B.ev x) ^ 2 * (β ^ 2 * ‖A.op (B.b x) - B.op (B.b x)‖ ^ 2) ≤ …
  gcongr <;> exact (h _).trans (by simp)

theorem sum_form_hs {m : ℝ} (hm : Module.finrank ℂ V ≤ Real.exp m) (i) :
    (2 * β * A.ev i - m - 1) * ‖A.hs e β‖ ^ 2 ≤ 2 * β * ∑ k, A.form (A.hs e β k) := by
  have key (j) : (2 * β * A.ev i - m) * Real.exp (β * A.ev j) ^ 2 ≤
      2 * β * (Real.exp (β * A.ev j) ^ 2 * A.ev j) + ‖A.hs e β‖ ^ 2 / Real.exp m := by
    have : Real.exp (β * A.ev i) ^ 2 / Real.exp m =
        Real.exp (β * A.ev j) ^ 2 * Real.exp (2 * β * (A.ev i - A.ev j) - m) := by
      simp only [sq, ← Real.exp_add, ← Real.exp_sub]; /-> ⊢ Real.exp (β * A.ev i + β * A.ev i - m) = Real.exp (β * A.ev j + β * A.ev j + (2 * β * (A.ev i - A.ev j) - m)) -/ ring_nf
    grw [← A.exp_le_hs e β i, this, ← Real.add_one_le_exp (_ - m)]
    --> ⊢ … ≤ … + Real.exp (β * A.ev j) ^ 2 * (2 * β * (A.ev i - A.ev j) - m + 1)
    linarith [sq_nonneg (Real.exp (β * A.ev j))]
  have := sum_le_sum (s := univ) fun j _ => key j
  --> this : ∑ i_1, (2 * β * A.ev i - m) * Real.exp (β * A.ev i_1) ^ 2 ≤ ∑ i, (2 * β * (Real.exp (β * A.ev i) ^ 2 * A.ev i) + ‖hs e β A‖ ^ 2 / Real.exp m)
  simp only [sum_add_distrib, ← mul_sum, ← A.norm_hs_sq e, sum_const, card_fin, nsmul_eq_mul] at this
  --> this : (2 * β * A.ev i - m) * ‖hs e β A‖ ^ 2 ≤ 2 * β * ∑ i, Real.exp (β * A.ev i) ^ 2 * A.ev i + ↑(Module.finrank ℂ V) * (‖hs e β A‖ ^ 2 / Real.exp m)
  grw [hm, mul_div_cancel₀ _ (by positivity)] at this
  --> this : (2 * β * A.ev i - m) * ‖hs e β A‖ ^ 2 ≤ 2 * β * ∑ i, Real.exp (β * A.ev i) ^ 2 * A.ev i + ‖hs e β A‖ ^ 2
  simp only [form_eq]
  --> ⊢ (2 * β * A.ev i - m - 1) * ‖hs e β A‖ ^ 2 ≤ 2 * β * ∑ x, ∑ j, A.wt ((hs e β A).ofLp x) j * A.ev j
  rw [sum_comm]
  --> ⊢ (2 * β * A.ev i - m - 1) * ‖hs e β A‖ ^ 2 ≤ 2 * β * ∑ y, ∑ x, A.wt ((hs e β A).ofLp x) y * A.ev y
  simp only [← sum_mul, sum_wt_hs]
  --> ⊢ (2 * β * A.ev i - m - 1) * ‖hs e β A‖ ^ 2 ≤ 2 * β * ∑ x, Real.exp (β * A.ev x) ^ 2 * A.ev x
  linarith

end Obs

include e in
theorem exists_smooth [Nontrivial V] {m : ℝ} (hm : Module.finrank ℂ V ≤ Real.exp m) :
    ∃ g : Obs V → κ → V, (∀ A, ∑ k, ‖g A k‖ ^ 2 = 1) ∧
      (∀ (A : Obs V) i, 2 * β * A.ev i - m - 1 ≤ 2 * β * ∑ k, A.form (g A k)) ∧
      ∀ (A B : Obs V) c, (∀ v, ‖A.op v - B.op v‖ ≤ c * ‖v‖) →
        ∑ k, ‖g A k - g B k‖ ^ 2 ≤ 4 * (β ^ 2 * c ^ 2) := by
  have h0 (A : Obs V) : 0 < ‖A.hs e β‖ :=
    (Real.exp_pos _).trans_le (A.exp_le_hs e β ⟨0, Module.finrank_pos⟩)
  refine ⟨fun A => (((‖A.hs e β‖⁻¹ : ℝ) : ℂ) • A.hs e β).ofLp, fun A => ?_, fun A i => ?_,
    fun A B c h => ?_⟩
  --> A : Obs V  ⊢ ∑ k, ‖(fun A => (↑‖Obs.hs e β A‖⁻¹ • Obs.hs e β A).ofLp) A k‖ ^ 2 = 1
  · rw [← PiLp.norm_sq_eq_of_L2, norm_smul]; /-> ⊢ (‖↑‖Obs.hs e β A‖⁻¹‖ * ‖Obs.hs e β A‖) ^ 2 = 1 -/ simp [(h0 A).ne']
  --> A : Obs V;  i : Fin (Module.finrank ℂ V)
  --> ⊢ 2 * β * A.ev i - m - 1 ≤ 2 * β * ∑ k, A.form ((fun A => (↑‖Obs.hs e β A‖⁻¹ • Obs.hs e β A).ofLp) A k)
  · refine ((le_div_iff₀ (pow_pos (h0 A) 2)).2 (A.sum_form_hs e β hm i)).trans_eq ?_
    --> ⊢ (2 * β * ∑ k, A.form ((Obs.hs e β A).ofLp k)) / ‖Obs.hs e β A‖ ^ 2 = …
    simp only [Obs.form, PiLp.smul_apply, map_smul, inner_smul_left, inner_smul_right,
      Complex.conj_ofReal, Complex.re_ofReal_mul, ← mul_sum]
    --> ⊢ (2 * β * ∑ k, ⟪(Obs.hs e β A).ofLp k, A.op ((Obs.hs e β A).ofLp k)⟫.re) / ‖Obs.hs e β A‖ ^ 2 = 2 * β * (‖Obs.hs e β A‖⁻¹ * (‖Obs.hs e β A‖⁻¹ * ∑ i, ⟪(Obs.hs e β A).ofLp i, A.op ((Obs.hs e β A).ofLp i)⟫.re))
    ring
  --> A B : Obs V;  c : ℝ;  h : ∀ (v : V), ‖A.op v - B.op v‖ ≤ c * ‖v‖
  --> ⊢ ∑ k, ‖(fun A => (↑‖Obs.hs e β A‖⁻¹ • Obs.hs e β A).ofLp) A k - (fun A => (↑‖Obs.hs e β A‖⁻¹ • Obs.hs e β A).ofLp) B k‖ ^ 2 ≤ 4 * (β ^ 2 * c ^ 2)
  · have := normalize_sub_sq_le (h0 A) (h0 B) (A.hs_sub_le e β B h)
    --> this : ‖↑‖Obs.hs e β A‖⁻¹ • Obs.hs e β A - ↑‖Obs.hs e β B‖⁻¹ • Obs.hs e β B‖ ^ 2 ≤ 4 * (β ^ 2 * c ^ 2)
    rwa [PiLp.norm_sq_eq_of_L2] at this

end SYK

end
end

section -- SYK.Sys


/-! The model with dynamical couplings, and its energy bounds. -/

noncomputable section
namespace SYK
open scoped ComplexInnerProductSpace ComplexConjugate BigOperators
open Finset

/-- Majorana operators, and a qubit for each coupling. `Z I` is the coupling's sign, and `p I`
projects on the functions that are odd in it. -/
structure Sys (ε : ℝ) where
  ε_pos : 0 < ε
  ε_le : ε ≤ 1
  n : ℕ
  [neZero : NeZero n]
  V : Type
  [normed : NormedAddCommGroup V]
  [ips : InnerProductSpace ℂ V]
  [fd : FiniteDimensional ℂ V]
  [nt : Nontrivial V]
  M : Maj V n
  Z : Finset (Fin n) → Module.End ℂ V
  p : Finset (Fin n) → Module.End ℂ V
  Z_sym : ∀ I, (Z I).IsSymmetric
  p_sym : ∀ I, (p I).IsSymmetric
  Z_Z : ∀ I v, Z I (Z I v) = v
  p_p : ∀ I v, p I (p I v) = p I v
  p_Z : ∀ I v, p I (Z I v) = Z I v - Z I (p I v)
  Z_comm : ∀ I J v, Z I (Z J v) = Z J (Z I v)
  p_comm : ∀ I J v, p I (p J v) = p J (p I v)
  pZ_comm : ∀ I J, I ≠ J → ∀ v, p I (Z J v) = Z J (p I v)
  Z_γ : ∀ I a v, Z I (M.γ a v) = M.γ a (Z I v)
  p_γ : ∀ I a v, p I (M.γ a v) = M.γ a (p I v)

attribute [instance] Sys.neZero Sys.normed Sys.ips Sys.fd Sys.nt
attribute [simp] Sys.Z_Z Sys.p_p

/-- A large constant. -/
def big (ε : ℝ) : ℝ := max 100 (100 / ε)

theorem big_ge (ε : ℝ) : 100 ≤ big ε := le_max_left _ _
theorem big_pos (ε : ℝ) : 0 < big ε := by linarith [big_ge ε]

namespace Sys
variable {ε : ℝ} (S : Sys ε)

abbrev Edges := Finset (Finset (Fin S.n))

theorem n_pos : (0 : ℝ) < S.n := by exact_mod_cast NeZero.pos S.n

include S in
theorem big_mul : big ε * ε = 100 := by
  have := S.ε_pos
  --> this : 0 < ε
  rw [big, max_eq_right (le_div_self (by norm_num) this S.ε_le)]
  --> ⊢ 100 / ε * ε = 100
  field_simp

theorem Z_Γ (I J v) : S.Z I (S.M.Γ J v) = S.M.Γ J (S.Z I v) := S.M.comm_Γ (S.Z_γ I) J v
theorem p_Γ (I J v) : S.p I (S.M.Γ J v) = S.M.Γ J (S.p I v) := S.M.comm_Γ (S.p_γ I) J v

@[simp] theorem norm_Z (I v) : ‖S.Z I v‖ = ‖v‖ := norm_of_invol (S.Z_sym I) (S.Z_Z I) v

theorem re_inner_p (I v) : (⟪v, S.p I v⟫).re = ‖S.p I v‖ ^ 2 := by
  rw [← re_inner_self, S.p_sym I, p_p]

theorem norm_p (I v) : ‖S.p I v‖ ≤ ‖v‖ := by
  have := re_inner_le v (S.p I v)
  --> this : ⟪v, (S.p I) v⟫.re ≤ ‖v‖ * ‖(S.p I) v‖
  rw [re_inner_p] at this
  --> this : ‖(S.p I) v‖ ^ 2 ≤ ‖v‖ * ‖(S.p I) v‖
  nlinarith [norm_nonneg v]

theorem inner_Z (I v w) : ⟪v, S.Z I w⟫ = ⟪S.Z I (S.p I v), w⟫ + ⟪v, S.Z I (S.p I w)⟫ := by
  rw [S.Z_sym I, S.p_sym I, p_Z, ← inner_add_right, sub_add_cancel]

def h (I : Finset (Fin S.n)) : Module.End ℂ S.V := (ε : ℂ) • S.p I - (cf I : ℂ) • (S.Z I * S.M.Γ I)

theorem h_apply (I v) : S.h I v = (ε : ℂ) • S.p I v - (cf I : ℂ) • S.Z I (S.M.Γ I v) := rfl

theorem h_sym (I) : (S.h I).IsSymmetric := fun v w => by
  --> ⊢ ⟪(S.h I) v, w⟫ = ⟪v, (S.h I) w⟫
  simp only [h_apply, inner_sub_left, inner_sub_right, inner_smul_left, inner_smul_right,
    Complex.conj_ofReal]
  --> ⊢ ↑ε * ⟪(S.p I) v, w⟫ - ↑(cf I) * ⟪(S.Z I) ((S.M.Γ I) v), w⟫ = ↑ε * ⟪v, (S.p I) w⟫ - ↑(cf I) * ⟪v, (S.Z I) ((S.M.Γ I) w)⟫
  rw [S.p_sym I, S.Z_sym I, S.M.Γ_sym I, Z_Γ]

theorem sum_h_sym (J : S.Edges) : (∑ I ∈ J, S.h I).IsSymmetric :=
  LinearMap.isSymmetric_sum _ fun I _ => S.h_sym I

def total : Obs S.V := ⟨0 - ∑ I, S.h I, .sub .zero (S.sum_h_sym _)⟩

/-- The top eigenvalue of the Hamiltonian minus `ε` times the number operator. -/
def E : ℝ := S.total.ev S.total.exists_top.choose

/-- The excitation energy, with only the hyperedges in `J`. -/
def K (J : S.Edges) : Obs S.V :=
  ⟨(S.E : ℂ) • 1 + ∑ I ∈ J, S.h I, .add (.smul (Complex.conj_ofReal _) .one) (S.sum_h_sym J)⟩

theorem K_apply (J v) : (S.K J).op v = (S.E : ℂ) • v + ∑ I ∈ J, S.h I v := by simp [K]

/-- The expectation of one term of the Hamiltonian. -/
def term (I : Finset (Fin S.n)) (v : S.V) : ℝ := cf I * (⟪v, S.Z I (S.M.Γ I v)⟫).re

theorem term_eq (I v) : S.term I v = 2 * cf I * (⟪S.M.Γ I v, S.Z I (S.p I v)⟫).re := by
  rw [term, inner_Z, Complex.add_re, re_inner_comm, p_Γ, Z_Γ, ← S.M.Γ_sym I]
  --> ⊢ cf I * (… + ⟪(S.M.Γ I) v, (S.Z I) ((S.p I) v)⟫.re) = 2 * cf I * ⟪(S.M.Γ I) v, (S.Z I) ((S.p I) v)⟫.re
  ring

theorem form_K (J v) :
    (S.K J).form v = S.E * ‖v‖ ^ 2 + ∑ I ∈ J, (ε * ‖S.p I v‖ ^ 2 - S.term I v) := by
  simp only [Obs.form, K_apply, h_apply, inner_add_right, inner_sub_right, inner_smul_right,
    inner_sum, Complex.add_re, Complex.sub_re, Complex.re_sum, Complex.re_ofReal_mul, re_inner_self,
    re_inner_p, term]

theorem K_univ (v) : (S.K univ).op v = (S.E : ℂ) • v - S.total.op v := by simp [K, total]

theorem exists_ground : ∃ v, ‖v‖ = 1 ∧ (S.K univ).op v = 0 :=
  ⟨S.total.b S.total.exists_top.choose, by simp, by rw [K_univ, Obs.op_b, E, sub_self]⟩

theorem K_univ_nonneg (v) : 0 ≤ (S.K univ).form v := by
  rw [Obs.form, K_univ, inner_sub_right, inner_smul_right, Complex.sub_re, Complex.re_ofReal_mul,
    re_inner_self, sub_nonneg]
  --> ⊢ ⟪v, S.total.op v⟫.re ≤ S.E * ‖v‖ ^ 2
  exact S.total.exists_top.choose_spec.2 v

attribute [irreducible] E K h

theorem comm_K {B : Module.End ℂ S.V} {J : S.Edges} (hB : ∀ I ∈ J, ∀ v, B (S.h I v) = S.h I (B v))
    (v) : B ((S.K J).op v) = (S.K J).op (B v) := by
  simp only [K_apply, map_add, map_smul, map_sum]
  --> ⊢ ↑S.E • B v + ∑ x ∈ J, B ((S.h x) v) = ↑S.E • B v + ∑ I ∈ J, (S.h I) (B v)
  rw [sum_congr rfl fun I hI => hB I hI v]

theorem Z_K {I} {J : S.Edges} (hI : I ∉ J) (v) : S.Z I ((S.K J).op v) = (S.K J).op (S.Z I v) :=
  S.comm_K (fun I' h v => by
    --> ⊢ (S.Z I) ((S.h I') v) = (S.h I') ((S.Z I) v)
    simp only [h_apply, map_sub, map_smul]
    --> ⊢ ↑ε • (S.Z I) ((S.p I') v) - ↑(cf I') • (S.Z I) ((S.Z I') ((S.M.Γ I') v)) = ↑ε • (S.p I') ((S.Z I) v) - ↑(cf I') • (S.Z I') ((S.M.Γ I') ((S.Z I) v))
    rw [S.pZ_comm I' I (by grind), S.Z_comm I, Z_Γ]) v

theorem p_K {I} {J : S.Edges} (hI : I ∉ J) (v) : S.p I ((S.K J).op v) = (S.K J).op (S.p I v) :=
  S.comm_K (fun I' h v => by
    --> ⊢ (S.p I) ((S.h I') v) = (S.h I') ((S.p I) v)
    simp only [h_apply, map_sub, map_smul]
    --> ⊢ ↑ε • (S.p I) ((S.p I') v) - ↑(cf I') • (S.p I) ((S.Z I') ((S.M.Γ I') v)) = ↑ε • (S.p I') ((S.p I) v) - ↑(cf I') • (S.Z I') ((S.M.Γ I') ((S.p I) v))
    rw [S.pZ_comm I I' (by grind), S.p_comm I, p_Γ]) v

theorem γ_K (J : S.Edges) (a v) :
    S.M.γ a ((S.K (J \ str a)).op v) = (S.K (J \ str a)).op (S.M.γ a v) := by
  refine S.comm_K (fun I h v => ?_) v
  --> I : Finset (Fin S.n);  h : I ∈ J \ str a  ⊢ (S.M.γ a) ((S.h I) v) = (S.h I) ((S.M.γ a) v)
  simp only [h_apply, map_sub, map_smul, p_γ]
  --> ⊢ ↑ε • (S.M.γ a) ((S.p I) v) - ↑(cf I) • (S.M.γ a) ((S.Z I) ((S.M.Γ I) v)) = ↑ε • (S.M.γ a) ((S.p I) v) - ↑(cf I) • (S.Z I) ((S.M.Γ I) ((S.M.γ a) v))
  rw [mem_sdiff, mem_str] at h
  --> h : I ∈ J ∧ ¬(a ∈ I ∧ (#I = 2 ∨ #I = 4))
  by_cases hI : #I = 2 ∨ #I = 4
  --> hI : #I = 2 ∨ #I = 4
  · rw [← Z_γ, S.M.γ_Γ_of_notMem (by tauto) (by grind)]
  --> hI : ¬(#I = 2 ∨ #I = 4)
  · simp_all [cf]

theorem K_nonneg (J v) : 0 ≤ (S.K J).form v := by
  rw [← compl_compl J]
  --> ⊢ 0 ≤ (S.K Jᶜᶜ).form v
  induction Jᶜ using Finset.induction_on generalizing v with
  --> ⊢ 0 ≤ (S.K ∅ᶜ).form v
  | empty => simpa using S.K_univ_nonneg v
  | insert I s hI ih =>
    --> I : Finset (Fin S.n);  s : Finset (Finset (Fin S.n));  hI : I ∉ s
    --> ih : ∀ (v : S.V), 0 ≤ (S.K sᶜ).form v  ⊢ 0 ≤ (S.K (insert I s)ᶜ).form v
    rw [← insert_compl_insert hI] at ih
    --> ih : ∀ (v : S.V), 0 ≤ (S.K (insert I (insert I s)ᶜ)).form v
    have hI : I ∉ (insert I s)ᶜ := by simp
    generalize (insert I s)ᶜ = J at *
    --> J : Finset (Finset (Fin S.n));  ih : ∀ (v : S.V), 0 ≤ (S.K (insert I J)).form v;  hI : I ∉ J
    --> ⊢ 0 ≤ (S.K J).form v
    have key (w) (hw : S.p I w = 0) : 0 ≤ (S.K J).form w := by
      have := ih w
      --> this : 0 ≤ (S.K (insert I J)).form w
      rw [form_K, sum_insert hI, term_eq, hw] at this
      --> this : 0 ≤ S.E * ‖w‖ ^ 2 + (ε * ‖0‖ ^ 2 - 2 * cf I * ⟪(S.M.Γ I) w, (S.Z I) 0⟫.re + ∑ x ∈ J, (ε * ‖(S.p x) w‖ ^ 2 - S.term x w))
      simpa [form_K] using this
    have h1 := key (v - S.p I v) (by simp)
    --> h1 : 0 ≤ (S.K J).form (v - (S.p I) v)
    have h2 := key (S.Z I (S.p I v)) (by simp [p_Z])
    --> h2 : 0 ≤ (S.K J).form ((S.Z I) ((S.p I) v))
    rw [Obs.form, ← S.Z_K hI, S.Z_sym I, Z_Z, ← S.p_K hI, S.p_sym I, p_p] at h2
    --> h2 : 0 ≤ ⟪v, (S.p I) ((S.K J).op v)⟫.re
    simp [Obs.form, ← S.p_K hI, S.p_sym I _ _] at h1
    --> h1 : ⟪v, (S.p I) ((S.K J).op v)⟫.re ≤ ⟪v, (S.K J).op v⟫.re
    exact h2.trans h1

theorem term_le (I v) : S.term I v ≤ ε / 2 * ‖S.p I v‖ ^ 2 + big ε / 50 * ‖v‖ ^ 2 * cf I ^ 2 := by
  have := cf_nonneg I
  --> this : 0 ≤ cf I
  grw [term_eq, re_inner_le, norm_Z, Maj.norm_Γ]
  --> ⊢ 2 * cf I * (‖v‖ * ‖(S.p I) v‖) ≤ ε / 2 * ‖(S.p I) v‖ ^ 2 + big ε / 50 * ‖v‖ ^ 2 * cf I ^ 2
  have h := S.ε_pos
  --> h : 0 < ε
  refine le_of_mul_le_mul_left ?_ h
  --> ⊢ ε * (2 * cf I * (‖v‖ * ‖(S.p I) v‖)) ≤ ε * (ε / 2 * ‖(S.p I) v‖ ^ 2 + big ε / 50 * ‖v‖ ^ 2 * cf I ^ 2)
  linear_combination (1 / 2) * sq_nonneg (ε * ‖S.p I v‖ - 2 * cf I * ‖v‖) -
    (‖v‖ ^ 2 * cf I ^ 2 / 50) * S.big_mul

theorem form_sdiff (J t : S.Edges) (v) :
    ε / 2 * ∑ I ∈ J ∩ t, ‖S.p I v‖ ^ 2 + (S.K (J \ t)).form v ≤
      (S.K J).form v + big ε / 50 * ‖v‖ ^ 2 * ∑ I ∈ J ∩ t, cf I ^ 2 := by
  have := sum_le_sum (s := J ∩ t) fun I _ => S.term_le I v
  --> this : ∑ i ∈ J ∩ t, S.term i v ≤ ∑ i ∈ J ∩ t, (ε / 2 * ‖(S.p i) v‖ ^ 2 + big ε / 50 * ‖v‖ ^ 2 * cf i ^ 2)
  rw [form_K, form_K, ← sum_inter_add_sum_sdiff J t]
  --> ⊢ … + (S.E * ‖v‖ ^ 2 + ∑ I ∈ J \ t, (ε * ‖(S.p I) v‖ ^ 2 - S.term I v)) ≤ S.E * ‖v‖ ^ 2 + (∑ x ∈ J ∩ t, (ε * ‖(S.p x) v‖ ^ 2 - S.term x v) + ∑ x ∈ J \ t, (ε * ‖(S.p x) v‖ ^ 2 - S.term x v)) + …
  simp only [sum_add_distrib, sum_sub_distrib, ← mul_sum] at *
  --> this : ∑ i ∈ J ∩ t, S.term i v ≤ ε / 2 * ∑ i ∈ J ∩ t, ‖(S.p i) v‖ ^ 2 + big ε / 50 * ‖v‖ ^ 2 * ∑ i ∈ J ∩ t, cf i ^ 2
  --> ⊢ … + (S.E * ‖v‖ ^ 2 + (ε * ∑ I ∈ J \ t, ‖(S.p I) v‖ ^ 2 - ∑ x ∈ J \ t, S.term x v)) ≤ S.E * ‖v‖ ^ 2 + (ε * ∑ I ∈ J ∩ t, ‖(S.p I) v‖ ^ 2 - ∑ x ∈ J ∩ t, S.term x v + (ε * ∑ I ∈ J \ t, ‖(S.p I) v‖ ^ 2 - ∑ x ∈ J \ t, S.term x v)) + …
  linarith

theorem sum_p_le (J t : S.Edges) (v) :
    ∑ I ∈ J ∩ t, ‖S.p I v‖ ^ 2 ≤
      big ε ^ 2 / 2500 * ((S.K J).gn v ^ 2 + ‖v‖ ^ 2 * ∑ I ∈ J ∩ t, cf I ^ 2) := by
  have h := S.form_sdiff J t v
  --> h : ε / 2 * ∑ I ∈ J ∩ t, ‖(S.p I) v‖ ^ 2 + (S.K (J \ t)).form v ≤ (S.K J).form v + big ε / 50 * ‖v‖ ^ 2 * ∑ I ∈ J ∩ t, cf I ^ 2
  grw [← S.K_nonneg (J \ t) v, Obs.form_le_gn] at h
  --> h : ε / 2 * ∑ I ∈ J ∩ t, ‖(S.p I) v‖ ^ 2 + 0 ≤ (S.K J).gn v ^ 2 + big ε / 50 * ‖v‖ ^ 2 * ∑ I ∈ J ∩ t, cf I ^ 2
  have hb := big_ge ε
  --> hb : 100 ≤ big ε
  have h2 : 0 ≤ big ε * (S.K J).gn v ^ 2 := by positivity
  linear_combination (big ε / 50) * h - (∑ I ∈ J ∩ t, ‖S.p I v‖ ^ 2) / 100 * S.big_mul +
    (big ε * (S.K J).gn v ^ 2 / 2500) * hb + h2 / 50

theorem sum_p_le' (J : S.Edges) (v) :
    ∑ I ∈ J, ‖S.p I v‖ ^ 2 ≤ big ε ^ 2 / 2500 * ((S.K J).gn v ^ 2 + ‖v‖ ^ 2 * (25 * S.n)) := by
  have := S.sum_p_le J univ v
  --> this : ∑ I ∈ J ∩ univ, ‖(S.p I) v‖ ^ 2 ≤ big ε ^ 2 / 2500 * ((S.K J).gn v ^ 2 + ‖v‖ ^ 2 * ∑ I ∈ J ∩ univ, cf I ^ 2)
  grw [inter_univ, sum_cf] at this
  --> this : ∑ I ∈ J, ‖(S.p I) v‖ ^ 2 ≤ big ε ^ 2 / 2500 * ((S.K J).gn v ^ 2 + ‖v‖ ^ 2 * (25 * ↑S.n))
  exact this

/-- The norm of `1 + N`, where `N` counts the excited couplings in `s`. -/
def ν (s : S.Edges) (v : S.V) : ℝ := √(‖v‖ ^ 2 + ∑ I ∈ s, ‖S.p I v‖ ^ 2)

theorem ν_nonneg (s v) : 0 ≤ S.ν s v := Real.sqrt_nonneg _
theorem ν_sq (s v) : S.ν s v ^ 2 = ‖v‖ ^ 2 + ∑ I ∈ s, ‖S.p I v‖ ^ 2 := Real.sq_sqrt (by positivity)
theorem norm_le_ν (s v) : ‖v‖ ≤ S.ν s v := Real.le_sqrt_of_sq_le (by simp; /-> ⊢ 0 ≤ ∑ I ∈ s, ‖(S.p I) v‖ ^ 2 -/ positivity)
theorem ν_γ (s a v) : S.ν s (S.M.γ a v) = S.ν s v := by simp [ν, p_γ]

theorem ν_le (J : S.Edges) (a v) : S.ν (J ∩ str a) v ≤ big ε * (S.K J).gn v := by
  have hb := big_ge ε
  --> hb : 100 ≤ big ε
  have := (S.K J).gn_nonneg v
  --> this : 0 ≤ (S.K J).gn v
  refine le_of_sq_le_sq ?_ (by positivity)
  --> ⊢ S.ν (J ∩ str a) v ^ 2 ≤ (big ε * (S.K J).gn v) ^ 2
  grw [ν_sq, sum_p_le, sum_str_cf inter_subset_right, (S.K J).norm_le_gn v]
  --> ⊢ (S.K J).gn v ^ 2 + big ε ^ 2 / 2500 * ((S.K J).gn v ^ 2 + (S.K J).gn v ^ 2 * 25) ≤ (big ε * (S.K J).gn v) ^ 2
  have h2 : 100 ^ 2 * (S.K J).gn v ^ 2 ≤ big ε ^ 2 * (S.K J).gn v ^ 2 := by gcongr
  linarith [sq_nonneg ((S.K J).gn v)]

theorem sum_ν_le (J : S.Edges) (v) :
    ∑ a, S.ν (J ∩ str a) v ^ 2 ≤ big ε ^ 2 * (S.n * ‖v‖ ^ 2 + (S.K J).gn v ^ 2) := by
  have hb := big_ge ε
  --> hb : 100 ≤ big ε
  have : ∑ a, ∑ I ∈ J ∩ str a, ‖S.p I v‖ ^ 2 ≤ 4 * ∑ I ∈ J, ‖S.p I v‖ ^ 2 := by
    simp only [inter_comm J, ← sum_ite_mem]
    --> ⊢ (∑ x, ∑ i ∈ str x, if i ∈ J then ‖(S.p i) v‖ ^ 2 else 0) ≤ 4 * ∑ I ∈ J, ‖(S.p I) v‖ ^ 2
    rw [sum_sum_str, ← Fintype.sum_ite_mem J, mul_sum]
    --> ⊢ (∑ I, if #I = 2 ∨ #I = 4 then ↑(#I) * if I ∈ J then ‖(S.p I) v‖ ^ 2 else 0 else 0) ≤ ∑ i, 4 * …
    refine sum_le_sum fun I _ => ?_
    --> I : Finset (Fin S.n);  x✝ : I ∈ univ
    --> ⊢ (if #I = 2 ∨ #I = 4 then … else 0) ≤ 4 * if I ∈ J then ‖(S.p I) v‖ ^ 2 else 0
    split
    --> h✝ : #I = 2 ∨ #I = 4
    --> ⊢ (↑(#I) * if I ∈ J then ‖(S.p I) v‖ ^ 2 else 0) ≤ 4 * if I ∈ J then ‖(S.p I) v‖ ^ 2 else 0
    · gcongr; norm_cast; /-> ⊢ #I ≤ 4 -/ omega
    --> h✝ : ¬(#I = 2 ∨ #I = 4)  ⊢ 0 ≤ 4 * if I ∈ J then ‖(S.p I) v‖ ^ 2 else 0
    · positivity
  simp only [ν_sq, sum_add_distrib, sum_const, card_univ, Fintype.card_fin, nsmul_eq_mul]
  --> ⊢ ↑S.n * ‖v‖ ^ 2 + ∑ x, ∑ I ∈ J ∩ str x, ‖(S.p I) v‖ ^ 2 ≤ big ε ^ 2 * (↑S.n * ‖v‖ ^ 2 + (S.K J).gn v ^ 2)
  grw [this, sum_p_le']
  --> ⊢ ↑S.n * ‖v‖ ^ 2 + 4 * (big ε ^ 2 / 2500 * ((S.K J).gn v ^ 2 + ‖v‖ ^ 2 * (25 * ↑S.n))) ≤ …
  have h2 : 100 ^ 2 * (S.n * ‖v‖ ^ 2) ≤ big ε ^ 2 * (S.n * ‖v‖ ^ 2) := by gcongr
  have h3 : 0 ≤ S.n * ‖v‖ ^ 2 := by positivity
  linarith [sq_nonneg (big ε * (S.K J).gn v)]

theorem form_cav_le (J : S.Edges) (a v) : (S.K (J \ str a)).form v ≤ big ε * (S.K J).gn v ^ 2 := by
  have h := S.form_sdiff J (str a) v
  --> h : ε / 2 * ∑ I ∈ J ∩ str a, ‖(S.p I) v‖ ^ 2 + (S.K (J \ str a)).form v ≤ (S.K J).form v + big ε / 50 * ‖v‖ ^ 2 * ∑ I ∈ J ∩ str a, cf I ^ 2
  have hb := big_ge ε
  --> hb : 100 ≤ big ε
  have := S.ε_pos
  --> this : 0 < ε
  grw [(S.K J).form_le_gn, sum_str_cf inter_subset_right, (S.K J).norm_le_gn v] at h
  --> h : … ≤ (S.K J).gn v ^ 2 + big ε / 50 * (S.K J).gn v ^ 2 * 25
  have h2 : 0 ≤ ε / 2 * ∑ I ∈ J ∩ str a, ‖S.p I v‖ ^ 2 := by positivity
  nlinarith [sq_nonneg ((S.K J).gn v)]

/-- The bound on a Skorokhod integral. -/
theorem creation_le (s : S.Edges) (u : Finset (Fin S.n) → S.V) :
    ‖∑ I ∈ s, S.p I (S.Z I (u I))‖ ^ 2 ≤ ∑ I ∈ s, ‖u I‖ ^ 2 + ∑ J ∈ s, ∑ I ∈ s, ‖S.p J (u I)‖ ^ 2 := by
  have key (I J) : (⟪S.p I (S.Z I (u I)), S.p J (S.Z J (u J))⟫).re ≤
      (if I = J then ‖u I‖ ^ 2 else 0) + (‖S.p J (u I)‖ ^ 2 + ‖S.p I (u J)‖ ^ 2) / 2 := by
    split_ifs with h
    --> h : I = J  ⊢ … ≤ ‖u I‖ ^ 2 + …
    · subst h
      --> ⊢ ⟪(S.p I) ((S.Z I) (u I)), (S.p I) ((S.Z I) (u I))⟫.re ≤ ‖u I‖ ^ 2 + (‖(S.p I) (u I)‖ ^ 2 + ‖(S.p I) (u I)‖ ^ 2) / 2
      grw [re_inner_self, S.norm_p I (S.Z I _), norm_Z]
      --> ⊢ ‖u I‖ ^ 2 ≤ ‖u I‖ ^ 2 + (‖(S.p I) (u I)‖ ^ 2 + ‖(S.p I) (u I)‖ ^ 2) / 2
      simp
    --> h : ¬I = J
    --> ⊢ ⟪(S.p I) ((S.Z I) (u I)), (S.p J) ((S.Z J) (u J))⟫.re ≤ 0 + (‖(S.p J) (u I)‖ ^ 2 + ‖(S.p I) (u J)‖ ^ 2) / 2
    rw [S.p_sym I, S.Z_sym I, S.p_comm, S.pZ_comm _ _ h, ← S.pZ_comm J I (Ne.symm h), S.Z_comm,
      ← S.p_sym J, ← S.Z_sym J]
    --> ⊢ ⟪(S.Z J) ((S.p J) (u I)), (S.Z I) ((S.p I) (u J))⟫.re ≤ 0 + (‖(S.p J) (u I)‖ ^ 2 + ‖(S.p I) (u J)‖ ^ 2) / 2
    grw [re_inner_le, norm_Z, norm_Z]
    --> ⊢ ‖(S.p J) (u I)‖ * ‖(S.p I) (u J)‖ ≤ 0 + (‖(S.p J) (u I)‖ ^ 2 + ‖(S.p I) (u J)‖ ^ 2) / 2
    linarith [sq_nonneg (‖S.p J (u I)‖ - ‖S.p I (u J)‖)]
  rw [← re_inner_self, sum_inner]
  --> ⊢ (∑ i ∈ s, ⟪(S.p i) ((S.Z i) (u i)), ∑ I ∈ s, (S.p I) ((S.Z I) (u I))⟫).re ≤ …
  simp only [inner_sum, Complex.re_sum]
  --> ⊢ ∑ x ∈ s, ∑ i ∈ s, ⟪(S.p x) ((S.Z x) (u x)), (S.p i) ((S.Z i) (u i))⟫.re ≤ …
  refine (sum_le_sum fun I _ => sum_le_sum fun J _ => key I J).trans_eq ?_
  --> ⊢ ∑ i ∈ s, ∑ i_1 ∈ s, ((if i = i_1 then ‖u i‖ ^ 2 else 0) + (‖(S.p i_1) (u i)‖ ^ 2 + ‖(S.p i) (u i_1)‖ ^ 2) / 2) = …
  simp only [sum_add_distrib, ← sum_div]
  --> ⊢ (∑ x ∈ s, ∑ x_1 ∈ s, if x = x_1 then ‖u x‖ ^ 2 else 0) + (∑ x ∈ s, ∑ x_1 ∈ s, ‖(S.p x_1) (u x)‖ ^ 2 + ∑ x ∈ s, ∑ x_1 ∈ s, ‖(S.p x) (u x_1)‖ ^ 2) / 2 = …
  rw [sum_comm (f := fun I J => ‖S.p J (u I)‖ ^ 2)]
  --> ⊢ … + (∑ y ∈ s, ∑ x ∈ s, ‖(S.p y) (u x)‖ ^ 2 + …) / 2 = …
  simp

end Sys

/-- The square function of a family of operators. -/
def sqf {V : Type} [NormedAddCommGroup V] {n : ℕ} (s : Finset (Finset (Fin n)))
    (Y : Finset (Fin n) → V → V) (v : V) : ℝ := ∑ I ∈ s, cf I ^ 2 * ‖Y I v‖ ^ 2

namespace Sys
variable {ε : ℝ} (S : Sys ε)

theorem sum_mul_p_le (s : S.Edges) {f : Finset (Fin S.n) → ℝ} {A : ℝ} (hA : 0 ≤ A)
    (h : ∑ I ∈ s, f I ^ 2 ≤ A ^ 2) (v) : ∑ I ∈ s, f I * ‖S.p I v‖ ≤ A * S.ν s v := by
  grw [Real.sum_mul_le_sqrt_mul_sqrt, h, Real.sqrt_sq hA, ν]
  --> ⊢ A * √(∑ i ∈ s, ‖(S.p i) v‖ ^ 2) ≤ A * √(‖v‖ ^ 2 + ∑ I ∈ s, ‖(S.p I) v‖ ^ 2)
  gcongr
  --> ⊢ ∑ i ∈ s, ‖(S.p i) v‖ ^ 2 ≤ ‖v‖ ^ 2 + ∑ I ∈ s, ‖(S.p I) v‖ ^ 2
  simp

theorem series_le (s : S.Edges) (Y : Finset (Fin S.n) → S.V → S.V)
    (hp : ∀ I, ∀ J ∈ s, ∀ v, S.p J (Y I v) = Y I (S.p J v))
    (hZ : ∀ I ∈ s, ∀ v, S.Z I (Y I v) = Y I (S.Z I v))
    (hs : ∀ I v w, ‖⟪v, Y I w⟫‖ = ‖⟪Y I v, w⟫‖) {χ φ : S.V} {A B : ℝ} (hA : 0 ≤ A) (hB : 0 ≤ B)
    (h1 : sqf s Y χ ≤ A ^ 2) (h2 : sqf s Y φ + ∑ J ∈ s, sqf s Y (S.p J φ) ≤ B ^ 2) :
    ‖⟪χ, ∑ I ∈ s, (cf I : ℂ) • S.Z I (Y I φ)⟫‖ ≤ A * S.ν s φ + ‖χ‖ * B := by
  have : ∑ I ∈ s, (cf I : ℂ) • S.Z I (Y I φ) = ∑ I ∈ s, (cf I : ℂ) • S.Z I (S.p I (Y I φ)) +
      ∑ I ∈ s, S.p I (S.Z I ((cf I : ℂ) • Y I φ)) := by simp [p_Z, smul_sub]
  rw [this, inner_add_right]
  --> ⊢ ‖⟪χ, ∑ I ∈ s, ↑(cf I) • (S.Z I) ((S.p I) (Y I φ))⟫ + ⟪χ, ∑ I ∈ s, (S.p I) ((S.Z I) (↑(cf I) • Y I φ))⟫‖ ≤ A * S.ν s φ + ‖χ‖ * B
  refine norm_add_le_of_le ?_ ?_
  --> ⊢ ‖⟪χ, ∑ I ∈ s, ↑(cf I) • (S.Z I) ((S.p I) (Y I φ))⟫‖ ≤ A * S.ν s φ
  · grw [← S.sum_mul_p_le s (f := fun I => cf I * ‖Y I χ‖) hA (by simpa [sqf, mul_pow] using h1),
      inner_sum]
    --> ⊢ ‖∑ i ∈ s, ⟪χ, ↑(cf i) • (S.Z i) ((S.p i) (Y i φ))⟫‖ ≤ ∑ I ∈ s, cf I * ‖Y I χ‖ * ‖(S.p I) φ‖
    refine norm_sum_le_of_le _ fun I hI => ?_
    --> I : Finset (Fin S.n);  hI : I ∈ s
    --> ⊢ ‖⟪χ, ↑(cf I) • (S.Z I) ((S.p I) (Y I φ))⟫‖ ≤ cf I * ‖Y I χ‖ * ‖(S.p I) φ‖
    have := cf_nonneg I
    --> this : 0 ≤ cf I
    grw [inner_smul_right, norm_mul, hp I I hI, hZ I hI, hs, norm_inner_le_norm, norm_Z,
      Complex.norm_of_nonneg this, mul_assoc]
  --> ⊢ ‖⟪χ, ∑ I ∈ s, (S.p I) ((S.Z I) (↑(cf I) • Y I φ))⟫‖ ≤ ‖χ‖ * B
  · grw [norm_inner_le_norm]
    --> ⊢ ‖χ‖ * ‖∑ I ∈ s, (S.p I) ((S.Z I) (↑(cf I) • Y I φ))‖ ≤ ‖χ‖ * B
    gcongr
    --> ⊢ ‖∑ I ∈ s, (S.p I) ((S.Z I) (↑(cf I) • Y I φ))‖ ≤ B
    refine le_of_sq_le_sq ((S.creation_le s _).trans (le_of_eq_of_le ?_ h2)) hB
    --> ⊢ ∑ I ∈ s, ‖↑(cf I) • Y I φ‖ ^ 2 + ∑ J ∈ s, ∑ I ∈ s, ‖(S.p J) (↑(cf I) • Y I φ)‖ ^ 2 = sqf s Y φ + ∑ J ∈ s, sqf s Y ((S.p J) φ)
    simp +contextual [sqf, norm_smul, mul_pow, hp]

/-- Some terms of the Hamiltonian. -/
def H (s : S.Edges) (v : S.V) : S.V := ∑ I ∈ s, (cf I : ℂ) • S.Z I (S.M.Γ I v)

theorem norm_H (J : S.Edges) (a v) : ‖S.H (J ∩ str a) v‖ ≤ 10 * big ε * (S.K J).gn v := by
  grw [mul_assoc, ← S.ν_le J a]
  --> ⊢ ‖S.H (J ∩ str a) v‖ ≤ 10 * S.ν (J ∩ str a) v
  have key (w) : sqf (J ∩ str a) (S.M.Γ ·) w ≤ 25 * ‖w‖ ^ 2 := by
    simp only [sqf, Maj.norm_Γ, ← sum_mul]
    --> ⊢ (∑ i ∈ J ∩ str a, cf i ^ 2) * ‖w‖ ^ 2 ≤ 25 * ‖w‖ ^ 2
    grw [sum_str_cf inter_subset_right]
  generalize J ∩ str a = s at *
  --> s : S.Edges;  key : ∀ (w : S.V), sqf s (fun x => ⇑(S.M.Γ x)) w ≤ 25 * ‖w‖ ^ 2
  --> ⊢ ‖S.H s v‖ ≤ 10 * S.ν s v
  have h0 := S.ν_nonneg s v
  --> h0 : 0 ≤ S.ν s v
  have := S.series_le s (S.M.Γ ·) (by simp [p_Γ]) (by simp [Z_Γ]) (fun I v w => by rw [S.M.Γ_sym I])
    (χ := S.H s v) (φ := v) (A := 5 * ‖S.H s v‖) (B := 5 * S.ν s v) (by positivity) (by positivity)
    (by grw [key]; linarith) (by
      --> ⊢ sqf s (fun x => ⇑(S.M.Γ x)) v + ∑ J ∈ s, sqf s (fun x => ⇑(S.M.Γ x)) ((S.p J) v) ≤ (5 * S.ν s v) ^ 2
      grw [key, sum_le_sum fun J _ => key _, ← mul_sum, mul_pow, ν_sq]; /-> ⊢ 25 * ‖v‖ ^ 2 + 25 * ∑ i ∈ s, ‖(S.p i) v‖ ^ 2 ≤ 5 ^ 2 * (‖v‖ ^ 2 + ∑ I ∈ s, ‖(S.p I) v‖ ^ 2) -/ linarith)
  --> this : ‖⟪S.H s v, ∑ I ∈ s, ↑(cf I) • (S.Z I) ((S.M.Γ I) v)⟫‖ ≤ 5 * ‖S.H s v‖ * S.ν s v + ‖S.H s v‖ * (5 * S.ν s v)
  rw [← H] at this
  --> this : ‖⟪S.H s v, S.H s v⟫‖ ≤ 5 * ‖S.H s v‖ * S.ν s v + ‖S.H s v‖ * (5 * S.ν s v)
  simp at this
  --> this : ‖S.H s v‖ ^ 2 ≤ 5 * ‖S.H s v‖ * S.ν s v + ‖S.H s v‖ * (5 * S.ν s v)
  nlinarith

theorem K_split (J t : S.Edges) (v) :
    (S.K J).op v = (S.K (J \ t)).op v + (ε : ℂ) • ∑ I ∈ J ∩ t, S.p I v - S.H (J ∩ t) v := by
  rw [K_apply, K_apply, ← sum_inter_add_sum_sdiff J t]
  --> ⊢ ↑S.E • v + (∑ x ∈ J ∩ t, (S.h x) v + ∑ x ∈ J \ t, (S.h x) v) = ↑S.E • v + ∑ I ∈ J \ t, (S.h I) v + ↑ε • ∑ I ∈ J ∩ t, (S.p I) v - S.H (J ∩ t) v
  simp only [h_apply, sum_sub_distrib, smul_sum, H]
  --> ⊢ ↑S.E • v + (∑ x ∈ J ∩ t, ↑ε • (S.p x) v - ∑ x ∈ J ∩ t, ↑(cf x) • (S.Z x) ((S.M.Γ x) v) + (∑ x ∈ J \ t, ↑ε • (S.p x) v - ∑ x ∈ J \ t, ↑(cf x) • (S.Z x) ((S.M.Γ x) v))) = ↑S.E • v + (∑ x ∈ J \ t, ↑ε • (S.p x) v - ∑ x ∈ J \ t, ↑(cf x) • (S.Z x) ((S.M.Γ x) v)) + ∑ x ∈ J ∩ t, ↑ε • (S.p x) v - ∑ x ∈ J ∩ t, ↑(cf x) • (S.Z x) ((S.M.Γ x) v)
  abel

theorem K_γ (J : S.Edges) (a v) :
    (S.K J).op (S.M.γ a v) = S.M.γ a ((S.K J).op v + (2 : ℂ) • S.H (J ∩ str a) v) := by
  have : S.H (J ∩ str a) (S.M.γ a v) = -S.M.γ a (S.H (J ∩ str a) v) := by
    simp only [H, map_sum, map_smul, ← sum_neg_distrib]
    --> ⊢ ∑ I ∈ J ∩ str a, ↑(cf I) • (S.Z I) ((S.M.Γ I) ((S.M.γ a) v)) = ∑ x ∈ J ∩ str a, -(↑(cf x) • (S.M.γ a) ((S.Z x) ((S.M.Γ x) v)))
    refine sum_congr rfl fun I hI => ?_
    --> I : Finset (Fin S.n);  hI : I ∈ J ∩ str a
    --> ⊢ ↑(cf I) • (S.Z I) ((S.M.Γ I) ((S.M.γ a) v)) = -(↑(cf I) • (S.M.γ a) ((S.Z I) ((S.M.Γ I) v)))
    simp [← Z_γ, S.M.γ_Γ_of_mem (mem_inter.1 hI).2]
  simp only [S.K_split J (str a), map_add, map_sub, map_smul, map_sum, γ_K, p_γ, this]
  --> ⊢ (S.K (J \ str a)).op ((S.M.γ a) v) + ↑ε • ∑ x ∈ J ∩ str a, (S.M.γ a) ((S.p x) v) - -(S.M.γ a) (S.H (J ∩ str a) v) = (S.K (J \ str a)).op ((S.M.γ a) v) + ↑ε • ∑ x ∈ J ∩ str a, (S.M.γ a) ((S.p x) v) - (S.M.γ a) (S.H (J ∩ str a) v) + 2 • (S.M.γ a) (S.H (J ∩ str a) v)
  module

theorem gn_γ (J : S.Edges) (a v) : (S.K J).gn (S.M.γ a v) ≤ 21 * big ε * (S.K J).gn v := by
  grw [Obs.gn, K_γ, Maj.norm_γ, Maj.norm_γ, norm_add_le, norm_smul, norm_H, ← add_assoc, ← Obs.gn,
    Complex.norm_two]
  --> ⊢ (S.K J).gn v + 2 * (10 * big ε * (S.K J).gn v) ≤ 21 * big ε * (S.K J).gn v
  nlinarith [big_ge ε, (S.K J).gn_nonneg v]

theorem gn_word (J : S.Edges) (l v) :
    (S.K J).gn (S.M.word l v) ≤ (21 * big ε) ^ l.length * (S.K J).gn v := by
  have := big_pos ε
  --> this : 0 < big ε
  induction l with
  --> ⊢ (S.K J).gn ((S.M.word []) v) ≤ (21 * big ε) ^ [].length * (S.K J).gn v
  | nil => simp
  --> a : Fin S.n;  ih : (S.K J).gn ((S.M.word l) v) ≤ (21 * big ε) ^ l.length * (S.K J).gn v
  --> ⊢ (S.K J).gn ((S.M.word (a :: l)) v) ≤ (21 * big ε) ^ (a :: l).length * (S.K J).gn v
  | cons a l ih => grw [Maj.word_cons, gn_γ, ih, List.length_cons, pow_succ', ← mul_assoc]

theorem sum_form_cav_le (J : S.Edges) (a v) :
    ∑ I ∈ J ∩ str a, (S.K (J \ str a)).form (S.p I v) ≤ big ε ^ 3 * (S.K J).gn v ^ 2 := by
  have hb := big_ge ε
  --> hb : 100 ≤ big ε
  have h1 : ∑ I ∈ J ∩ str a, (S.K (J \ str a)).form (S.p I v) =
      (⟪(S.K (J \ str a)).op v, ∑ I ∈ J ∩ str a, S.p I v⟫).re := by
    rw [inner_sum, Complex.re_sum]
    --> ⊢ ∑ I ∈ J ∩ str a, (S.K (J \ str a)).form ((S.p I) v) = ∑ i ∈ J ∩ str a, ⟪(S.K (J \ str a)).op v, (S.p i) v⟫.re
    refine sum_congr rfl fun I hI => ?_
    --> I : Finset (Fin S.n);  hI : I ∈ J ∩ str a
    --> ⊢ (S.K (J \ str a)).form ((S.p I) v) = ⟪(S.K (J \ str a)).op v, (S.p I) v⟫.re
    rw [Obs.form, ← S.p_K (by grind), ← S.p_sym I, p_p, re_inner_comm]
  have h2 : ‖(S.K J).op v + S.H (J ∩ str a) v‖ ≤ 11 * big ε * (S.K J).gn v := by
    grw [norm_add_le, norm_H, Obs.op_le_gn]
    --> ⊢ (S.K J).gn v + 10 * big ε * (S.K J).gn v ≤ 11 * big ε * (S.K J).gn v
    nlinarith [(S.K J).gn_nonneg v]
  have h3 := pow_le_pow_left₀ (norm_nonneg _) h2 2
  --> h3 : ‖(S.K J).op v + S.H (J ∩ str a) v‖ ^ 2 ≤ (11 * big ε * (S.K J).gn v) ^ 2
  rw [S.K_split J (str a), sub_add_cancel, norm_add_sq', inner_smul_right, Complex.re_ofReal_mul,
    ← h1] at h3
  --> h3 : ‖(S.K (J \ str a)).op v‖ ^ 2 + 2 * (ε * ∑ I ∈ J ∩ str a, (S.K (J \ str a)).form ((S.p I) v)) + ‖↑ε • ∑ I ∈ J ∩ str a, (S.p I) v‖ ^ 2 ≤ (11 * big ε * (S.K J).gn v) ^ 2
  generalize ∑ I ∈ J ∩ str a, (S.K (J \ str a)).form (S.p I v) = x at *
  --> x : ℝ;  h1 : x = ⟪(S.K (J \ str a)).op v, ∑ I ∈ J ∩ str a, (S.p I) v⟫.re
  --> h3 : ‖(S.K (J \ str a)).op v‖ ^ 2 + 2 * (ε * x) + … ≤ (11 * big ε * (S.K J).gn v) ^ 2
  --> ⊢ x ≤ big ε ^ 3 * (S.K J).gn v ^ 2
  have h4 := (le_add_of_nonneg_left (sq_nonneg _)).trans ((le_add_of_nonneg_right (sq_nonneg _)).trans h3)
  --> h4 : 2 * (ε * x) ≤ (11 * big ε * (S.K J).gn v) ^ 2
  have h5 : 0 ≤ big ε ^ 3 * (S.K J).gn v ^ 2 := by positivity
  linear_combination big ε / 200 * h4 - x / 100 * S.big_mul + 79 / 200 * h5

theorem K_erase {J : S.Edges} {I} (hI : I ∈ J) (v) :
    (S.K J).op v = (S.K (J.erase I)).op v + S.h I v := by
  rw [K_apply, K_apply, add_assoc, sum_erase_add _ _ hI]

theorem ν_U (J : S.Edges) (a t v) :
    S.ν (J ∩ str a) ((S.K J).U t v) ≤ (2 + 20 * |t|) * S.ν (J ∩ str a) v := by
  have key (I) (hI : I ∈ J) : ‖S.p I ((S.K J).U t v)‖ ≤ ‖S.p I v‖ + 2 * cf I * ‖v‖ * |t| := by
    refine (S.K J).norm_apply_U_le (fun w => ?_) t v
    --> w : S.V  ⊢ ‖(S.p I) ((S.K J).op w) - (S.K J).op ((S.p I) w)‖ ≤ 2 * cf I * ‖w‖
    have : S.p I ((S.K J).op w) - (S.K J).op (S.p I w) =
        (cf I : ℂ) • (S.Z I (S.M.Γ I (S.p I w)) - S.p I (S.Z I (S.M.Γ I w))) := by
      simp only [S.K_erase hI, map_add, S.p_K (notMem_erase I J), h_apply, map_sub, map_smul, p_p]
      --> ⊢ (S.K (erase J I)).op ((S.p I) w) + (↑ε • (S.p I) w - ↑(cf I) • (S.p I) ((S.Z I) ((S.M.Γ I) w))) - ((S.K (erase J I)).op ((S.p I) w) + (↑ε • (S.p I) w - ↑(cf I) • (S.Z I) ((S.M.Γ I) ((S.p I) w)))) = …
      module
    have h := cf_nonneg I
    --> h : 0 ≤ cf I
    grw [this, norm_smul, norm_sub_le, norm_p, norm_Z, norm_Z, Maj.norm_Γ, Maj.norm_Γ, norm_p,
      Complex.norm_of_nonneg h]
    --> ⊢ cf I * (‖w‖ + ‖w‖) ≤ 2 * cf I * ‖w‖
    linarith
  have key' (I) (hI : I ∈ J ∩ str a) :
      ‖S.p I ((S.K J).U t v)‖ ^ 2 ≤ 2 * ‖S.p I v‖ ^ 2 + 8 * ‖v‖ ^ 2 * |t| ^ 2 * cf I ^ 2 := by
    grw [key I (mem_inter.1 hI).1]
    --> ⊢ (‖(S.p I) v‖ + 2 * cf I * ‖v‖ * |t|) ^ 2 ≤ 2 * ‖(S.p I) v‖ ^ 2 + 8 * ‖v‖ ^ 2 * |t| ^ 2 * cf I ^ 2
    linarith [sq_nonneg (‖S.p I v‖ - 2 * cf I * ‖v‖ * |t|)]
  have := S.ν_nonneg (J ∩ str a) v
  --> this : 0 ≤ S.ν (J ∩ str a) v
  refine le_of_sq_le_sq ?_ (by positivity)
  --> ⊢ S.ν (J ∩ str a) (((S.K J).U t) v) ^ 2 ≤ ((2 + 20 * |t|) * S.ν (J ∩ str a) v) ^ 2
  grw [mul_pow, ν_sq, ν_sq, sum_le_sum key', sum_add_distrib, ← mul_sum, ← mul_sum,
    sum_str_cf inter_subset_right, Obs.norm_U]
  --> ⊢ ‖v‖ ^ 2 + (2 * ∑ i ∈ J ∩ str a, ‖(S.p i) v‖ ^ 2 + 8 * ‖v‖ ^ 2 * |t| ^ 2 * 25) ≤ (2 + 20 * |t|) ^ 2 * (‖v‖ ^ 2 + ∑ I ∈ J ∩ str a, ‖(S.p I) v‖ ^ 2)
  rw [← sub_nonneg]
  --> ⊢ 0 ≤ … - (‖v‖ ^ 2 + (2 * ∑ i ∈ J ∩ str a, ‖(S.p i) v‖ ^ 2 + 8 * ‖v‖ ^ 2 * |t| ^ 2 * 25))
  ring_nf
  --> ⊢ 0 ≤ |t| * ‖v‖ ^ 2 * 80 + (|t| * ∑ x ∈ J ∩ str a, ‖(S.p x) v‖ ^ 2) * 80 + |t| ^ 2 * ‖v‖ ^ 2 * 200 + (|t| ^ 2 * ∑ x ∈ J ∩ str a, ‖(S.p x) v‖ ^ 2) * 400 + ‖v‖ ^ 2 * 3 + (∑ x ∈ J ∩ str a, ‖(S.p x) v‖ ^ 2) * 2
  positivity

end Sys
end SYK

end
end

section -- SYK.LR


/-! A Lieb-Robinson bound: different Majorana operators nearly anticommute at all fixed times. -/

noncomputable section
namespace SYK
open scoped ComplexInnerProductSpace ComplexConjugate BigOperators Topology
open Finset Filter

/-- The filter of large systems. -/
def large (ε : ℝ) : Filter (Sys ε) := comap (fun S => (S.n : ℝ)) atTop

theorem large_div_le (ε c : ℝ) {η : ℝ} (h : 0 < η) : ∀ᶠ S in large ε, c / (S.n : ℝ) ≤ η :=
  (tendsto_const_nhds.div_atTop tendsto_comap).eventually (ge_mem_nhds h)

namespace Sys
variable {ε : ℝ} (S : Sys ε)

/-- A Majorana operator at time `t`. -/
def γt (J : S.Edges) (t : ℝ) (a : Fin S.n) : Module.End ℂ S.V := (S.K J).heis t (S.M.γ a)

theorem γt_apply (J t a v) : S.γt J t a v = (S.K J).U t (S.M.γ a ((S.K J).U (-t) v)) := rfl

@[simp] theorem norm_γt (J t a v) : ‖S.γt J t a v‖ = ‖v‖ := by simp [γt_apply]

theorem gn_γt (J t a v) : (S.K J).gn (S.γt J t a v) ≤ 21 * big ε * (S.K J).gn v := by
  grw [γt_apply, Obs.gn_U, gn_γ, Obs.gn_U]

theorem γt_sym (J t a) : (S.γt J t a).IsSymmetric := fun v w => by
  --> ⊢ ⟪(S.γt J t a) v, w⟫ = ⟪v, (S.γt J t a) w⟫
  rw [γt_apply, γt_apply, Obs.U_adj, S.M.sym a, Obs.U_adj, neg_neg]

/-- The anticommutator. -/
def ac (J : S.Edges) (t : ℝ) (a b : Fin S.n) (v : S.V) : S.V :=
  S.M.γ a (S.γt J t b v) + S.γt J t b (S.M.γ a v)

theorem norm_ac (J t a b v) : ‖S.ac J t a b v‖ ≤ 2 * ‖v‖ := by
  grw [ac, norm_add_le]; /-> ⊢ ‖(S.M.γ a) ((S.γt J t b) v)‖ + ‖(S.γt J t b) ((S.M.γ a) v)‖ ≤ 2 * ‖v‖ -/ simp [two_mul]

/-- The induction hypothesis. -/
def Hyp (J : S.Edges) (t δ η : ℝ) : Prop :=
  ∀ a b, a ≠ b → ∀ v, ‖S.ac J t a b v‖ ≤ δ * S.ν (J ∩ str a) v + η * (S.K J).gn v

def Hyp' (J : S.Edges) (t δ η : ℝ) : Prop := S.Hyp J t δ η ∧ 1 / S.n ≤ η ^ 2 ∧ δ ^ 2 / S.n ≤ η ^ 2

theorem expect_ac {J t δ η} (h : S.Hyp' J t δ η) (b v) :
    𝔼 a, ‖S.ac J t a b v‖ ^ 2 ≤ 3 * big ε ^ 2 * (δ ^ 2 * ‖v‖ ^ 2 + η ^ 2 * (S.K J).gn v ^ 2) := by
  have key (a) : ‖S.ac J t a b v‖ ^ 2 ≤ (if a = b then (2 * (S.K J).gn v) ^ 2 else 0) +
      (2 * δ ^ 2 * S.ν (J ∩ str a) v ^ 2 + 2 * η ^ 2 * (S.K J).gn v ^ 2) := by
    split_ifs with hab
    --> hab : a = b  ⊢ ‖S.ac J t a b v‖ ^ 2 ≤ (2 * (S.K J).gn v) ^ 2 + …
    · grw [norm_ac, (S.K J).norm_le_gn v, le_add_iff_nonneg_right]; /-> ⊢ 0 ≤ 2 * δ ^ 2 * S.ν (J ∩ str a) v ^ 2 + 2 * η ^ 2 * (S.K J).gn v ^ 2 -/ positivity
    --> hab : ¬a = b
    --> ⊢ ‖S.ac J t a b v‖ ^ 2 ≤ 0 + (2 * δ ^ 2 * S.ν (J ∩ str a) v ^ 2 + 2 * η ^ 2 * (S.K J).gn v ^ 2)
    · grw [h.1 a b hab]; /-> ⊢ (δ * S.ν (J ∩ str a) v + η * (S.K J).gn v) ^ 2 ≤ … -/ linarith [sq_nonneg (δ * S.ν (J ∩ str a) v - η * (S.K J).gn v)]
  grw [expect_le_expect fun a _ => key a, expect_add_distrib, expect_add_distrib,
    Fintype.expect_const, expect_eq_sum_div_card, expect_eq_sum_div_card, ← mul_sum, sum_ν_le]
  --> ⊢ (∑ i, if i = b then (2 * (S.K J).gn v) ^ 2 else 0) / ↑(#univ) + (2 * δ ^ 2 * (big ε ^ 2 * (↑S.n * ‖v‖ ^ 2 + (S.K J).gn v ^ 2)) / ↑(#univ) + 2 * η ^ 2 * (S.K J).gn v ^ 2) ≤ …
  simp only [sum_ite_eq', mem_univ, if_true, card_univ, Fintype.card_fin]
  --> ⊢ (2 * (S.K J).gn v) ^ 2 / ↑S.n + (… / ↑S.n + 2 * η ^ 2 * (S.K J).gn v ^ 2) ≤ …
  have hb : 100 ^ 2 ≤ big ε ^ 2 := by grw [← big_ge ε]
  linear_combination 4 * (S.K J).gn v ^ 2 * h.2.1 + 2 * big ε ^ 2 * (S.K J).gn v ^ 2 * h.2.2 +
    2 * big ε ^ 2 * δ ^ 2 * ‖v‖ ^ 2 * div_self S.n_pos.ne' + sq_nonneg (big ε * δ * ‖v‖) +
    (η * (S.K J).gn v) ^ 2 * hb + 9994 * sq_nonneg (η * (S.K J).gn v)

/-- The graded commutator with a word. -/
def gc (J : S.Edges) (t : ℝ) (l : List (Fin S.n)) (b : Fin S.n) (v : S.V) : S.V :=
  S.M.word l (S.γt J t b v) - (-1 : ℂ) ^ l.length • S.γt J t b (S.M.word l v)

theorem expect_gc (ε : ℝ) (k : ℕ) : ∃ C > 0, ∀ (S : Sys ε) J t δ η, S.Hyp' J t δ η → ∀ b v,
    𝔼 l ∈ tup S.n k, ‖S.gc J t l b v‖ ^ 2 ≤ C * (δ ^ 2 * ‖v‖ ^ 2 + η ^ 2 * (S.K J).gn v ^ 2) := by
  induction k with
  --> ⊢ ∃ C > 0, ∀ (S : Sys ε) (J : S.Edges) (t δ η : ℝ), S.Hyp' J t δ η → ∀ (b : Fin S.n) (v : S.V), 𝔼 l ∈ tup S.n 0, ‖S.gc J t l b v‖ ^ 2 ≤ …
  | zero => exact ⟨1, one_pos, fun S J t δ η _ b v => by simp [expect_tup_zero, gc]; /-> S : Sys ε;  J : S.Edges;  t δ η : ℝ;  x✝ : S.Hyp' J t δ η;  b : Fin S.n;  v : S.V  ⊢ 0 ≤ δ ^ 2 * ‖v‖ ^ 2 + η ^ 2 * (S.K J).gn v ^ 2 -/ positivity⟩
  | succ k ih =>
    --> ih : ∃ C > 0, ∀ (S : Sys ε) (J : S.Edges) (t δ η : ℝ), S.Hyp' J t δ η → ∀ (b : Fin S.n) (v : S.V), 𝔼 l ∈ tup S.n k, ‖S.gc J t l b v‖ ^ 2 ≤ C * (δ ^ 2 * ‖v‖ ^ 2 + η ^ 2 * (S.K J).gn v ^ 2)
    --> ⊢ ∃ C > 0, ∀ (S : Sys ε) (J : S.Edges) (t δ η : ℝ), S.Hyp' J t δ η → ∀ (b : Fin S.n) (v : S.V), 𝔼 l ∈ tup S.n (k + 1), ‖S.gc J t l b v‖ ^ 2 ≤ …
    obtain ⟨C, hC, ih⟩ := ih
    --> C : ℝ;  hC : C > 0
    --> ih : ∀ (S : Sys ε) (J : S.Edges) (t δ η : ℝ), S.Hyp' J t δ η → ∀ (b : Fin S.n) (v : S.V), 𝔼 l ∈ tup S.n k, ‖S.gc J t l b v‖ ^ 2 ≤ C * (δ ^ 2 * ‖v‖ ^ 2 + η ^ 2 * (S.K J).gn v ^ 2)
    refine ⟨2 * C + 6 * big ε ^ 2 * ((21 * big ε) ^ k) ^ 2, by positivity, fun S J t δ η h b v => ?_⟩
    --> S : Sys ε;  J : S.Edges;  t δ η : ℝ;  h : S.Hyp' J t δ η;  b : Fin S.n;  v : S.V
    --> ⊢ … ≤ (2 * C + 6 * big ε ^ 2 * ((21 * big ε) ^ k) ^ 2) * …
    have hb : 1 ≤ ((21 * big ε) ^ k) ^ 2 := one_le_pow₀ (one_le_pow₀ (by linarith [big_ge ε]))
    have h1 (a l) : ‖S.gc J t (a :: l) b v‖ ^ 2 ≤
        2 * ‖S.gc J t l b v‖ ^ 2 + 2 * ‖S.ac J t a b (S.M.word l v)‖ ^ 2 := by
      have : S.gc J t (a :: l) b v =
          S.M.γ a (S.gc J t l b v) + (-1 : ℂ) ^ l.length • S.ac J t a b (S.M.word l v) := by
        simp only [gc, ac, Maj.word_cons, map_sub, map_smul, List.length_cons]
        --> ⊢ (S.M.γ a) ((S.M.word l) ((S.γt J t b) v)) - (-1) ^ (l.length + 1) • (S.γt J t b) ((S.M.γ a) ((S.M.word l) v)) = (S.M.γ a) ((S.M.word l) ((S.γt J t b) v)) - (-1) ^ l.length • (S.M.γ a) ((S.γt J t b) ((S.M.word l) v)) + (-1) ^ l.length • ((S.M.γ a) ((S.γt J t b) ((S.M.word l) v)) + (S.γt J t b) ((S.M.γ a) ((S.M.word l) v)))
        module
      grw [this, norm_add_sq_le]
      --> ⊢ 2 * ‖(S.M.γ a) (S.gc J t l b v)‖ ^ 2 + 2 * ‖(-1) ^ l.length • S.ac J t a b ((S.M.word l) v)‖ ^ 2 ≤ …
      simp [norm_smul]
    have h2 (l) (hl : l ∈ tup S.n k) : 𝔼 a, ‖S.gc J t (a :: l) b v‖ ^ 2 ≤ 2 * ‖S.gc J t l b v‖ ^ 2 +
        6 * big ε ^ 2 * ((21 * big ε) ^ k) ^ 2 * (δ ^ 2 * ‖v‖ ^ 2 + η ^ 2 * (S.K J).gn v ^ 2) := by
      have := (S.K J).gn_nonneg (S.M.word l v)
      --> this : 0 ≤ (S.K J).gn ((S.M.word l) v)
      grw [expect_le_expect fun a _ => h1 a l, expect_add_distrib, Fintype.expect_const,
        ← mul_expect, S.expect_ac h, gn_word, Maj.norm_word, mem_tup.1 hl]
      --> ⊢ 2 * ‖S.gc J t l b v‖ ^ 2 + 2 * (3 * big ε ^ 2 * (δ ^ 2 * ‖v‖ ^ 2 + η ^ 2 * ((21 * big ε) ^ k * (S.K J).gn v) ^ 2)) ≤ …
      linear_combination 6 * big ε ^ 2 * δ ^ 2 * ‖v‖ ^ 2 * hb
    grw [expect_tup_succ, expect_le_expect h2, expect_add_distrib, expect_const (tup_nonempty k),
      ← mul_expect, ih S J t δ η h]
    --> ⊢ 2 * (C * …) + 6 * big ε ^ 2 * ((21 * big ε) ^ k) ^ 2 * (δ ^ 2 * ‖v‖ ^ 2 + η ^ 2 * (S.K J).gn v ^ 2) ≤ (2 * C + 6 * big ε ^ 2 * ((21 * big ε) ^ k) ^ 2) * (δ ^ 2 * ‖v‖ ^ 2 + η ^ 2 * (S.K J).gn v ^ 2)
    linarith

/-- The commutator with a monomial, under the cavity dynamics. -/
def Y (J : S.Edges) (t : ℝ) (b : Fin S.n) (I : Finset (Fin S.n)) (v : S.V) : S.V :=
  S.M.Γ I (S.γt J t b v) - S.γt J t b (S.M.Γ I v)

theorem γ_γt_cav (J : S.Edges) (t) {a b} (h : a ≠ b) (v) :
    S.γt (J \ str a) t b (S.M.γ a v) = -S.M.γ a (S.γt (J \ str a) t b v) := by
  simp [γt_apply, (S.K _).comm_U (S.γ_K J a), S.M.anti a b h]

theorem p_γt {J : S.Edges} {I} (h : I ∉ J) (t b v) : S.p I (S.γt J t b v) = S.γt J t b (S.p I v) := by
  simp only [γt_apply, (S.K _).comm_U (S.p_K h), p_γ]

theorem Z_γt {J : S.Edges} {I} (h : I ∉ J) (t b v) : S.Z I (S.γt J t b v) = S.γt J t b (S.Z I v) := by
  simp only [γt_apply, (S.K _).comm_U (S.Z_K h), Z_γ]

theorem sqf_le_gn (ε : ℝ) : ∃ C > 0, ∀ (S : Sys ε) J t δ η a b, a ≠ b → S.Hyp' (J \ str a) t δ η → ∀ v,
    sqf (J ∩ str a) (S.Y (J \ str a) t b) v ≤
      C * (δ ^ 2 * ‖v‖ ^ 2 + η ^ 2 * (S.K (J \ str a)).gn v ^ 2) := by
  obtain ⟨C1, _, h1⟩ := expect_gc ε 1
  --> C1 : ℝ;  left✝ : C1 > 0
  --> h1 : ∀ (S : Sys ε) (J : S.Edges) (t δ η : ℝ), S.Hyp' J t δ η → ∀ (b : Fin S.n) (v : S.V), 𝔼 l ∈ tup S.n 1, ‖S.gc J t l b v‖ ^ 2 ≤ C1 * (δ ^ 2 * ‖v‖ ^ 2 + η ^ 2 * (S.K J).gn v ^ 2)
  obtain ⟨C3, _, h3⟩ := expect_gc ε 3
  --> C3 : ℝ;  left✝ : C3 > 0
  --> h3 : ∀ (S : Sys ε) (J : S.Edges) (t δ η : ℝ), S.Hyp' J t δ η → ∀ (b : Fin S.n) (v : S.V), 𝔼 l ∈ tup S.n 3, ‖S.gc J t l b v‖ ^ 2 ≤ C3 * (δ ^ 2 * ‖v‖ ^ 2 + η ^ 2 * (S.K J).gn v ^ 2)
  refine ⟨C1 + 24 * C3, by positivity, fun S J t δ η a b hab h v => ?_⟩
  --> S : Sys ε;  J : S.Edges;  t δ η : ℝ;  a b : Fin S.n;  hab : a ≠ b;  h : S.Hyp' (J \ str a) t δ η
  --> v : S.V  ⊢ … ≤ (C1 + 24 * C3) * …
  refine (sum_le_sum_of_subset_of_nonneg inter_subset_right fun _ _ _ => by positivity).trans ?_
  --> ⊢ ∑ i ∈ str a, cf i ^ 2 * ‖S.Y (J \ str a) t b i v‖ ^ 2 ≤ …
  refine (sum_str_le a (G := fun l => ‖S.gc (J \ str a) t l b v‖ ^ 2) (fun _ => sq_nonneg _)
    fun l ho hl => ?_).trans ?_
  --> l : List (Fin S.n);  ho : Odd l.length;  hl : (a :: l).Nodup
  --> ⊢ ‖S.Y (J \ str a) t b (a :: l).toFinset v‖ ^ 2 ≤ ‖S.gc (J \ str a) t l b v‖ ^ 2
  · obtain ⟨z, hz, e⟩ := S.M.Γ_eq hl
    --> z : ℂ;  hz : ‖z‖ = 1;  e : ∀ (v : S.V), (S.M.Γ (a :: l).toFinset) v = z • (S.M.word (a :: l)) v
    rw [Y, e, e, map_smul, ← smul_sub, Maj.word_cons, Maj.word_cons, S.γ_γt_cav J t hab,
      sub_neg_eq_add, ← map_add, norm_smul, Maj.norm_γ]
    --> ⊢ (‖z‖ * ‖(S.M.word l) ((S.γt (J \ str a) t b) v) + (S.γt (J \ str a) t b) ((S.M.word l) v)‖) ^ 2 ≤ ‖S.gc (J \ str a) t l b v‖ ^ 2
    simp [hz, gc, ho.neg_one_pow]
  --> ⊢ 𝔼 l ∈ tup S.n 1, ‖S.gc (J \ str a) t l b v‖ ^ 2 + 24 * 𝔼 l ∈ tup S.n 3, ‖S.gc (J \ str a) t l b v‖ ^ 2 ≤ …
  · linarith [h1 S _ t δ η h b v, h3 S _ t δ η h b v]

theorem sqf_le_form (ε : ℝ) : ∃ C > 0, ∀ (S : Sys ε) J t δ η a b, a ≠ b → 0 < η → η ≤ 1 →
    S.Hyp' (J \ str a) t δ η → ∀ v, sqf (J ∩ str a) (S.Y (J \ str a) t b) v ≤
      C * ((δ ^ 2 + η) * ‖v‖ ^ 2 + η * (S.K (J \ str a)).form v) := by
  obtain ⟨C, hC, h1⟩ := sqf_le_gn ε
  --> C : ℝ;  hC : C > 0
  --> h1 : ∀ (S : Sys ε) (J : S.Edges) (t δ η : ℝ) (a b : Fin S.n), a ≠ b → S.Hyp' (J \ str a) t δ η → ∀ (v : S.V), sqf (J ∩ str a) (S.Y (J \ str a) t b) v ≤ C * (δ ^ 2 * ‖v‖ ^ 2 + η ^ 2 * (S.K (J \ str a)).gn v ^ 2)
  refine ⟨4 * C + 200, by positivity, fun S J t δ η a b hab h0 hη h v => ?_⟩
  --> S : Sys ε;  J : S.Edges;  t δ η : ℝ;  a b : Fin S.n;  hab : a ≠ b;  h0 : 0 < η;  hη : η ≤ 1
  --> h : S.Hyp' (J \ str a) t δ η;  v : S.V  ⊢ … ≤ (4 * C + 200) * …
  obtain ⟨x, y, e, hx, hx', hy⟩ := (S.K (J \ str a)).split (S.K_nonneg _) (inv_pos.2 h0) v
  --> x y : S.V;  e : v = x + y;  hx : ‖x‖ ≤ ‖v‖
  --> hx' : ‖(S.K (J \ str a)).op x‖ ^ 2 ≤ η⁻¹ * (S.K (J \ str a)).form v
  --> hy : η⁻¹ * ‖y‖ ^ 2 ≤ (S.K (J \ str a)).form v
  rw [inv_mul_le_iff₀ h0] at hy
  --> hy : ‖y‖ ^ 2 ≤ η * (S.K (J \ str a)).form v
  rw [le_inv_mul_iff₀ h0] at hx'
  --> hx' : η * ‖(S.K (J \ str a)).op x‖ ^ 2 ≤ (S.K (J \ str a)).form v
  have hf := S.K_nonneg (J \ str a) v
  --> hf : 0 ≤ (S.K (J \ str a)).form v
  have h2 (I) : ‖S.Y (J \ str a) t b I v‖ ^ 2 ≤ 2 * ‖S.Y (J \ str a) t b I x‖ ^ 2 + 8 * ‖y‖ ^ 2 := by
    have : S.Y (J \ str a) t b I v = S.Y (J \ str a) t b I x + S.Y (J \ str a) t b I y := by
      simp only [e, Y, map_add]; /-> ⊢ (S.M.Γ I) ((S.γt (J \ str a) t b) x) + (S.M.Γ I) ((S.γt (J \ str a) t b) y) - ((S.γt (J \ str a) t b) ((S.M.Γ I) x) + (S.γt (J \ str a) t b) ((S.M.Γ I) y)) = (S.M.Γ I) ((S.γt (J \ str a) t b) x) - (S.γt (J \ str a) t b) ((S.M.Γ I) x) + ((S.M.Γ I) ((S.γt (J \ str a) t b) y) - (S.γt (J \ str a) t b) ((S.M.Γ I) y)) -/ abel
    have h3 : ‖S.Y (J \ str a) t b I y‖ ≤ 2 * ‖y‖ := by grw [Y, norm_sub_le]; /-> ⊢ ‖(S.M.Γ I) ((S.γt (J \ str a) t b) y)‖ + ‖(S.γt (J \ str a) t b) ((S.M.Γ I) y)‖ ≤ 2 * ‖y‖ -/ simp [two_mul]
    grw [this, norm_add_sq_le, h3]
    --> ⊢ 2 * ‖S.Y (J \ str a) t b I x‖ ^ 2 + 2 * (2 * ‖y‖) ^ 2 ≤ 2 * ‖S.Y (J \ str a) t b I x‖ ^ 2 + 8 * ‖y‖ ^ 2
    linarith
  have h3 : sqf (J ∩ str a) (S.Y (J \ str a) t b) v ≤
      2 * sqf (J ∩ str a) (S.Y (J \ str a) t b) x + 8 * ‖y‖ ^ 2 * ∑ I ∈ J ∩ str a, cf I ^ 2 := by
    simp only [sqf, mul_sum, ← sum_add_distrib]
    --> ⊢ ∑ I ∈ J ∩ str a, cf I ^ 2 * ‖S.Y (J \ str a) t b I v‖ ^ 2 ≤ ∑ x_1 ∈ J ∩ str a, (2 * (cf x_1 ^ 2 * ‖S.Y (J \ str a) t b x_1 x‖ ^ 2) + 8 * ‖y‖ ^ 2 * cf x_1 ^ 2)
    exact sum_le_sum fun I _ => by linear_combination cf I ^ 2 * h2 I
  have h4 : η * (S.K (J \ str a)).gn x ^ 2 ≤ 2 * ‖v‖ ^ 2 + 2 * (S.K (J \ str a)).form v := by
    grw [Obs.gn, hx]
    --> ⊢ η * (‖v‖ + ‖(S.K (J \ str a)).op x‖) ^ 2 ≤ 2 * ‖v‖ ^ 2 + 2 * (S.K (J \ str a)).form v
    linear_combination η * sq_nonneg (‖v‖ - ‖(S.K (J \ str a)).op x‖) + 2 * hx' + 2 * ‖v‖ ^ 2 * hη
  grw [h3, sum_str_cf inter_subset_right, h1 S J t δ η a b hab h, hy, hx]
  --> ⊢ 2 * (C * (δ ^ 2 * ‖v‖ ^ 2 + η ^ 2 * (S.K (J \ str a)).gn x ^ 2)) + 8 * (η * (S.K (J \ str a)).form v) * 25 ≤ …
  linear_combination 2 * C * η * h4 + (2 * C + 200) * sq_nonneg (δ * ‖v‖) + 200 * η * sq_nonneg ‖v‖

theorem deriv_le (ε : ℝ) : ∃ C > 0, ∀ (S : Sys ε) J t δ θ a b, a ≠ b → 0 ≤ δ → 0 < θ → θ ≤ 1 →
    S.Hyp' (J \ str a) t δ (θ ^ 2) → ∀ χ φ,
      ‖⟪χ, ((S.K (J \ str a)).op - (S.K J).op) (S.γt (J \ str a) t b φ) -
        S.γt (J \ str a) t b (((S.K (J \ str a)).op - (S.K J).op) φ)⟫‖ ≤
      C * (δ * ‖χ‖ * S.ν (J ∩ str a) φ + θ * (S.K J).gn χ * (S.K J).gn φ) := by
  obtain ⟨C, hC, h1⟩ := sqf_le_form ε
  --> C : ℝ;  hC : C > 0
  --> h1 : ∀ (S : Sys ε) (J : S.Edges) (t δ η : ℝ) (a b : Fin S.n), a ≠ b → 0 < η → η ≤ 1 → S.Hyp' (J \ str a) t δ η → ∀ (v : S.V), sqf (J ∩ str a) (S.Y (J \ str a) t b) v ≤ C * ((δ ^ 2 + η) * ‖v‖ ^ 2 + η * (S.K (J \ str a)).form v)
  have hb := big_pos ε
  --> hb : 0 < big ε
  obtain ⟨D, hD, hD2⟩ : ∃ D > 0, D ^ 2 = big ε + big ε ^ 2 + big ε ^ 3 :=
    ⟨√(big ε + big ε ^ 2 + big ε ^ 3), by positivity, Real.sq_sqrt (by positivity)⟩
  refine ⟨√C * (2 + D * (1 + big ε)), by positivity, fun S J t δ θ a b hab hδ h0 hθ h χ φ => ?_⟩
  --> S : Sys ε;  J : S.Edges;  t δ θ : ℝ;  a b : Fin S.n;  hab : a ≠ b;  hδ : 0 ≤ δ;  h0 : 0 < θ
  --> hθ : θ ≤ 1;  h : S.Hyp' (J \ str a) t δ (θ ^ 2);  χ φ : S.V  ⊢ … ≤ √C * (2 + D * (1 + big ε)) * …
  replace h1 := h1 S J t δ (θ ^ 2) a b hab (by positivity) (by nlinarith) h
  --> h1 : ∀ (v : S.V), … ≤ C * ((δ ^ 2 + θ ^ 2) * ‖v‖ ^ 2 + θ ^ 2 * (S.K (J \ str a)).form v)
  have h2 (v) : sqf (J ∩ str a) (S.Y (J \ str a) t b) v +
      ∑ I ∈ J ∩ str a, sqf (J ∩ str a) (S.Y (J \ str a) t b) (S.p I v) ≤
      (√C * (δ * S.ν (J ∩ str a) v + θ * D * (S.K J).gn v)) ^ 2 := by
    have h3 := S.ν_nonneg (J ∩ str a) v
    --> h3 : 0 ≤ S.ν (J ∩ str a) v
    have := (S.K J).gn_nonneg v
    --> this : 0 ≤ (S.K J).gn v
    grw [h1, sum_le_sum fun I _ => h1 _, ← mul_sum, sum_add_distrib, ← mul_sum, ← mul_sum,
      sum_form_cav_le, form_cav_le, mul_pow, Real.sq_sqrt hC.le]
    --> ⊢ C * ((δ ^ 2 + θ ^ 2) * ‖v‖ ^ 2 + θ ^ 2 * (big ε * (S.K J).gn v ^ 2)) + C * ((δ ^ 2 + θ ^ 2) * ∑ i ∈ J ∩ str a, ‖(S.p i) v‖ ^ 2 + θ ^ 2 * (big ε ^ 3 * (S.K J).gn v ^ 2)) ≤ C * … ^ 2
    linear_combination -C * (δ ^ 2 + θ ^ 2) * S.ν_sq (J ∩ str a) v +
      C * θ ^ 2 * pow_le_pow_left₀ h3 (S.ν_le J a v) 2 - C * θ ^ 2 * (S.K J).gn v ^ 2 * hD2 +
      2 * C * δ * θ * D * (S.K J).gn v * h3
  have hχ := (S.K J).gn_nonneg χ
  --> hχ : 0 ≤ (S.K J).gn χ
  have hφ := (S.K J).gn_nonneg φ
  --> hφ : 0 ≤ (S.K J).gn φ
  have hν := S.ν_nonneg (J ∩ str a) φ
  --> hν : 0 ≤ S.ν (J ∩ str a) φ
  have h3 : sqf (J ∩ str a) (S.Y (J \ str a) t b) χ ≤ (√C * (δ * ‖χ‖ + θ * D * (S.K J).gn χ)) ^ 2 := by
    have h4 : 1 ≤ big ε ^ 2 + big ε ^ 3 := by grw [← big_ge ε]; /-> ⊢ 1 ≤ 100 ^ 2 + 100 ^ 3 -/ norm_num
    grw [h1, form_cav_le, mul_pow, Real.sq_sqrt hC.le]
    --> ⊢ C * ((δ ^ 2 + θ ^ 2) * ‖χ‖ ^ 2 + θ ^ 2 * (big ε * (S.K J).gn χ ^ 2)) ≤ C * (δ * ‖χ‖ + θ * D * (S.K J).gn χ) ^ 2
    linear_combination C * θ ^ 2 * pow_le_pow_left₀ (norm_nonneg _) ((S.K J).norm_le_gn χ) 2 +
      C * θ ^ 2 * (S.K J).gn χ ^ 2 * (h4 - hD2) + 2 * C * δ * θ * D * ‖χ‖ * hχ
  have hI (I) (hI : I ∈ J ∩ str a) : I ∉ J \ str a := by grind
  refine le_trans (le_of_eq ?_) <| (S.series_le _ _ (fun I I' h v => ?_) (fun I h v => ?_)
    (fun I v w => ?_) (by positivity) (by positivity) h3 (h2 φ)).trans ?_
  --> ⊢ … = ‖⟪χ, ∑ I ∈ J ∩ str a, ↑(cf I) • (S.Z I) (S.Y (J \ str a) t b I φ)⟫‖
  · have e (v) : ((S.K (J \ str a)).op - (S.K J).op) v = ∑ I ∈ J ∩ str a, -S.h I v := by
      simp [K_apply, ← sum_inter_add_sum_sdiff J (str a)]
    rw [e, e, map_sum, ← sum_sub_distrib]
    --> ⊢ ‖⟪χ, ∑ x ∈ J ∩ str a, (-(S.h x) ((S.γt (J \ str a) t b) φ) - (S.γt (J \ str a) t b) (-(S.h x) φ))⟫‖ = …
    congr 2
    --> ⊢ ∑ x ∈ J ∩ str a, (-(S.h x) ((S.γt (J \ str a) t b) φ) - (S.γt (J \ str a) t b) (-(S.h x) φ)) = ∑ I ∈ J ∩ str a, ↑(cf I) • (S.Z I) (S.Y (J \ str a) t b I φ)
    refine sum_congr rfl fun I h => ?_
    --> I : Finset (Fin S.n);  h : I ∈ J ∩ str a
    --> ⊢ -(S.h I) ((S.γt (J \ str a) t b) φ) - (S.γt (J \ str a) t b) (-(S.h I) φ) = …
    simp only [h_apply, Y, map_sub, map_neg, map_smul, S.p_γt (hI I h), S.Z_γt (hI I h)]
    --> ⊢ -(↑ε • (S.γt (J \ str a) t b) ((S.p I) φ) - ↑(cf I) • (S.Z I) ((S.M.Γ I) ((S.γt (J \ str a) t b) φ))) - -(↑ε • (S.γt (J \ str a) t b) ((S.p I) φ) - ↑(cf I) • (S.γt (J \ str a) t b) ((S.Z I) ((S.M.Γ I) φ))) = ↑(cf I) • ((S.Z I) ((S.M.Γ I) ((S.γt (J \ str a) t b) φ)) - (S.γt (J \ str a) t b) ((S.Z I) ((S.M.Γ I) φ)))
    module
  --> I I' : Finset (Fin S.n);  h : I' ∈ J ∩ str a;  v : S.V
  --> ⊢ (S.p I') (S.Y (J \ str a) t b I v) = S.Y (J \ str a) t b I ((S.p I') v)
  · simp only [Y, map_sub, p_Γ, S.p_γt (hI _ h)]
  --> I : Finset (Fin S.n);  h : I ∈ J ∩ str a;  v : S.V
  --> ⊢ (S.Z I) (S.Y (J \ str a) t b I v) = S.Y (J \ str a) t b I ((S.Z I) v)
  · simp only [Y, map_sub, Z_Γ, S.Z_γt (hI _ h)]
  --> I : Finset (Fin S.n);  v w : S.V  ⊢ ‖⟪v, S.Y (J \ str a) t b I w⟫‖ = ‖⟪S.Y (J \ str a) t b I v, w⟫‖
  · simp only [Y, inner_sub_left, inner_sub_right, S.M.Γ_sym _ _ _, S.γt_sym _ _ _ _ _]
    --> ⊢ ‖⟪v, (S.M.Γ I) ((S.γt (J \ str a) t b) w)⟫ - ⟪v, (S.γt (J \ str a) t b) ((S.M.Γ I) w)⟫‖ = ‖⟪v, (S.γt (J \ str a) t b) ((S.M.Γ I) w)⟫ - ⟪v, (S.M.Γ I) ((S.γt (J \ str a) t b) w)⟫‖
    exact norm_sub_rev _ _
  --> ⊢ √C * (δ * ‖χ‖ + θ * D * (S.K J).gn χ) * S.ν (J ∩ str a) φ + ‖χ‖ * (√C * (δ * S.ν (J ∩ str a) φ + θ * D * (S.K J).gn φ)) ≤ …
  · linear_combination √C * θ * D * (S.K J).gn χ * S.ν_le J a φ +
      √C * θ * D * (S.K J).gn φ * (S.K J).norm_le_gn χ + 2 * √C * θ * (S.K J).gn φ * hχ +
      √C * D * (1 + big ε) * δ * ‖χ‖ * hν

theorem cavity_le (ε : ℝ) {T : ℝ} (hT : 0 < T) : ∃ Λ > 0, ∀ (S : Sys ε) J δ θ a b, a ≠ b → 0 ≤ δ →
    0 < θ → θ ≤ 1 → (∀ s ∈ Set.Icc 0 T, S.Hyp' (J \ str a) s (δ * Real.exp (Λ * s)) (θ ^ 2)) →
    ∀ t ∈ Set.Icc 0 T, ∀ χ φ, ‖⟪χ, S.γt (J \ str a) t b φ - S.γt J t b φ⟫‖ ≤
      δ / 4 * ‖χ‖ * S.ν (J ∩ str a) φ * Real.exp (Λ * t) + Λ * θ * (S.K J).gn χ * (S.K J).gn φ * t := by
  obtain ⟨C, hC, h1⟩ := deriv_le ε
  --> C : ℝ;  hC : C > 0
  --> h1 : ∀ (S : Sys ε) (J : S.Edges) (t δ θ : ℝ) (a b : Fin S.n), a ≠ b → 0 ≤ δ → 0 < θ → θ ≤ 1 → S.Hyp' (J \ str a) t δ (θ ^ 2) → ∀ (χ φ : S.V), ‖⟪χ, ((S.K (J \ str a)).op - (S.K J).op) ((S.γt (J \ str a) t b) φ) - (S.γt (J \ str a) t b) (((S.K (J \ str a)).op - (S.K J).op) φ)⟫‖ ≤ C * (δ * ‖χ‖ * S.ν (J ∩ str a) φ + θ * (S.K J).gn χ * (S.K J).gn φ)
  refine ⟨4 * C * (2 + 20 * T), by positivity, fun S J δ θ a b hab hδ h0 hθ h t ht χ φ => ?_⟩
  --> S : Sys ε;  J : S.Edges;  δ θ : ℝ;  a b : Fin S.n;  hab : a ≠ b;  hδ : 0 ≤ δ;  h0 : 0 < θ;  hθ : θ ≤ 1
  --> h : ∀ s ∈ Set.Icc 0 T, S.Hyp' (J \ str a) s (δ * Real.exp (4 * C * (2 + 20 * T) * s)) (θ ^ 2);  t : ℝ
  --> ht : t ∈ Set.Icc 0 T;  χ φ : S.V
  --> ⊢ … ≤ δ / 4 * ‖χ‖ * S.ν (J ∩ str a) φ * Real.exp (4 * C * (2 + 20 * T) * t) + 4 * C * (2 + 20 * T) * θ * (S.K J).gn χ * (S.K J).gn φ * t
  have hχ := (S.K J).gn_nonneg χ
  --> hχ : 0 ≤ (S.K J).gn χ
  have hφ := (S.K J).gn_nonneg φ
  --> hφ : 0 ≤ (S.K J).gn φ
  have hν := S.ν_nonneg (J ∩ str a) φ
  --> hν : 0 ≤ S.ν (J ∩ str a) φ
  have hd (s) := (hasDerivAt_const s χ).inner ℂ
    (((S.K J).hasDerivAt_duhamel (S.K (J \ str a)) (S.M.γ b) φ t s).sub_const (S.γt J t b φ))
  have hB (s : ℝ) := (((hasDerivAt_id' s).const_mul (4 * C * (2 + 20 * T))).exp.const_mul
    (δ / 4 * ‖χ‖ * S.ν (J ∩ str a) φ)).fun_add
    ((hasDerivAt_id' s).const_mul (4 * C * (2 + 20 * T) * θ * (S.K J).gn χ * (S.K J).gn φ))
  --> hB : ∀ (s : ℝ), HasDerivAt (fun i => δ / 4 * ‖χ‖ * S.ν (J ∩ str a) φ * Real.exp (4 * C * (2 + 20 * T) * i) + 4 * C * (2 + 20 * T) * θ * (S.K J).gn χ * (S.K J).gn φ * i) (δ / 4 * ‖χ‖ * S.ν (J ∩ str a) φ * (Real.exp (4 * C * (2 + 20 * T) * s) * (4 * C * (2 + 20 * T) * 1)) + 4 * C * (2 + 20 * T) * θ * (S.K J).gn χ * (S.K J).gn φ * 1) s
  have := image_norm_le_of_norm_deriv_right_le_deriv_boundary
    (fun s _ => (hd s).continuousAt.continuousWithinAt) (fun s _ => (hd s).hasDerivWithinAt) ?_ hB ?_ ht
  --> this : ‖⟪χ, ((S.K J).U (t - t)) (((S.K (J \ str a)).heis t (S.M.γ b)) (((S.K J).U (t - t)) φ)) - (S.γt J t b) φ⟫‖ ≤ δ / 4 * ‖χ‖ * S.ν (J ∩ str a) φ * Real.exp (4 * C * (2 + 20 * T) * t) + 4 * C * (2 + 20 * T) * θ * (S.K J).gn χ * (S.K J).gn φ * t
  · simpa [γt, inner_sub_right] using this
  --> ⊢ ‖⟪χ, ((S.K J).U (t - 0)) (((S.K (J \ str a)).heis 0 (S.M.γ b)) (((S.K J).U (0 - t)) φ)) - (S.γt J t b) φ⟫‖ ≤ δ / 4 * ‖χ‖ * S.ν (J ∩ str a) φ * Real.exp (4 * C * (2 + 20 * T) * 0) + … * 0
  · simp [γt, Obs.heis_apply]; /-> ⊢ 0 ≤ δ / 4 * ‖χ‖ * S.ν (J ∩ str a) φ -/ positivity
  intro s hs
  --> s : ℝ;  hs : s ∈ Set.Ico 0 T  ⊢ (long)
  have hst : |s - t| ≤ T := by grind
  rw [inner_zero_left, add_zero, inner_smul_right, norm_mul, Complex.norm_I, one_mul,
    ← neg_sub s t, ← Obs.U_adj]
  --> ⊢ ‖⟪((S.K J).U (s - t)) χ, ((S.K (J \ str a)).op - (S.K J).op) (((S.K (J \ str a)).heis s (S.M.γ b)) (((S.K J).U (s - t)) φ)) - ((S.K (J \ str a)).heis s (S.M.γ b)) (((S.K (J \ str a)).op - (S.K J).op) (((S.K J).U (s - t)) φ))⟫‖ ≤ δ / 4 * ‖χ‖ * S.ν (J ∩ str a) φ * (Real.exp (4 * C * (2 + 20 * T) * s) * (4 * C * (2 + 20 * T) * 1)) + … * 1
  refine (h1 S J s _ θ a b hab (by positivity) h0 hθ (h s ⟨hs.1, hs.2.le⟩) _ _).trans ?_
  --> ⊢ C * (δ * Real.exp (4 * C * (2 + 20 * T) * s) * ‖((S.K J).U (s - t)) χ‖ * S.ν (J ∩ str a) (((S.K J).U (s - t)) φ) + θ * (S.K J).gn (((S.K J).U (s - t)) χ) * (S.K J).gn (((S.K J).U (s - t)) φ)) ≤ …
  grw [Obs.gn_U, Obs.gn_U, Obs.norm_U, ν_U, hst]
  --> ⊢ C * (… * ‖χ‖ * ((2 + 20 * T) * S.ν (J ∩ str a) φ) + θ * (S.K J).gn χ * (S.K J).gn φ) ≤ …
  linear_combination C * (7 + 80 * T) * θ * (S.K J).gn χ * hφ

theorem hyp_small (ε : ℝ) {T : ℝ} (hT : 0 < T) : ∃ Λ, ∀ k : ℕ, ∀ η > 0, ∀ᶠ S in large ε,
    ∀ J, ∀ t ∈ Set.Icc 0 T, S.Hyp J t (2 / 2 ^ k * Real.exp (Λ * t)) η := by
  obtain ⟨Λ, hΛ, h1⟩ := cavity_le ε hT
  --> Λ : ℝ;  hΛ : Λ > 0
  --> h1 : ∀ (S : Sys ε) (J : S.Edges) (δ θ : ℝ) (a b : Fin S.n), a ≠ b → 0 ≤ δ → 0 < θ → θ ≤ 1 → (∀ s ∈ Set.Icc 0 T, S.Hyp' (J \ str a) s (δ * Real.exp (Λ * s)) (θ ^ 2)) → ∀ t ∈ Set.Icc 0 T, ∀ (χ φ : S.V), ‖⟪χ, (S.γt (J \ str a) t b) φ - (S.γt J t b) φ⟫‖ ≤ δ / 4 * ‖χ‖ * S.ν (J ∩ str a) φ * Real.exp (Λ * t) + Λ * θ * (S.K J).gn χ * (S.K J).gn φ * t
  have hb := big_pos ε
  --> hb : 0 < big ε
  refine ⟨Λ, fun k => ?_⟩
  --> k : ℕ
  induction k with
  | zero =>
    --> ⊢ ∀ η > 0, ∀ᶠ (S : Sys ε) in large ε, ∀ (J : S.Edges), ∀ t ∈ Set.Icc 0 T, S.Hyp J t (2 / 2 ^ 0 * Real.exp (Λ * t)) η
    refine fun η hη => .of_forall fun S J t ht a b _ v => ?_
    --> η : ℝ;  hη : η > 0;  S : Sys ε;  J : S.Edges;  t : ℝ;  ht : t ∈ Set.Icc 0 T;  a b : Fin S.n
    --> x✝ : a ≠ b;  v : S.V
    --> ⊢ ‖S.ac J t a b v‖ ≤ 2 / 2 ^ 0 * Real.exp (Λ * t) * S.ν (J ∩ str a) v + η * (S.K J).gn v
    have := (S.K J).gn_nonneg v
    --> this : 0 ≤ (S.K J).gn v
    grw [norm_ac, ← norm_le_ν, ← ht.1]
    --> ⊢ 2 * ‖v‖ ≤ 2 / 2 ^ 0 * Real.exp (Λ * 0) * ‖v‖ + η * (S.K J).gn v
    simp; /-> ⊢ 0 ≤ η * (S.K J).gn v -/ positivity
  | succ k ih =>
    --> ih : ∀ η > 0, ∀ᶠ (S : Sys ε) in large ε, ∀ (J : S.Edges), ∀ t ∈ Set.Icc 0 T, S.Hyp J t (2 / 2 ^ k * Real.exp (Λ * t)) η
    --> ⊢ ∀ η > 0, ∀ᶠ (S : Sys ε) in large ε, ∀ (J : S.Edges), ∀ t ∈ Set.Icc 0 T, S.Hyp J t (2 / 2 ^ (k + 1) * Real.exp (Λ * t)) η
    intro η hη
    --> η : ℝ;  hη : η > 0
    obtain ⟨θ, h0, hθ, hθ'⟩ : ∃ θ > 0, θ ≤ 1 ∧ θ ≤ η ^ 2 / (4 * Λ * T * (21 * big ε) ^ 3) :=
      ⟨min 1 (η ^ 2 / (4 * Λ * T * (21 * big ε) ^ 3)), by positivity, by simp⟩
    rw [le_div_iff₀ (by positivity)] at hθ'
    --> hθ' : θ * (4 * Λ * T * (21 * big ε) ^ 3) ≤ η ^ 2
    have h4 : 0 < (θ ^ 2) ^ 2 := by positivity
    filter_upwards [ih (θ ^ 2) (by positivity), large_div_le ε 1 h4,
      large_div_le ε ((2 / 2 ^ k * Real.exp (Λ * T)) ^ 2) h4] with S h hn hn' J t ht a b hab v
    --> S : Sys ε;  h : ∀ (J : S.Edges), ∀ t ∈ Set.Icc 0 T, S.Hyp J t (2 / 2 ^ k * Real.exp (Λ * t)) (θ ^ 2)
    --> hn : 1 / ↑S.n ≤ (θ ^ 2) ^ 2;  hn' : (2 / 2 ^ k * Real.exp (Λ * T)) ^ 2 / ↑S.n ≤ (θ ^ 2) ^ 2
    --> J : S.Edges;  t : ℝ;  ht : t ∈ Set.Icc 0 T;  a b : Fin S.n;  hab : a ≠ b;  v : S.V
    --> ⊢ ‖S.ac J t a b v‖ ≤ 2 / 2 ^ (k + 1) * Real.exp (Λ * t) * S.ν (J ∩ str a) v + η * (S.K J).gn v
    replace h1 := h1 S J (2 / 2 ^ k) θ a b hab (by positivity) h0 hθ
      (fun s hs => ⟨h _ s hs, hn, by grw [hs.2, hn']⟩) t ht
    --> h1 : ∀ (χ φ : S.V), … ≤ 2 / 2 ^ k / 4 * ‖χ‖ * S.ν (J ∩ str a) φ * Real.exp (Λ * t) + …
    have hw : (S.K J).gn (S.ac J t a b v) ≤ 2 * (21 * big ε) ^ 2 * (S.K J).gn v := by
      grw [ac, Obs.gn_add, gn_γ, gn_γt, gn_γt, gn_γ]; /-> ⊢ 21 * big ε * (21 * big ε * (S.K J).gn v) + 21 * big ε * (21 * big ε * (S.K J).gn v) ≤ 2 * (21 * big ε) ^ 2 * (S.K J).gn v -/ linarith
    have e : -S.ac J t a b v = S.M.γ a (S.γt (J \ str a) t b v - S.γt J t b v) +
        (S.γt (J \ str a) t b (S.M.γ a v) - S.γt J t b (S.M.γ a v)) := by
      rw [ac, S.γ_γt_cav J t hab, map_sub]; /-> ⊢ -((S.M.γ a) ((S.γt J t b) v) + (S.γt J t b) ((S.M.γ a) v)) = (S.M.γ a) ((S.γt (J \ str a) t b) v) - (S.M.γ a) ((S.γt J t b) v) + (-(S.M.γ a) ((S.γt (J \ str a) t b) v) - (S.γt J t b) ((S.M.γ a) v)) -/ abel
    generalize S.ac J t a b v = w at *
    --> w : S.V;  hw : (S.K J).gn w ≤ 2 * (21 * big ε) ^ 2 * (S.K J).gn v
    --> e : -w = (S.M.γ a) ((S.γt (J \ str a) t b) v - (S.γt J t b) v) + ((S.γt (J \ str a) t b) ((S.M.γ a) v) - (S.γt J t b) ((S.M.γ a) v))
    --> ⊢ ‖w‖ ≤ 2 / 2 ^ (k + 1) * Real.exp (Λ * t) * S.ν (J ∩ str a) v + η * (S.K J).gn v
    have h2 := norm_add_le_of_le (h1 (S.M.γ a w) v) (h1 w (S.M.γ a v))
    --> h2 : ‖⟪(S.M.γ a) w, (S.γt (J \ str a) t b) v - (S.γt J t b) v⟫ + ⟪w, (S.γt (J \ str a) t b) ((S.M.γ a) v) - (S.γt J t b) ((S.M.γ a) v)⟫‖ ≤ 2 / 2 ^ k / 4 * ‖(S.M.γ a) w‖ * S.ν (J ∩ str a) v * Real.exp (Λ * t) + Λ * θ * (S.K J).gn ((S.M.γ a) w) * (S.K J).gn v * t + (2 / 2 ^ k / 4 * ‖w‖ * S.ν (J ∩ str a) ((S.M.γ a) v) * Real.exp (Λ * t) + Λ * θ * (S.K J).gn w * (S.K J).gn ((S.M.γ a) v) * t)
    have hv := (S.K J).gn_nonneg v
    --> hv : 0 ≤ (S.K J).gn v
    have hw0 := (S.K J).gn_nonneg w
    --> hw0 : 0 ≤ (S.K J).gn w
    have hν := S.ν_nonneg (J ∩ str a) v
    --> hν : 0 ≤ S.ν (J ∩ str a) v
    have ht0 := ht.1
    --> ht0 : 0 ≤ t
    rw [S.M.sym a, ← inner_add_right, ← e, inner_neg_right, norm_neg, Maj.norm_γ, ν_γ] at h2
    --> h2 : ‖⟪w, w⟫‖ ≤ 2 / 2 ^ k / 4 * ‖w‖ * S.ν (J ∩ str a) v * Real.exp (Λ * t) + … + (2 / 2 ^ k / 4 * ‖w‖ * S.ν (J ∩ str a) v * Real.exp (Λ * t) + …)
    grw [← Complex.re_le_norm, re_inner_self, gn_γ, gn_γ, hw] at h2
    --> h2 : ‖w‖ ^ 2 ≤ … + Λ * θ * (21 * big ε * (2 * (21 * big ε) ^ 2 * (S.K J).gn v)) * (S.K J).gn v * t + (… + Λ * θ * (2 * (21 * big ε) ^ 2 * (S.K J).gn v) * (21 * big ε * (S.K J).gn v) * t)
    have h3 : ‖w‖ ^ 2 ≤ 2 / 2 ^ (k + 1) * Real.exp (Λ * t) * S.ν (J ∩ str a) v * ‖w‖ +
        (η * (S.K J).gn v) ^ 2 := by
      linear_combination h2 + (S.K J).gn v ^ 2 * (hθ' + θ * 4 * Λ * (21 * big ε) ^ 3 * ht.2)
    have key {x α β : ℝ} (h : x ^ 2 ≤ α * x + β ^ 2) (hα : 0 ≤ α) (hβ : 0 ≤ β) : x ≤ α + β := by
      by_contra! hx
      --> hx : α + β < x  ⊢ False
      nlinarith
    exact key h3 (by positivity) (by positivity)

theorem ac_small (ε : ℝ) {t η : ℝ} (ht : 0 ≤ t) (hη : 0 < η) :
    ∀ᶠ S in large ε, ∀ J a b, a ≠ b → ∀ v, ‖S.ac J t a b v‖ ≤ η * (S.K J).gn v := by
  obtain ⟨Λ, h⟩ := hyp_small ε (T := t + 1) (by positivity)
  --> Λ : ℝ
  --> h : ∀ (k : ℕ), ∀ η > 0, ∀ᶠ (S : Sys ε) in large ε, ∀ (J : S.Edges), ∀ t_1 ∈ Set.Icc 0 (t + 1), S.Hyp J t_1 (2 / 2 ^ k * Real.exp (Λ * t_1)) η
  obtain ⟨k, hk⟩ := pow_unbounded_of_one_lt (4 * Real.exp (Λ * t) * big ε / η) one_lt_two
  --> k : ℕ;  hk : 4 * Real.exp (Λ * t) * big ε / η < 2 ^ k
  rw [div_lt_comm₀ hη (by positivity)] at hk
  --> hk : 4 * Real.exp (Λ * t) * big ε / 2 ^ k < η
  filter_upwards [h k (η / 2) (by positivity)] with S h J a b hab v
  --> S : Sys ε
  --> h : ∀ (J : S.Edges), ∀ t_1 ∈ Set.Icc 0 (t + 1), S.Hyp J t_1 (2 / 2 ^ k * Real.exp (Λ * t_1)) (η / 2)
  --> J : S.Edges;  a b : Fin S.n;  hab : a ≠ b;  v : S.V
  have hv := (S.K J).gn_nonneg v
  --> hv : 0 ≤ (S.K J).gn v
  grw [h J t ⟨ht, by simp⟩ a b hab, ν_le]
  --> ⊢ 2 / 2 ^ k * Real.exp (Λ * t) * (big ε * (S.K J).gn v) + η / 2 * (S.K J).gn v ≤ η * (S.K J).gn v
  linear_combination (S.K J).gn v / 2 * hk.le

theorem lieb_robinson (ε s t : ℝ) {η : ℝ} (hη : 0 < η) : ∀ᶠ S in large ε, ∀ J a b, a ≠ b → ∀ v,
    ‖S.γt J s a (S.γt J t b v) + S.γt J t b (S.γt J s a v)‖ ≤ η * (S.K J).gn v := by
  wlog h : s ≤ t
  --> this : ∀ (ε s t : ℝ) {η : ℝ}, 0 < η → s ≤ t → ∀ᶠ (S : Sys ε) in large ε, ∀ (J : S.Edges) (a b : Fin S.n), a ≠ b → ∀ (v : S.V), ‖(S.γt J s a) ((S.γt J t b) v) + (S.γt J t b) ((S.γt J s a) v)‖ ≤ η * (S.K J).gn v
  --> h : ¬s ≤ t
  · filter_upwards [this ε t s hη (by linarith)] with S h J a b hab v
    --> S : Sys ε
    --> h : ∀ (J : S.Edges) (a b : Fin S.n), a ≠ b → ∀ (v : S.V), ‖(S.γt J t a) ((S.γt J s b) v) + (S.γt J s b) ((S.γt J t a) v)‖ ≤ η * (S.K J).gn v
    --> J : S.Edges;  a b : Fin S.n;  hab : a ≠ b;  v : S.V
    rw [add_comm]
    --> ⊢ ‖(S.γt J t b) ((S.γt J s a) v) + (S.γt J s a) ((S.γt J t b) v)‖ ≤ η * (S.K J).gn v
    exact h J b a hab.symm v
  --> h : s ≤ t
  filter_upwards [ac_small ε (sub_nonneg.2 h) hη] with S h J a b hab v
  --> S : Sys ε
  --> h : ∀ (J : S.Edges) (a b : Fin S.n), a ≠ b → ∀ (v : S.V), ‖S.ac J (t - s) a b v‖ ≤ η * (S.K J).gn v
  --> J : S.Edges;  a b : Fin S.n;  hab : a ≠ b;  v : S.V
  have := h J a b hab ((S.K J).U (-s) v)
  --> this : ‖S.ac J (t - s) a b (((S.K J).U (-s)) v)‖ ≤ η * (S.K J).gn (((S.K J).U (-s)) v)
  rw [← (S.K J).norm_U s, Obs.gn_U] at this
  --> this : ‖((S.K J).U s) (S.ac J (t - s) a b (((S.K J).U (-s)) v))‖ ≤ η * (S.K J).gn v
  simp only [ac, γt_apply, map_add, Obs.U_U] at this ⊢
  --> this : ‖((S.K J).U s) ((S.M.γ a) (((S.K J).U (t - s)) ((S.M.γ b) (((S.K J).U (-(t - s) + -s)) v)))) + ((S.K J).U (s + (t - s))) ((S.M.γ b) (((S.K J).U (-(t - s))) ((S.M.γ a) (((S.K J).U (-s)) v))))‖ ≤ η * (S.K J).gn v
  --> ⊢ ‖((S.K J).U s) ((S.M.γ a) (((S.K J).U (-s + t)) ((S.M.γ b) (((S.K J).U (-t)) v)))) + ((S.K J).U t) ((S.M.γ b) (((S.K J).U (-t + s)) ((S.M.γ a) (((S.K J).U (-s)) v))))‖ ≤ η * (S.K J).gn v
  ring_nf at this ⊢
  --> this : ‖((S.K J).U s) ((S.M.γ a) (((S.K J).U (t - s)) ((S.M.γ b) (((S.K J).U (-t)) v)))) + ((S.K J).U t) ((S.M.γ b) (((S.K J).U (-t + s)) ((S.M.γ a) (((S.K J).U (-s)) v))))‖ ≤ η * (S.K J).gn v
  --> ⊢ ‖((S.K J).U s) ((S.M.γ a) (((S.K J).U (t - s)) ((S.M.γ b) (((S.K J).U (-t)) v)))) + …‖ ≤ η * (S.K J).gn v
  exact this

end Sys
end SYK

end
end

section -- SYK.Central


/-! The bilocal order parameter is nearly central. Families of vectors. -/

noncomputable section
namespace SYK
open scoped ComplexInnerProductSpace ComplexConjugate BigOperators Topology
open Finset Filter

namespace Sys
variable {ε : ℝ} (S : Sys ε)

/-- The full excitation energy. -/
abbrev KK : Obs S.V := S.K univ

/-- The average over the sites. -/
def avg (f : Fin S.n → S.V) : S.V := (S.n : ℂ)⁻¹ • ∑ a, f a

theorem avg_sub (f g) : S.avg f - S.avg g = S.avg fun a => f a - g a := by simp [avg, smul_sub]

theorem map_avg (A : Module.End ℂ S.V) (f) : A (S.avg f) = S.avg fun a => A (f a) := by simp [avg]

theorem inner_avg (v f) : ⟪v, S.avg f⟫ = 𝔼 a, ⟪v, f a⟫ := by
  simp [avg, expect_eq_sum_div_card, div_eq_inv_mul]

theorem avg_inner (v f) : ⟪S.avg f, v⟫ = 𝔼 a, ⟪f a, v⟫ := by
  simp [avg, expect_eq_sum_div_card, div_eq_mul_inv]

theorem norm_avg (f) : ‖S.avg f‖ ≤ 𝔼 a, ‖f a‖ := by
  grw [avg, norm_smul, norm_sum_le]
  --> ⊢ ‖(↑S.n)⁻¹‖ * ∑ i, ‖f i‖ ≤ 𝔼 a, ‖f a‖
  simp [expect_eq_sum_div_card, div_eq_inv_mul]

theorem norm_avg_le {f c} (h : ∀ a, ‖f a‖ ≤ c) : ‖S.avg f‖ ≤ c :=
  (S.norm_avg f).trans (expect_le univ_nonempty fun a _ => h a)

theorem gn_avg_le {f c} (h : ∀ a, S.KK.gn (f a) ≤ c) : S.KK.gn (S.avg f) ≤ c := by
  grw [Obs.gn, map_avg, norm_avg, norm_avg, ← expect_add_distrib]
  --> ⊢ 𝔼 i, (‖f i‖ + ‖S.KK.op (f i)‖) ≤ c
  exact expect_le univ_nonempty fun a _ => h a

/-- The bilocal order parameter. -/
def X (s t : ℝ) : Module.End ℂ S.V := (S.n : ℂ)⁻¹ • ∑ a, S.γt univ s a * S.γt univ t a

theorem X_apply (s t v) : S.X s t v = S.avg fun a => S.γt univ s a (S.γt univ t a v) := by
  simp [X, avg]

attribute [irreducible] X

theorem norm_X (s t v) : ‖S.X s t v‖ ≤ ‖v‖ := by
  rw [X_apply]; /-> ⊢ ‖S.avg fun a => (S.γt univ s a) ((S.γt univ t a) v)‖ ≤ ‖v‖ -/ exact S.norm_avg_le (by simp)

theorem gn_X (s t v) : S.KK.gn (S.X s t v) ≤ (21 * big ε) ^ 2 * S.KK.gn v := by
  have := big_pos ε
  --> this : 0 < big ε
  rw [X_apply]
  --> ⊢ S.KK.gn (S.avg fun a => (S.γt univ s a) ((S.γt univ t a) v)) ≤ (21 * big ε) ^ 2 * S.KK.gn v
  exact S.gn_avg_le fun a => by grw [gn_γt, gn_γt]; /-> a : Fin S.n  ⊢ 21 * big ε * (21 * big ε * (S.K univ).gn v) ≤ (21 * big ε) ^ 2 * S.KK.gn v -/ linarith

theorem X_adj (s t v w) : ⟪S.X s t v, w⟫ = ⟪v, S.X t s w⟫ := by
  simp only [X_apply, inner_avg, avg_inner, S.γt_sym _ _ _ _ _]

theorem X_U (s t r v) : S.X s t (S.KK.U r v) = S.KK.U r (S.X (s - r) (t - r) v) := by
  simp only [X_apply, map_avg, γt_apply, Obs.U_U]
  --> ⊢ (S.avg fun a => ((S.K univ).U s) ((S.M.γ a) (((S.K univ).U (-s + t)) ((S.M.γ a) (((S.K univ).U (-t + r)) v))))) = S.avg fun a => (S.KK.U (r + (s - r))) ((S.M.γ a) (((S.K univ).U (-(s - r) + (t - r))) ((S.M.γ a) (((S.K univ).U (-(t - r))) v))))
  ring_nf

theorem X_γt (ε s t r : ℝ) {η : ℝ} (hη : 0 < η) : ∀ᶠ S in large ε, ∀ b v,
    ‖S.X s t (S.γt univ r b v) - S.γt univ r b (S.X s t v)‖ ≤ η * S.KK.gn v := by
  have := big_pos ε
  --> this : 0 < big ε
  obtain ⟨θ, h0, hθ⟩ := exists_pos_mul_lt hη (3 + 21 * big ε)
  --> θ : ℝ;  h0 : 0 < θ;  hθ : (3 + 21 * big ε) * θ < η
  filter_upwards [lieb_robinson ε s r h0, lieb_robinson ε t r h0, large_div_le ε 1 h0]
    with S h1 h2 hn b v
  --> S : Sys ε
  --> h1 : ∀ (J : S.Edges) (a b : Fin S.n), a ≠ b → ∀ (v : S.V), ‖(S.γt J s a) ((S.γt J r b) v) + (S.γt J r b) ((S.γt J s a) v)‖ ≤ θ * (S.K J).gn v
  --> h2 : ∀ (J : S.Edges) (a b : Fin S.n), a ≠ b → ∀ (v : S.V), ‖(S.γt J t a) ((S.γt J r b) v) + (S.γt J r b) ((S.γt J t a) v)‖ ≤ θ * (S.K J).gn v
  --> hn : 1 / ↑S.n ≤ θ;  b : Fin S.n;  v : S.V
  have hv := S.KK.gn_nonneg v
  --> hv : 0 ≤ S.KK.gn v
  have key (a) : ‖S.γt univ s a (S.γt univ t a (S.γt univ r b v)) -
      S.γt univ r b (S.γt univ s a (S.γt univ t a v))‖ ≤
      (if a = b then 2 * S.KK.gn v else 0) + θ * (1 + 21 * big ε) * S.KK.gn v := by
    split_ifs with hab
    --> hab : a = b  ⊢ … ≤ 2 * S.KK.gn v + θ * (1 + 21 * big ε) * S.KK.gn v
    · refine le_add_of_le_of_nonneg ?_ (by positivity)
      --> ⊢ … ≤ 2 * S.KK.gn v
      grw [norm_sub_le, ← Obs.norm_le_gn]
      --> ⊢ ‖…‖ + ‖…‖ ≤ 2 * ‖v‖
      simp [two_mul]
    --> hab : ¬a = b  ⊢ … ≤ 0 + θ * (1 + 21 * big ε) * S.KK.gn v
    have h1 := h1 univ a b hab (S.γt univ t a v)
    --> h1 : ‖(S.γt univ s a) ((S.γt univ r b) ((S.γt univ t a) v)) + (S.γt univ r b) ((S.γt univ s a) ((S.γt univ t a) v))‖ ≤ θ * (S.K univ).gn ((S.γt univ t a) v)
    have h2 := h2 univ a b hab v
    --> h2 : ‖(S.γt univ t a) ((S.γt univ r b) v) + (S.γt univ r b) ((S.γt univ t a) v)‖ ≤ θ * (S.K univ).gn v
    rw [← S.norm_γt univ s a, map_add, add_comm] at h2
    --> h2 : ‖(S.γt univ s a) ((S.γt univ r b) ((S.γt univ t a) v)) + (S.γt univ s a) ((S.γt univ t a) ((S.γt univ r b) v))‖ ≤ θ * (S.K univ).gn v
    have h3 := norm_sub_le_of_le h2 h1
    --> h3 : ‖(S.γt univ s a) ((S.γt univ r b) ((S.γt univ t a) v)) + (S.γt univ s a) ((S.γt univ t a) ((S.γt univ r b) v)) - ((S.γt univ s a) ((S.γt univ r b) ((S.γt univ t a) v)) + (S.γt univ r b) ((S.γt univ s a) ((S.γt univ t a) v)))‖ ≤ θ * (S.K univ).gn v + θ * (S.K univ).gn ((S.γt univ t a) v)
    grw [add_sub_add_left_eq_sub, gn_γt] at h3
    --> h3 : ‖… - …‖ ≤ θ * (S.K univ).gn v + θ * (21 * big ε * (S.K univ).gn v)
    linarith
  grw [X_apply, X_apply, map_avg, avg_sub, norm_avg, expect_le_expect fun a _ => key a,
    expect_add_distrib, Fintype.expect_const, expect_eq_sum_div_card]
  --> ⊢ (∑ i, if i = b then 2 * S.KK.gn v else 0) / ↑(#univ) + θ * (1 + 21 * big ε) * S.KK.gn v ≤ η * S.KK.gn v
  simp only [sum_ite_eq', mem_univ, if_true, card_univ, Fintype.card_fin]
  --> ⊢ 2 * S.KK.gn v / ↑S.n + θ * (1 + 21 * big ε) * S.KK.gn v ≤ η * S.KK.gn v
  linear_combination S.KK.gn v * (2 * hn + hθ.le)

theorem X_X (ε s t s' t' : ℝ) {η : ℝ} (hη : 0 < η) : ∀ᶠ S in large ε, ∀ v,
    ‖S.X s t (S.X s' t' v) - S.X s' t' (S.X s t v)‖ ≤ η * S.KK.gn v := by
  obtain ⟨θ, h0, hθ⟩ := exists_pos_mul_lt hη (1 + 21 * big ε)
  --> θ : ℝ;  h0 : 0 < θ;  hθ : (1 + 21 * big ε) * θ < η
  filter_upwards [X_γt ε s t s' h0, X_γt ε s t t' h0] with S h1 h2 v
  --> S : Sys ε
  --> h1 : ∀ (b : Fin S.n) (v : S.V), ‖(S.X s t) ((S.γt univ s' b) v) - (S.γt univ s' b) ((S.X s t) v)‖ ≤ θ * S.KK.gn v
  --> h2 : ∀ (b : Fin S.n) (v : S.V), ‖(S.X s t) ((S.γt univ t' b) v) - (S.γt univ t' b) ((S.X s t) v)‖ ≤ θ * S.KK.gn v
  --> v : S.V
  have hv := S.KK.gn_nonneg v
  --> hv : 0 ≤ S.KK.gn v
  rw [S.X_apply s', S.X_apply s', map_avg, avg_sub]
  --> ⊢ ‖S.avg fun a => (S.X s t) ((S.γt univ s' a) ((S.γt univ t' a) v)) - (S.γt univ s' a) ((S.γt univ t' a) ((S.X s t) v))‖ ≤ η * S.KK.gn v
  refine S.norm_avg_le fun b => ?_
  --> b : Fin S.n
  --> ⊢ ‖(S.X s t) ((S.γt univ s' b) ((S.γt univ t' b) v)) - (S.γt univ s' b) ((S.γt univ t' b) ((S.X s t) v))‖ ≤ η * S.KK.gn v
  have h1 := h1 b (S.γt univ t' b v)
  --> h1 : ‖(S.X s t) ((S.γt univ s' b) ((S.γt univ t' b) v)) - (S.γt univ s' b) ((S.X s t) ((S.γt univ t' b) v))‖ ≤ θ * S.KK.gn ((S.γt univ t' b) v)
  have h2 := h2 b v
  --> h2 : ‖(S.X s t) ((S.γt univ t' b) v) - (S.γt univ t' b) ((S.X s t) v)‖ ≤ θ * S.KK.gn v
  rw [← S.norm_γt univ s' b, map_sub] at h2
  --> h2 : ‖(S.γt univ s' b) ((S.X s t) ((S.γt univ t' b) v)) - (S.γt univ s' b) ((S.γt univ t' b) ((S.X s t) v))‖ ≤ θ * S.KK.gn v
  have h3 := norm_add_le_of_le h1 h2
  --> h3 : ‖(S.X s t) ((S.γt univ s' b) ((S.γt univ t' b) v)) - (S.γt univ s' b) ((S.X s t) ((S.γt univ t' b) v)) + ((S.γt univ s' b) ((S.X s t) ((S.γt univ t' b) v)) - (S.γt univ s' b) ((S.γt univ t' b) ((S.X s t) v)))‖ ≤ θ * S.KK.gn ((S.γt univ t' b) v) + θ * S.KK.gn v
  grw [sub_add_sub_cancel, gn_γt] at h3
  --> h3 : ‖… - …‖ ≤ θ * (21 * big ε * (S.K univ).gn v) + θ * S.KK.gn v
  linear_combination h3 + S.KK.gn v * hθ.le

end Sys

/-- A system with a unit vector. -/
structure St (ε : ℝ) where
  S : Sys ε
  Ω : S.V
  norm : ‖Ω‖ = 1

attribute [simp] St.norm

abbrev Vec (ε : ℝ) := ∀ x : St ε, x.S.V
abbrev Op (ε : ℝ) := ∀ x : St ε, Module.End ℂ x.S.V

variable {ε : ℝ} {F : Filter (St ε)} {u v w v' w' : Vec ε}

theorem tendsto_of_small {f : St ε → ℝ} (h0 : ∀ x, 0 ≤ f x) (C : ℝ)
    (h : ∀ η > 0, ∀ᶠ x in F, f x ≤ C * η) : Tendsto f F (𝓝 0) := by
  refine tendsto_order.2 ⟨fun a ha => .of_forall fun x => ha.trans_le (h0 x), fun a ha => ?_⟩
  --> a : ℝ;  ha : a > 0  ⊢ ∀ᶠ (b : St ε) in F, f b < a
  obtain ⟨θ, h0, hθ⟩ := exists_pos_mul_lt ha C
  --> θ : ℝ;  h0 : 0 < θ;  hθ : C * θ < a
  exact (h θ h0).mono fun x hx => hx.trans_lt hθ

theorem tendsto_of_le {f g : St ε → ℝ} (hg : Tendsto g F (𝓝 0)) (C : ℝ) (h : ∀ x, f x ≤ C * g x)
    (h0 : ∀ x, 0 ≤ f x := by intro _; positivity) : Tendsto f F (𝓝 0) :=
  squeeze_zero h0 h (by simpa using hg.const_mul C)

theorem tendsto_add_zero {f g : St ε → ℝ} (hf : Tendsto f F (𝓝 0)) (hg : Tendsto g F (𝓝 0)) :
    Tendsto (fun x => f x + g x) F (𝓝 0) := by simpa using hf.add hg

/-- Two families of vectors are asymptotically equal. -/
def Near (F : Filter (St ε)) (v w : Vec ε) : Prop := Tendsto (fun x => ‖v x - w x‖) F (𝓝 0)

/-- A family of bounded energy. -/
def FE (F : Filter (St ε)) (v : Vec ε) : Prop := ∃ C, ∀ᶠ x in F, x.S.KK.gn (v x) ≤ C

namespace Near

theorem of_eq (h : ∀ x, v x = w x) : Near F v w := by simp [Near, h, tendsto_const_nhds]

theorem symm (h : Near F v w) : Near F w v := by simpa only [Near, norm_sub_rev] using h

theorem trans (h : Near F u v) (h' : Near F v w) : Near F u w :=
  tendsto_of_le (tendsto_add_zero h h') 1 fun x => by
    --> ⊢ ‖u x - w x‖ ≤ 1 * (‖u x - v x‖ + ‖v x - w x‖)
    simpa using norm_sub_le_norm_sub_add_norm_sub _ _ _

theorem add (h : Near F v w) (h' : Near F v' w') :
    Near F (fun x => v x + v' x) fun x => w x + w' x :=
  tendsto_of_le (tendsto_add_zero h h') 1 fun x => by
    --> ⊢ ‖(fun x => v x + v' x) x - (fun x => w x + w' x) x‖ ≤ 1 * (‖v x - w x‖ + ‖v' x - w' x‖)
    simpa [add_sub_add_comm] using norm_add_le _ _

theorem map (h : Near F v w) (A : Op ε) (C : ℝ) (hA : ∀ x v, ‖A x v‖ ≤ C * ‖v‖) :
    Near F (fun x => A x (v x)) fun x => A x (w x) :=
  tendsto_of_le h C fun x => by simpa using hA x (v x - w x)

theorem map1 (h : Near F v w) (A : Op ε) (hA : ∀ x v, ‖A x v‖ ≤ ‖v‖) :
    Near F (fun x => A x (v x)) fun x => A x (w x) := h.map A 1 (by simpa)

theorem smul (h : Near F v w) (z : ℂ) : Near F (fun x => z • v x) fun x => z • w x :=
  tendsto_of_le h ‖z‖ fun x => by simp [← smul_sub, norm_smul]

theorem eq (h : Near F v w) (e : ∀ x, v' x - w' x = v x - w x) : Near F v' w' := by
  simpa only [Near, e] using h

theorem inner (h : Near F v w) (u : Vec ε) (hu : ∀ x, ‖u x‖ ≤ 1) :
    Tendsto (fun x => ‖⟪u x, v x⟫ - ⟪u x, w x⟫‖) F (𝓝 0) :=
  tendsto_of_le h 1 fun x => by grw [← inner_sub_right, norm_inner_le_norm, hu]

end Near

theorem FE.near (hu : FE F u) (h : ∀ η > 0, ∀ᶠ x in F, ‖v x - w x‖ ≤ η * x.S.KK.gn (u x)) :
    Near F v w := by
  obtain ⟨C, hC⟩ := hu
  --> C : ℝ;  hC : ∀ᶠ (x : St ε) in F, x.S.KK.gn (u x) ≤ C
  refine tendsto_of_small (fun _ => norm_nonneg _) C fun η hη => ?_
  --> η : ℝ;  hη : η > 0  ⊢ ∀ᶠ (x : St ε) in F, ‖v x - w x‖ ≤ C * η
  filter_upwards [hC, h η hη] with x h1 h2
  --> x : St ε;  h1 : x.S.KK.gn (u x) ≤ C;  h2 : ‖v x - w x‖ ≤ η * x.S.KK.gn (u x)
  grw [h2, h1, mul_comm]

theorem FE.of_le (hu : FE F u) {D : ℝ} (hD : 0 ≤ D) (h : ∀ x : St ε, x.S.KK.gn (v x) ≤ D * x.S.KK.gn (u x)) :
    FE F v := by
  obtain ⟨C, hC⟩ := hu
  --> C : ℝ;  hC : ∀ᶠ (x : St ε) in F, x.S.KK.gn (u x) ≤ C
  exact ⟨D * C, hC.mono fun x hx => by grw [h, hx]⟩

/-- Large systems in approximate ground states. -/
structure Low (F : Filter (St ε)) : Prop where
  large : Tendsto St.S F (large ε)
  low : Tendsto (fun x : St ε => x.S.KK.gn (x.S.KK.op x.Ω)) F (𝓝 0)

namespace Low
variable (h : Low F)
include h

theorem op : Tendsto (fun x : St ε => ‖x.S.KK.op x.Ω‖) F (𝓝 0) :=
  tendsto_of_le h.low 1 fun x => by simp [Obs.norm_le_gn]

theorem gn_le : ∀ᶠ x : St ε in F, x.S.KK.gn x.Ω ≤ 2 := by
  filter_upwards [h.op.eventually (ge_mem_nhds one_pos)] with x hx
  --> x : St ε;  hx : ‖x.S.KK.op x.Ω‖ ≤ 1
  rw [Obs.gn, x.norm]; /-> ⊢ 1 + ‖x.S.KK.op x.Ω‖ ≤ 2 -/ linarith

theorem fe : FE F St.Ω := ⟨2, h.gn_le⟩

theorem U (t : ℝ) : Near F (fun x => x.S.KK.U t x.Ω) St.Ω :=
  tendsto_of_le h.op |t| fun x => Obs.norm_U_sub _ _ _

theorem inv_n : Tendsto (fun x : St ε => 1 / (x.S.n : ℝ)) F (𝓝 0) :=
  tendsto_const_nhds.div_atTop (tendsto_comap.comp h.large :)

theorem X_X (s t s' t' : ℝ) :
    Near F (fun x => x.S.X s t (x.S.X s' t' x.Ω)) fun x => x.S.X s' t' (x.S.X s t x.Ω) :=
  h.fe.near fun η hη => (h.large.eventually (Sys.X_X ε s t s' t' hη)).mono fun x hx => hx _

end Low
end SYK

end
end

section -- SYK.Select


/-! Choosing approximate ground states in which the order parameter doesn't fluctuate. -/

noncomputable section
namespace SYK
open scoped ComplexInnerProductSpace ComplexConjugate BigOperators Topology
open Finset Filter

/-- A symmetric contraction. -/
structure Contr (V : Type) [NormedAddCommGroup V] [InnerProductSpace ℂ V] extends Obs V where
  le : ∀ v, ‖op v‖ ≤ ‖v‖

namespace Contr
variable {V : Type} [NormedAddCommGroup V] [InnerProductSpace ℂ V] (Y : Contr V) {v : V}

/-- The fluctuation in a state. -/
def dev (v : V) : V := Y.op v - (Y.form v : ℂ) • v

theorem abs_form (hv : ‖v‖ = 1) : |Y.form v| ≤ 1 := by
  grw [Obs.form, abs_re_inner_le, Y.le]; /-> ⊢ ‖v‖ * ‖v‖ ≤ 1 -/ simp [hv]

theorem re_inner_dev (hv : ‖v‖ = 1) : (⟪v, Y.dev v⟫).re = 0 := by
  simp [dev, hv, Obs.form]

theorem dev_le (hv : ‖v‖ = 1) (m : ℝ) : ‖Y.dev v‖ ≤ ‖Y.op v - (m : ℂ) • v‖ := by
  have : Y.op v - (m : ℂ) • v = Y.dev v + ((Y.form v - m : ℝ) : ℂ) • v := by
    rw [dev]; push_cast; /-> ⊢ Y.op v - ↑m • v = Y.op v - ↑(Y.form v) • v + (↑(Y.form v) - ↑m) • v -/ module
  refine le_of_sq_le_sq ?_ (norm_nonneg _)
  --> ⊢ ‖Y.dev v‖ ^ 2 ≤ ‖Y.op v - ↑m • v‖ ^ 2
  rw [this, norm_add_sq', inner_smul_right, Complex.re_ofReal_mul, re_inner_comm, Y.re_inner_dev hv]
  --> ⊢ ‖Y.dev v‖ ^ 2 ≤ ‖Y.dev v‖ ^ 2 + 2 * ((Y.form v - m) * 0) + ‖↑(Y.form v - m) • v‖ ^ 2
  simp

/-- One step of the power method. -/
theorem step (hv : ‖v‖ = 1) : ∃ a b : ℂ, ‖a‖ ≤ 2 ∧ ‖b‖ ≤ 1 ∧ ‖a • v + b • Y.op v‖ = 1 ∧
    Y.form v + ‖Y.dev v‖ ^ 2 / 4 ≤ Y.form (a • v + b • Y.op v) := by
  have hm := Y.abs_form hv
  --> hm : |Y.form v| ≤ 1
  have ho := Y.re_inner_dev hv
  --> ho : ⟪v, Y.dev v⟫.re = 0
  have hd : ‖Y.dev v‖ ≤ 2 := by
    grw [dev, norm_sub_le, Y.le, norm_smul, Complex.norm_real, Real.norm_eq_abs, hm, hv]; /-> ⊢ 1 + 1 * 1 ≤ 2 -/ norm_num
  have hY : Y.op v = Y.dev v + (Y.form v : ℂ) • v := by simp [dev]
  generalize Y.dev v = χ, Y.form v = m at *
  --> χ : V;  m : ℝ;  hm : |m| ≤ 1;  ho : ⟪v, χ⟫.re = 0;  hd : ‖χ‖ ≤ 2;  hY : Y.op v = χ + ↑m • v
  --> ⊢ ∃ a b, ‖a‖ ≤ 2 ∧ ‖b‖ ≤ 1 ∧ ‖a • v + b • Y.op v‖ = 1 ∧ m + ‖χ‖ ^ 2 / 4 ≤ Y.form (a • v + b • Y.op v)
  obtain ⟨w, hw⟩ : ∃ w, w = v + ((1 / 2 : ℝ) : ℂ) • χ := ⟨_, rfl⟩
  have h1 : ‖w‖ ^ 2 = 1 + ‖χ‖ ^ 2 / 4 := by
    rw [hw, norm_add_sq', inner_smul_right, Complex.re_ofReal_mul, ho, hv, norm_smul]
    --> ⊢ 1 ^ 2 + 2 * (1 / 2 * 0) + (‖↑(1 / 2)‖ * ‖χ‖) ^ 2 = 1 + ‖χ‖ ^ 2 / 4
    norm_num; /-> ⊢ (1 / 2 * ‖χ‖) ^ 2 = ‖χ‖ ^ 2 / 4 -/ ring
  have h2 : Y.form w = m + ‖χ‖ ^ 2 + Y.form χ / 4 := by
    simp only [hw, Obs.form, map_add, map_smul, inner_add_left, inner_add_right, inner_smul_left,
      inner_smul_right, ← Y.sym v χ]
    --> ⊢ (⟪v, Y.op v⟫ + (starRingEnd ℂ) ↑(1 / 2) * ⟪χ, Y.op v⟫ + ↑(1 / 2) * (⟪Y.op v, χ⟫ + (starRingEnd ℂ) ↑(1 / 2) * ⟪χ, Y.op χ⟫)).re = m + ‖χ‖ ^ 2 + ⟪χ, Y.op χ⟫.re / 4
    simp only [hY, inner_add_left, inner_add_right, inner_smul_left, inner_smul_right,
      Complex.conj_ofReal, Complex.add_re, Complex.re_ofReal_mul, re_inner_self, ho,
      re_inner_comm χ v, hv]
    --> ⊢ 0 + m * 1 ^ 2 + 1 / 2 * (‖χ‖ ^ 2 + m * 0) + 1 / 2 * (‖χ‖ ^ 2 + m * 0 + 1 / 2 * ⟪χ, Y.op χ⟫.re) = m + ‖χ‖ ^ 2 + ⟪χ, Y.op χ⟫.re / 4
    ring
  have h3 : |Y.form χ| ≤ ‖χ‖ ^ 2 := by grw [Obs.form, abs_re_inner_le, Y.le, sq]
  have h4 : 1 ≤ ‖w‖ := le_of_sq_le_sq (by linarith [sq_nonneg ‖χ‖]) (norm_nonneg _)
  have h5 : 0 < ‖w‖ := by linarith
  have e : (((1 - m / 2) / ‖w‖ : ℝ) : ℂ) • v + ((1 / 2 / ‖w‖ : ℝ) : ℂ) • Y.op v =
      ((‖w‖⁻¹ : ℝ) : ℂ) • w := by
    generalize ‖w‖ = r
    --> r : ℝ  ⊢ ↑((1 - m / 2) / r) • v + ↑(1 / 2 / r) • Y.op v = ↑r⁻¹ • w
    rw [hY, hw]; push_cast; /-> ⊢ ((1 - ↑m / 2) / ↑r) • v + (1 / 2 / ↑r) • (χ + ↑m • v) = (↑r)⁻¹ • (v + (1 / 2) • χ) -/ module
  rw [abs_le] at hm h3
  --> hm : -1 ≤ m ∧ m ≤ 1;  h3 : -‖χ‖ ^ 2 ≤ Y.form χ ∧ Y.form χ ≤ ‖χ‖ ^ 2
  refine ⟨((1 - m / 2) / ‖w‖ : ℝ), (1 / 2 / ‖w‖ : ℝ), ?_, ?_, ?_, ?_⟩
  --> ⊢ ‖↑((1 - m / 2) / ‖w‖)‖ ≤ 2
  · rw [Complex.norm_of_nonneg (div_nonneg (by linarith) h5.le), div_le_iff₀ h5]; /-> ⊢ 1 - m / 2 ≤ 2 * ‖w‖ -/ linarith
  --> ⊢ ‖↑(1 / 2 / ‖w‖)‖ ≤ 1
  · rw [Complex.norm_of_nonneg (by positivity), div_le_iff₀ h5]; /-> ⊢ 1 / 2 ≤ 1 * ‖w‖ -/ linarith
  --> ⊢ ‖↑((1 - m / 2) / ‖w‖) • v + ↑(1 / 2 / ‖w‖) • Y.op v‖ = 1
  · rw [e, norm_smul]; /-> ⊢ ‖↑‖w‖⁻¹‖ * ‖w‖ = 1 -/ simp [h5.ne']
  --> ⊢ m + ‖χ‖ ^ 2 / 4 ≤ Y.form (↑((1 - m / 2) / ‖w‖) • v + ↑(1 / 2 / ‖w‖) • Y.op v)
  rw [e, Obs.form, map_smul, inner_smul_left, inner_smul_right, Complex.conj_ofReal,
    Complex.re_ofReal_mul, Complex.re_ofReal_mul, ← Obs.form, le_inv_mul_iff₀ h5,
    le_inv_mul_iff₀ h5, ← mul_assoc, ← sq, h1, h2]
  --> ⊢ (1 + ‖χ‖ ^ 2 / 4) * (m + ‖χ‖ ^ 2 / 4) ≤ m + ‖χ‖ ^ 2 + Y.form χ / 4
  linear_combination h3.1 / 4 + ‖χ‖ ^ 2 * (hm.2 / 4 + pow_le_pow_left₀ (norm_nonneg _) hd 2 / 16)

theorem dev_step (Y' : Contr V) {a b : ℂ} (ha : ‖a‖ ≤ 2) (hb : ‖b‖ ≤ 1) (h : ‖a • v + b • Y.op v‖ = 1) :
    ‖Y'.dev (a • v + b • Y.op v)‖ ≤ 3 * (‖Y'.dev v‖ + ‖Y'.op (Y.op v) - Y.op (Y'.op v)‖) := by
  have : Y'.op (a • v + b • Y.op v) - (Y'.form v : ℂ) • (a • v + b • Y.op v) =
      a • Y'.dev v + b • (Y.op (Y'.dev v) + (Y'.op (Y.op v) - Y.op (Y'.op v))) := by
    simp only [dev, map_add, map_sub, map_smul]; /-> ⊢ a • Y'.op v + b • Y'.op (Y.op v) - ↑(Y'.form v) • (a • v + b • Y.op v) = a • (Y'.op v - ↑(Y'.form v) • v) + b • (Y.op (Y'.op v) - ↑(Y'.form v) • Y.op v + (Y'.op (Y.op v) - Y.op (Y'.op v))) -/ module
  grw [Y'.dev_le h (Y'.form v), this, norm_add_le, norm_smul, norm_smul, norm_add_le, Y.le, ha, hb]
  --> ⊢ 2 * ‖Y'.dev v‖ + 1 * … ≤ 3 * (‖Y'.dev v‖ + ‖Y'.op (Y.op v) - Y.op (Y'.op v)‖)
  linarith [norm_nonneg (Y'.op (Y.op v) - Y.op (Y'.op v))]

end Contr

/-- If each map raises a bounded potential by its defect, all the defects can be made small. -/
theorem neBot_of_ascent {α : Type 1} {ι : Type} (F : Filter α) [hF : F.NeBot] (m d : ι → α → ℝ)
    (Φ : ι → α → α) (hm : ∀ i x, |m i x| ≤ 1) (hΦ : ∀ i x, m i x + d i x ^ 2 / 4 ≤ m i (Φ i x))
    (h1 : ∀ i, Tendsto (Φ i) F F)
    (h2 : ∀ i j, ∀ G ≤ F, Tendsto (d j) G (𝓝 0) → Tendsto (fun x => d j (Φ i x)) G (𝓝 0)) :
    ∃ G : Ultrafilter α, G ≤ F ∧ ∀ i, Tendsto (d i) G (𝓝 0) := by
  classical
  let G (s : Finset ι) := F ⊓ ⨅ i ∈ s, comap (d i) (𝓝 0)
  have hG (s) (G') : G' ≤ G s ↔ G' ≤ F ∧ ∀ i ∈ s, Tendsto (d i) G' (𝓝 0) := by
    simp [G, tendsto_iff_comap]
  have key (s) : (G s).NeBot := by
    induction s using Finset.induction_on with
    --> ⊢ (G ∅).NeBot
    | empty => simpa [G]
    | insert i s _ ih =>
      --> i : ι;  a✝ : i ∉ s;  ih : (G s).NeBot  ⊢ (G (insert i s)).NeBot
      obtain ⟨h3, h4⟩ := (hG s _).1 le_rfl
      --> h3 : G s ≤ F;  h4 : ∀ i ∈ s, Tendsto (d i) (G s) (𝓝 0)
      have h5 : Tendsto (Φ i) (G s) (G s) :=
        (hG s _).2 ⟨(h1 i).mono_left h3, fun j hj => h2 i j _ h3 (h4 j hj)⟩
      have : (comap (d i) (𝓝 0) ⊓ G s).NeBot := by
        rw [(Metric.nhds_basis_ball.comap _).inf_neBot_iff]
        --> ⊢ ∀ ⦃i_1 : ℝ⦄, 0 < i_1 → ∀ ⦃s' : Set α⦄, s' ∈ G s → (d i ⁻¹' Metric.ball 0 i_1 ∩ s').Nonempty
        intro δ hδ t ht
        --> δ : ℝ;  hδ : 0 < δ;  t : Set α;  ht : t ∈ G s  ⊢ (d i ⁻¹' Metric.ball 0 δ ∩ t).Nonempty
        by_contra hc
        --> hc : ¬(d i ⁻¹' Metric.ball 0 δ ∩ t).Nonempty  ⊢ False
        have h6 (k : ℕ) : ∀ᶠ x in G s, m i x ≤ 1 - k * (δ ^ 2 / 4) := by
          induction k with
          --> ⊢ ∀ᶠ (x : α) in G s, m i x ≤ 1 - ↑0 * (δ ^ 2 / 4)
          | zero => exact .of_forall fun x => by simpa using le_of_abs_le (hm i x)
          | succ k ih =>
            --> ih : ∀ᶠ (x : α) in G s, m i x ≤ 1 - ↑k * (δ ^ 2 / 4)
            --> ⊢ ∀ᶠ (x : α) in G s, m i x ≤ 1 - ↑(k + 1) * (δ ^ 2 / 4)
            filter_upwards [h5.eventually ih, ht] with x hx hxt
            --> x : α;  hx : m i (Φ i x) ≤ 1 - ↑k * (δ ^ 2 / 4);  hxt : x ∈ t
            have : δ ≤ |d i x| := not_lt.1 fun h => hc ⟨x, by simpa using h, hxt⟩
            have := pow_le_pow_left₀ hδ.le this 2
            --> this : δ ^ 2 ≤ |d i x| ^ 2
            rw [sq_abs] at this
            --> this : δ ^ 2 ≤ d i x ^ 2
            push_cast
            --> ⊢ m i x ≤ 1 - (↑k + 1) * (δ ^ 2 / 4)
            linarith [hΦ i x]
        obtain ⟨k, hk⟩ := exists_nat_gt (2 / (δ ^ 2 / 4))
        --> k : ℕ;  hk : 2 / (δ ^ 2 / 4) < ↑k
        rw [div_lt_iff₀ (by positivity)] at hk
        --> hk : 2 < ↑k * (δ ^ 2 / 4)
        obtain ⟨x, hx⟩ := (h6 k).exists
        --> x : α;  hx : m i x ≤ 1 - ↑k * (δ ^ 2 / 4)
        linarith [neg_le_of_abs_le (hm i x)]
      refine this.mono ((hG _ _).2 ⟨inf_le_right.trans h3, (forall_mem_insert _ _ _).2
        ⟨tendsto_comap.mono_left inf_le_left, fun j hj => (h4 j hj).mono_left inf_le_right⟩⟩)
  have anti : Antitone G := fun s t h => inf_le_inf_left _ (biInf_mono h)
  have := iInf_neBot_of_directed' anti.directed_ge key
  --> this : (iInf G).NeBot
  have h (s) := (hG s _).1 ((Ultrafilter.of_le (iInf G)).trans (iInf_le _ s))
  --> h : ∀ (s : Finset ι), ↑(Ultrafilter.of (iInf G)) ≤ F ∧ ∀ i ∈ s, Tendsto (d i) (↑(Ultrafilter.of (iInf G))) (𝓝 0)
  exact ⟨_, (h ∅).1, fun i => (h {i}).2 i (by simp)⟩

/-- The parameters of a Hermitian part of the order parameter. -/
structure Par where
  (s t : ℝ) (z : ℂ) (le : ‖z‖ ≤ 1 / 2)

namespace Sys
variable {ε : ℝ} (S : Sys ε)

def W (i : Par) : Contr S.V where
  op := i.z • S.X i.s i.t + conj i.z • S.X i.t i.s
  sym v w := by simp [inner_add_left, inner_add_right, inner_smul_left, inner_smul_right, X_adj, add_comm]
  le v := by
    --> ⊢ ‖(i.z • S.X i.s i.t + (starRingEnd ℂ) i.z • S.X i.t i.s) v‖ ≤ ‖v‖
    grw [LinearMap.add_apply, norm_add_le]
    --> ⊢ ‖(i.z • S.X i.s i.t) v‖ + ‖((starRingEnd ℂ) i.z • S.X i.t i.s) v‖ ≤ ‖v‖
    simp only [LinearMap.smul_apply, norm_smul, Complex.norm_conj]
    --> ⊢ ‖i.z‖ * ‖(S.X i.s i.t) v‖ + ‖i.z‖ * ‖(S.X i.t i.s) v‖ ≤ ‖v‖
    grw [i.le, norm_X, norm_X]
    --> ⊢ 1 / 2 * ‖v‖ + 1 / 2 * ‖v‖ ≤ ‖v‖
    linarith

theorem W_apply (i v) : (S.W i).op v = i.z • S.X i.s i.t v + conj i.z • S.X i.t i.s v := rfl

theorem gn_W (i v) : S.KK.gn ((S.W i).op v) ≤ (21 * big ε) ^ 2 * S.KK.gn v := by
  have := S.KK.gn_nonneg v
  --> this : 0 ≤ S.KK.gn v
  grw [W_apply, Obs.gn_add, Obs.gn_smul, Obs.gn_smul, Complex.norm_conj, gn_X, gn_X, i.le]
  --> ⊢ 1 / 2 * ((21 * big ε) ^ 2 * S.KK.gn v) + 1 / 2 * ((21 * big ε) ^ 2 * S.KK.gn v) ≤ (21 * big ε) ^ 2 * S.KK.gn v
  linarith

/-- The projection on energies up to 1. -/
def cut : Contr S.V where
  op := S.KK.fc fun x => if |x| ≤ 1 then 1 else 0
  sym v w := by simp [Obs.fc_adj]
  le v := (S.KK.norm_fc_le (a := 1) (fun x => by split_ifs <;> simp) v).trans (by simp)

theorem ev_nonneg (j) : 0 ≤ S.KK.ev j := S.KK.form_b j ▸ S.K_nonneg _ _

theorem norm_fc_le_sqrt {φ : ℝ → ℂ} (h : ∀ x, ‖φ x‖ ^ 2 ≤ |x|) (v) : ‖S.KK.fc φ v‖ ≤ √(S.KK.form v) := by
  apply Real.le_sqrt_of_sq_le
  --> ⊢ ‖(S.KK.fc φ) v‖ ^ 2 ≤ S.KK.form v
  rw [Obs.norm_fc_sq, Obs.form_eq]
  --> ⊢ ∑ j, S.KK.wt v j * ‖φ (S.KK.ev j)‖ ^ 2 ≤ ∑ j, S.KK.wt v j * S.KK.ev j
  gcongr with j
  --> j : Fin (Module.finrank ℂ S.V);  a✝ : j ∈ univ  ⊢ 0 ≤ S.KK.wt v j
  exacts [Obs.wt_nonneg _ _ _, (h _).trans_eq (abs_of_nonneg (S.ev_nonneg j))]

theorem cut_sub_le (v) : ‖S.cut.op v - v‖ ≤ √(S.KK.form v) := by
  have := S.norm_fc_le_sqrt (φ := fun x => (if |x| ≤ 1 then 1 else 0) - 1)
    (fun x => by split_ifs <;> simp; linarith) v
  --> this : ‖(S.KK.fc fun x => (if |x| ≤ 1 then 1 else 0) - 1) v‖ ≤ √(S.KK.form v)
  rwa [Obs.fc_sub, Obs.fc_const, one_smul] at this

theorem gn_op_cut_le (v w) : S.KK.gn (S.KK.op (S.cut.op v)) ≤ 2 * (√(S.KK.form w) + ‖v - w‖) := by
  let φ (x : ℝ) : ℂ := x * if |x| ≤ 1 then 1 else 0
  have h1 : S.KK.op (S.cut.op v) = S.KK.fc φ v := by rw [← Obs.fc_id, ← Obs.fc_fc]; /-> ⊢ (S.KK.fc fun x => ↑x) (S.cut.op v) = (S.KK.fc Complex.ofReal) ((S.KK.fc fun x => if |x| ≤ 1 then 1 else 0) v) -/ rfl
  have h2 : ‖S.KK.op (S.KK.fc φ v)‖ ≤ ‖S.KK.fc φ v‖ := by
    rw [← Obs.fc_id, Obs.fc_fc]
    --> ⊢ ‖(S.KK.fc fun x => ↑x * φ x) v‖ ≤ ‖(S.KK.fc φ) v‖
    refine S.KK.norm_fc_mono (fun j => ?_) v
    --> j : Fin (Module.finrank ℂ S.V)  ⊢ ‖↑(S.KK.ev j) * φ (S.KK.ev j)‖ ≤ ‖φ (S.KK.ev j)‖
    simp only [φ, norm_mul, Complex.norm_real, Real.norm_eq_abs]
    --> ⊢ |S.KK.ev j| * (|S.KK.ev j| * ‖if |S.KK.ev j| ≤ 1 then 1 else 0‖) ≤ |S.KK.ev j| * ‖if |S.KK.ev j| ≤ 1 then 1 else 0‖
    split_ifs with h
    --> h : |S.KK.ev j| ≤ 1  ⊢ |S.KK.ev j| * (|S.KK.ev j| * ‖1‖) ≤ |S.KK.ev j| * ‖1‖
    exacts [mul_le_of_le_one_left (by positivity) h, by simp]
  have h3 := S.norm_fc_le_sqrt (φ := φ) (fun x => by
    --> x : ℝ  ⊢ ‖φ x‖ ^ 2 ≤ |x|
    simp only [φ, norm_mul, Complex.norm_real, Real.norm_eq_abs]
    --> ⊢ (|x| * ‖if |x| ≤ 1 then 1 else 0‖) ^ 2 ≤ |x|
    split_ifs with h
    --> h : |x| ≤ 1  ⊢ (|x| * ‖1‖) ^ 2 ≤ |x|
    · rw [norm_one]; /-> ⊢ (|x| * 1) ^ 2 ≤ |x| -/ nlinarith [abs_nonneg x]
    --> h : ¬|x| ≤ 1  ⊢ (|x| * ‖0‖) ^ 2 ≤ |x|
    · simp) w
  --> h3 : ‖(S.KK.fc φ) w‖ ≤ √(S.KK.form w)
  have h4 := S.KK.norm_fc_le (φ := φ) (a := 1) (fun x => by
    --> x : ℝ  ⊢ ‖φ x‖ ≤ 1
    simp only [φ]; split_ifs with h <;> simp [h]) (v - w)
  --> h4 : ‖(S.KK.fc φ) (v - w)‖ ≤ 1 * ‖v - w‖
  rw [map_sub] at h4
  --> h4 : ‖(S.KK.fc φ) v - (S.KK.fc φ) w‖ ≤ 1 * ‖v - w‖
  rw [h1, Obs.gn]
  --> ⊢ ‖(S.KK.fc φ) v‖ + ‖S.KK.op ((S.KK.fc φ) v)‖ ≤ 2 * (√(S.KK.form w) + ‖v - w‖)
  linarith [norm_sub_norm_le (S.KK.fc φ v) (S.KK.fc φ w)]

def W' (i : Par) : Contr S.V where
  op := S.cut.op * (S.W i).op * S.cut.op
  sym v w := by simp only [Module.End.mul_apply, Obs.sym _ _ _]
  le v := (S.cut.le _).trans (((S.W i).le _).trans (S.cut.le v))

end Sys

variable {ε : ℝ} {F : Filter (St ε)}

theorem Near.contr {v w : Vec ε} (h : Near F v w) (Y : ∀ S : Sys ε, Contr S.V) :
    Near F (fun x => (Y x.S).op (v x)) fun x => (Y x.S).op (w x) :=
  h.map1 _ fun x => (Y x.S).le

namespace Low
variable (h : Low F)
include h

theorem W_W (i j) : Near F (fun x => (x.S.W i).op ((x.S.W j).op x.Ω))
    fun x => (x.S.W j).op ((x.S.W i).op x.Ω) := by
  have key (s t) := ((h.X_X s t j.s j.t).smul j.z).add ((h.X_X s t j.t j.s).smul (conj j.z))
  --> key : ∀ (s t : ℝ), Near F (fun x => j.z • (x.S.X s t) ((x.S.X j.s j.t) x.Ω) + (starRingEnd ℂ) j.z • (x.S.X s t) ((x.S.X j.t j.s) x.Ω)) fun x => j.z • (x.S.X j.s j.t) ((x.S.X s t) x.Ω) + (starRingEnd ℂ) j.z • (x.S.X j.t j.s) ((x.S.X s t) x.Ω)
  refine (((key i.s i.t).smul i.z).add ((key i.t i.s).smul (conj i.z))).eq fun x => ?_
  --> x : St ε  ⊢ (long)
  simp only [Sys.W_apply, map_add, map_smul]
  module

/-- A central operator can't raise the energy, since it can't lower it. -/
theorem form_W (i) : Tendsto (fun x : St ε => √(x.S.KK.form ((x.S.W i).op x.Ω))) F (𝓝 0) := by
  rw [← Real.sqrt_zero]
  --> ⊢ Tendsto (fun x => √(x.S.KK.form ((x.S.W i).op x.Ω))) F (𝓝 √0)
  refine .sqrt <| tendsto_of_small (fun x => x.S.K_nonneg _ _) (1 / 2 + 8 * (21 * big ε) ^ 4)
    fun r hr => ?_
  --> r : ℝ;  hr : r > 0
  --> ⊢ ∀ᶠ (x : St ε) in F, x.S.KK.form ((x.S.W i).op x.Ω) ≤ (1 / 2 + 8 * (21 * big ε) ^ 4) * r
  let j : Par := ⟨i.s - r, i.t - r, i.z, i.le⟩
  have e (S : Sys ε) (v) : (S.W j).op v = S.KK.U (-r) ((S.W i).op (S.KK.U r v)) := by
    simp [Sys.W_apply, Sys.X_U, j]
  have h1 := ((((h.U r).contr (·.W i)).map1 (·.S.KK.U (-r)) (by simp)).inner
    (fun x => (x.S.W i).op x.Ω) fun x => x.norm ▸ Contr.le _ _)
  --> h1 : Tendsto (fun x => ‖⟪(x.S.W i).op x.Ω, (x.S.KK.U (-r)) ((x.S.W i).op ((x.S.KK.U r) x.Ω))⟫ - ⟪(x.S.W i).op x.Ω, (x.S.KK.U (-r)) ((x.S.W i).op x.Ω)⟫‖) F (𝓝 0)
  have h2 := (h.W_W i j).inner St.Ω (by simp)
  --> h2 : Tendsto (fun x => ‖⟪x.Ω, (x.S.W i).op ((x.S.W j).op x.Ω)⟫ - ⟪x.Ω, (x.S.W j).op ((x.S.W i).op x.Ω)⟫‖) F (𝓝 0)
  have h3 := ge_mem_nhds (by positivity : 0 < r ^ 2 / 3)
  --> h3 : ∀ᶠ (x : ℝ) in 𝓝 0, x ≤ r ^ 2 / 3
  filter_upwards [h1.eventually h3, h2.eventually h3, h.gn_le] with x h1 h2 h3
  --> x : St ε;  h1 : … ≤ r ^ 2 / 3
  --> h2 : ‖⟪x.Ω, (x.S.W i).op ((x.S.W j).op x.Ω)⟫ - ⟪x.Ω, (x.S.W j).op ((x.S.W i).op x.Ω)⟫‖ ≤ r ^ 2 / 3
  --> h3 : x.S.KK.gn x.Ω ≤ 2
  rw [← e] at h1
  --> h1 : ‖⟪(x.S.W i).op x.Ω, (x.S.W j).op x.Ω⟫ - ⟪(x.S.W i).op x.Ω, (x.S.KK.U (-r)) ((x.S.W i).op x.Ω)⟫‖ ≤ r ^ 2 / 3
  rw [← (x.S.W i).sym x.Ω, ← (x.S.W j).sym x.Ω] at h2
  --> h2 : ‖⟪(x.S.W i).op x.Ω, (x.S.W j).op x.Ω⟫ - ⟪(x.S.W j).op x.Ω, (x.S.W i).op x.Ω⟫‖ ≤ r ^ 2 / 3
  have h4 := x.S.KK.form_le_sin r ((x.S.W i).op x.Ω)
  --> h4 : 2 * r * x.S.KK.form ((x.S.W i).op x.Ω) ≤ ‖⟪(x.S.W i).op x.Ω, (x.S.KK.U r) ((x.S.W i).op x.Ω)⟫ - ⟪(x.S.W i).op x.Ω, (x.S.KK.U (-r)) ((x.S.W i).op x.Ω)⟫‖ + 4 * r ^ 2 * ‖x.S.KK.op ((x.S.W i).op x.Ω)‖ ^ 2
  have h7 : ‖x.S.KK.op ((x.S.W i).op x.Ω)‖ ≤ (21 * big ε) ^ 2 * 2 := by
    grw [x.S.KK.op_le_gn, Sys.gn_W, h3]
  grw [h7] at h4
  --> h4 : … ≤ … + 4 * r ^ 2 * ((21 * big ε) ^ 2 * 2) ^ 2
  have h5 := h1
  --> h5 : ‖⟪(x.S.W i).op x.Ω, (x.S.W j).op x.Ω⟫ - ⟪(x.S.W i).op x.Ω, (x.S.KK.U (-r)) ((x.S.W i).op x.Ω)⟫‖ ≤ r ^ 2 / 3
  rw [← Complex.norm_conj, map_sub, inner_conj_symm, inner_conj_symm, Obs.U_adj, neg_neg] at h5
  --> h5 : ‖⟪(x.S.W j).op x.Ω, (x.S.W i).op x.Ω⟫ - ⟪(x.S.W i).op x.Ω, (x.S.KK.U r) ((x.S.W i).op x.Ω)⟫‖ ≤ r ^ 2 / 3
  have h6 := norm_sub_le_of_le h1 (norm_add_le_of_le h2 h5)
  --> h6 : ‖⟪(x.S.W i).op x.Ω, (x.S.W j).op x.Ω⟫ - ⟪(x.S.W i).op x.Ω, (x.S.KK.U (-r)) ((x.S.W i).op x.Ω)⟫ - (⟪(x.S.W i).op x.Ω, (x.S.W j).op x.Ω⟫ - ⟪(x.S.W j).op x.Ω, (x.S.W i).op x.Ω⟫ + (⟪(x.S.W j).op x.Ω, (x.S.W i).op x.Ω⟫ - ⟪(x.S.W i).op x.Ω, (x.S.KK.U r) ((x.S.W i).op x.Ω)⟫))‖ ≤ r ^ 2 / 3 + (r ^ 2 / 3 + r ^ 2 / 3)
  rw [sub_add_sub_cancel, sub_sub_sub_cancel_left] at h6
  --> h6 : ‖… - ⟪(x.S.W i).op x.Ω, (x.S.KK.U (-r)) ((x.S.W i).op x.Ω)⟫‖ ≤ r ^ 2 / 3 + (r ^ 2 / 3 + r ^ 2 / 3)
  exact le_of_mul_le_mul_left (by linarith) hr

theorem cut : Near F (fun x => x.S.cut.op x.Ω) St.Ω :=
  tendsto_of_le (Real.sqrt_zero ▸ h.op.sqrt) 1 fun x => by
    --> ⊢ ‖(fun x => x.S.cut.op x.Ω) x - x.Ω‖ ≤ 1 * √‖x.S.KK.op x.Ω‖
    grw [Sys.cut_sub_le, Obs.form, re_inner_le]; /-> ⊢ √(‖x.Ω‖ * ‖x.S.KK.op x.Ω‖) ≤ 1 * √‖x.S.KK.op x.Ω‖ -/ simp

theorem cut_W (i) : Near F (fun x => x.S.cut.op ((x.S.W i).op x.Ω)) fun x => (x.S.W i).op x.Ω :=
  tendsto_of_le (h.form_W i) 1 fun x => by grw [Sys.cut_sub_le, one_mul]

theorem W' (i) : Near F (fun x => (x.S.W' i).op x.Ω) fun x => (x.S.W i).op x.Ω :=
  ((h.cut.contr (·.W i)).contr Sys.cut).trans (h.cut_W i)

theorem W'_W' (i j) : Near F (fun x => (x.S.W' i).op ((x.S.W' j).op x.Ω))
    fun x => (x.S.W' j).op ((x.S.W' i).op x.Ω) := by
  have key (i j) := ((((h.W' j).contr Sys.cut).trans (h.cut_W j)).contr (·.W i)).contr Sys.cut
  --> key : ∀ (i j : Par), Near F (fun x => x.S.cut.op ((x.S.W i).op (x.S.cut.op ((x.S.W' j).op x.Ω)))) fun x => x.S.cut.op ((x.S.W i).op ((x.S.W j).op x.Ω))
  exact ((key i j).trans ((h.W_W i j).contr Sys.cut)).trans (key j i).symm

theorem low_W' (i) : Tendsto (fun x : St ε => x.S.KK.gn (x.S.KK.op ((x.S.W' i).op x.Ω))) F (𝓝 0) :=
  tendsto_of_le (tendsto_add_zero (h.form_W i) (h.cut.contr (·.W i))) 2
    (fun x => x.S.gn_op_cut_le _ _) fun _ => Obs.gn_nonneg _ _

end Low

theorem exists_pure (G : Filter (Sys ε)) [G.NeBot] (hG : G ≤ large ε) :
    ∃ F : Ultrafilter (St ε), Tendsto St.S F G ∧ Low F.1 ∧
      ∀ s t, ∃ z : St ε → ℂ, Near F.1 (fun x => x.S.X s t x.Ω) fun x => z x • x.Ω := by
  let F₀ := comap St.S G ⊓ comap (fun x : St ε => x.S.KK.gn (x.S.KK.op x.Ω)) (𝓝 0)
  have h0 (F) : F ≤ F₀ ↔ Tendsto St.S F G ∧
      Tendsto (fun x : St ε => x.S.KK.gn (x.S.KK.op x.Ω)) F (𝓝 0) := by
    simp [F₀, tendsto_iff_comap]
  have low {F} (h : F ≤ F₀) : Low F := ⟨((h0 F).1 h).1.mono_right hG, ((h0 F).1 h).2⟩
  have : F₀.NeBot := by
    choose Ω h1 h2 using Sys.exists_ground (ε := ε)
    --> Ω : (S : Sys ε) → S.V;  h1 : ∀ (S : Sys ε), ‖Ω S‖ = 1;  h2 : ∀ (S : Sys ε), (S.K univ).op (Ω S) = 0
    refine Tendsto.neBot (x := G) (f := fun S => ⟨S, Ω S, h1 S⟩) ((h0 _).2 ⟨tendsto_id, ?_⟩)
    --> ⊢ Tendsto (fun x => x.S.KK.gn (x.S.KK.op x.Ω)) (Filter.map (fun S => { S := S, Ω := Ω S, norm := ⋯ }) G) (𝓝 0)
    simp [tendsto_map'_iff, Function.comp_def, h2, Obs.gn]
  choose a b ha hb h1 h2 using fun i (x : St ε) => (x.S.W' i).step x.norm
  --> a b : Par → St ε → ℂ;  ha : ∀ (i : Par) (x : St ε), ‖a i x‖ ≤ 2
  --> hb : ∀ (i : Par) (x : St ε), ‖b i x‖ ≤ 1
  --> h1 : ∀ (i : Par) (x : St ε), ‖a i x • x.Ω + b i x • (x.S.W' i).op x.Ω‖ = 1
  --> h2 : ∀ (i : Par) (x : St ε), (x.S.W' i).form x.Ω + ‖(x.S.W' i).dev x.Ω‖ ^ 2 / 4 ≤ (x.S.W' i).form (a i x • x.Ω + b i x • (x.S.W' i).op x.Ω)
  obtain ⟨F, hF, h⟩ := neBot_of_ascent F₀ (fun i x => (x.S.W' i).form x.Ω)
    (fun i x => ‖(x.S.W' i).dev x.Ω‖) (fun i x => ⟨x.S, _, h1 i x⟩)
    (fun i x => Contr.abs_form _ x.norm) h2
    (fun i => (h0 _).2 ⟨((h0 _).1 le_rfl).1, tendsto_map' <|
      tendsto_of_le (tendsto_add_zero (low le_rfl).low ((low le_rfl).low_W' i)) 2 (fun x => by
        --> i : Par;  x : St ε
        --> ⊢ ((fun x => x.S.KK.gn (x.S.KK.op x.Ω)) ∘ fun x => { S := x.S, Ω := a i x • x.Ω + b i x • (x.S.W' i).op x.Ω, norm := ⋯ }) x ≤ 2 * (x.S.KK.gn (x.S.KK.op x.Ω) + x.S.KK.gn (x.S.KK.op ((x.S.W' i).op x.Ω)))
        have := x.S.KK.gn_nonneg (x.S.KK.op x.Ω)
        --> this : 0 ≤ x.S.KK.gn (x.S.KK.op x.Ω)
        have := x.S.KK.gn_nonneg (x.S.KK.op ((x.S.W' i).op x.Ω))
        --> this : 0 ≤ x.S.KK.gn (x.S.KK.op ((x.S.W' i).op x.Ω))
        simp only [Function.comp, map_add, map_smul]
        --> ⊢ x.S.KK.gn (a i x • x.S.KK.op x.Ω + b i x • x.S.KK.op ((x.S.W' i).op x.Ω)) ≤ …
        grw [Obs.gn_add, Obs.gn_smul, Obs.gn_smul, ha, hb]
        --> ⊢ 2 * x.S.KK.gn (x.S.KK.op x.Ω) + 1 * … ≤ 2 * (x.S.KK.gn (x.S.KK.op x.Ω) + x.S.KK.gn (x.S.KK.op ((x.S.W' i).op x.Ω)))
        linarith) fun _ => Obs.gn_nonneg _ _⟩)
    (fun i j F hF h => tendsto_of_le (tendsto_add_zero h ((low hF).W'_W' j i)) 3
      fun x => Contr.dev_step _ _ (ha i x) (hb i x) (h1 i x))
  --> F : Ultrafilter (St ε);  hF : ↑F ≤ F₀
  --> h : ∀ (i : Par), Tendsto (fun x => ‖(x.S.W' i).dev x.Ω‖) (↑F) (𝓝 0)
  refine ⟨F, ((h0 _).1 hF).1, low hF, fun s t => ?_⟩
  --> s t : ℝ
  have key (i) : ∃ z : St ε → ℂ, Near F.1 (fun x => (x.S.W i).op x.Ω) fun x => z x • x.Ω :=
    ⟨fun x => (x.S.W' i).form x.Ω, ((low hF).W' i).symm.trans (h i)⟩
  obtain ⟨z, hz⟩ := key ⟨s, t, 1 / 2, by simp⟩
  --> z : St ε → ℂ
  --> hz : Near (↑F) (fun x => (x.S.W { s := s, t := t, z := 1 / 2, le := ⋯ }).op x.Ω) fun x => z x • x.Ω
  obtain ⟨z', hz'⟩ := key ⟨s, t, -Complex.I / 2, by simp⟩
  --> z' : St ε → ℂ
  --> hz' : Near (↑F) (fun x => (x.S.W { s := s, t := t, z := -Complex.I / 2, le := ⋯ }).op x.Ω) fun x => z' x • x.Ω
  refine ⟨fun x => z x + Complex.I * z' x, (hz.add (hz'.smul Complex.I)).eq fun x => ?_⟩
  --> x : St ε
  --> ⊢ (x.S.X s t) x.Ω - (fun x => z x + Complex.I * z' x) x • x.Ω = (x.S.W { s := s, t := t, z := 1 / 2, le := ⋯ }).op x.Ω + Complex.I • (x.S.W { s := s, t := t, z := -Complex.I / 2, le := ⋯ }).op x.Ω - (z x • x.Ω + Complex.I • z' x • x.Ω)
  simp only [Sys.W_apply, map_div₀, map_one, map_ofNat, map_neg, Complex.conj_I]
  --> ⊢ (x.S.X s t) x.Ω - (z x + Complex.I * z' x) • x.Ω = (1 / 2) • (x.S.X s t) x.Ω + (1 / 2) • (x.S.X t s) x.Ω + Complex.I • ((-Complex.I / 2) • (x.S.X s t) x.Ω + (- -Complex.I / 2) • (x.S.X t s) x.Ω) - …
  linear_combination (norm := module) Complex.I_sq • (1 / 2 : ℂ) • (x.S.X s t x.Ω - x.S.X t s x.Ω)

end SYK

end
end

section -- SYK.Symbol



/-! The limiting spectral measure. Twirling acts on functions of the energy by convolution with it. -/

noncomputable section
namespace SYK
open scoped ComplexInnerProductSpace ComplexConjugate BigOperators Topology NNReal
open Finset Filter MeasureTheory

variable {ε : ℝ}

namespace Sys
variable (S : Sys ε)

/-- Twirling by a random Majorana operator. -/
def tw (A : Module.End ℂ S.V) : Module.End ℂ S.V := (S.n : ℂ)⁻¹ • ∑ a, S.M.γ a * A * S.M.γ a

theorem tw_apply (A v) : S.tw A v = S.avg fun a => S.M.γ a (A (S.M.γ a v)) := by simp [tw, avg]

attribute [irreducible] tw

theorem norm_tw {A : Module.End ℂ S.V} {v c} (h : ∀ a, ‖A (S.M.γ a v)‖ ≤ c) : ‖S.tw A v‖ ≤ c := by
  rw [tw_apply]; /-> ⊢ ‖S.avg fun a => (S.M.γ a) (A ((S.M.γ a) v))‖ ≤ c -/ exact S.norm_avg_le (by simpa)

theorem inner_tw (A v w) : ⟪v, S.tw A w⟫ = 𝔼 a, ⟪S.M.γ a v, A (S.M.γ a w)⟫ := by
  simp only [tw_apply, inner_avg, S.M.sym _ _ _]

theorem inner_tw_iter (k A v w) :
    ⟪v, (S.tw^[k] A) w⟫ = 𝔼 l ∈ tup S.n k, ⟪S.M.word l v, A (S.M.word l w)⟫ := by
  induction k generalizing A with
  --> ⊢ ⟪v, (S.tw^[0] A) w⟫ = 𝔼 l ∈ tup S.n 0, ⟪(S.M.word l) v, A ((S.M.word l) w)⟫
  | zero => simp [expect_tup_zero]
  --> ih : ∀ (A : Module.End ℂ S.V), ⟪v, (S.tw^[k] A) w⟫ = 𝔼 l ∈ tup S.n k, ⟪(S.M.word l) v, A ((S.M.word l) w)⟫
  --> ⊢ ⟪v, (S.tw^[k + 1] A) w⟫ = 𝔼 l ∈ tup S.n (k + 1), ⟪(S.M.word l) v, A ((S.M.word l) w)⟫
  | succ k ih => simp [expect_tup_succ, ih, inner_tw]

theorem norm_fc_le_gn {φ : ℝ → ℂ} {δ : ℝ} (hδ : 0 < δ) (h : ∀ x, ‖φ x‖ ≤ δ + δ * |x|) (v) :
    ‖S.KK.fc φ v‖ ≤ S.KK.gn v * δ := by
  grw [S.KK.norm_fc_le' hδ.le hδ.le (fun _ => h _), Obs.gn]; /-> ⊢ δ * ‖v‖ + δ * ‖S.KK.op v‖ ≤ (‖v‖ + ‖S.KK.op v‖) * δ -/ linarith

end Sys

namespace St
variable (x : St ε)

/-- The spectral measure of a random Majorana operator applied to the state. -/
def spec : Measure ℝ≥0 := ∑ p : Fin x.S.n × _,
  (x.S.KK.wt (x.S.M.γ p.1 x.Ω) p.2 / x.S.n).toNNReal • Measure.dirac (x.S.KK.ev p.2).toNNReal

theorem integral_spec {𝕜 : Type} [RCLike 𝕜] (f : ℝ → 𝕜) : ∫ E, f E ∂x.spec =
    𝔼 a, ∑ j, x.S.KK.wt (x.S.M.γ a x.Ω) j * f (x.S.KK.ev j) := by
  rw [spec, integral_finsetSum_measure fun _ _ => (integrable_dirac (by simp)).smul_measure_nnreal]
  --> ⊢ ∑ i, ∫ (a : ℝ≥0), f ↑a ∂(x.S.KK.wt ((x.S.M.γ i.1) x.Ω) i.2 / ↑x.S.n).toNNReal • Measure.dirac (x.S.KK.ev i.2).toNNReal = …
  simp [Fintype.sum_prod_type, expect_eq_sum_div_card, sum_div, Sys.ev_nonneg, NNReal.smul_def,
    div_nonneg, Obs.wt_nonneg, RCLike.real_smul_eq_coe_mul, div_mul_eq_mul_div]

theorem integrable_spec (f : ℝ≥0 → ℝ) : Integrable f x.spec :=
  integrable_finsetSum_measure.2 fun _ _ => (integrable_dirac (by simp)).smul_measure_nnreal

instance spec_prob : IsProbabilityMeasure x.spec := by
  have := x.integral_spec fun _ => (1 : ℝ)
  --> this : ∫ (E : ℝ≥0), 1 ∂x.spec = 𝔼 a, ∑ j, ↑(x.S.KK.wt ((x.S.M.γ a) x.Ω) j) * 1
  simpa [Obs.sum_wt, isProbabilityMeasure_iff_real] using this

theorem moment_spec (h : x.S.KK.gn x.Ω ≤ 2) : ∫ E, (E : ℝ) ∂x.spec ≤ (21 * big ε * 2) ^ 2 := by
  refine (x.integral_spec fun E => E).trans_le (expect_le univ_nonempty fun a _ => ?_)
  --> a : Fin x.S.n;  x✝ : a ∈ univ
  --> ⊢ ∑ j, ↑(x.S.KK.wt ((x.S.M.γ a) x.Ω) j) * x.S.KK.ev j ≤ (21 * big ε * 2) ^ 2
  refine (Obs.form_eq _ _).ge.trans ((Obs.form_le_gn _ _).trans ?_)
  --> ⊢ x.S.KK.gn ((x.S.M.γ a) x.Ω) ^ 2 ≤ (21 * big ε * 2) ^ 2
  have := big_pos ε
  --> this : 0 < big ε
  exact pow_le_pow_left₀ (Obs.gn_nonneg _ _) (by grw [Sys.gn_γ, h]) 2

end St

theorem Low.exists_spec {F : Ultrafilter (St ε)} (h : Low F.1) : ∃ ρ : Measure ℝ≥0,
    IsProbabilityMeasure ρ ∧ ∀ φ, BC φ → Tendsto (fun x : St ε => ∫ E, φ E ∂x.spec) F (𝓝 (∫ E, φ E ∂ρ)) := by
  let μ (x : St ε) : ProbabilityMeasure ℝ≥0 := ⟨x.spec, inferInstance⟩
  obtain ⟨C, hC⟩ : ∃ C : ℝ≥0, C = (21 * big ε * 2) ^ 2 := ⟨⟨_, sq_nonneg _⟩, rfl⟩
  have := isCompact_setOfPred_probabilityMeasure_mass_eq_compl_isCompact_le
    (K := fun m => Set.Icc (0 : ℝ≥0) (m + 1))
    ((tendsto_const_div_atTop_nhds_zero_nat C).comp (tendsto_add_atTop_nat 1))
    (fun _ => isCompact_Icc) (.inl inferInstance)
  --> this : IsCompact {μ | ∀ (n : ℕ), μ (Set.Icc 0 (↑n + 1))ᶜ ≤ ((fun n => C / ↑n) ∘ fun a => a + 1) n}
  obtain ⟨ρ, -, hρ⟩ := this.ultrafilter_le_nhds' (F.map μ) <| h.gn_le.mono fun x hx m => by
    --> x : St ε;  hx : x.S.KK.gn x.Ω ≤ 2;  m : ℕ
    --> ⊢ (μ x) (Set.Icc 0 (↑m + 1))ᶜ ≤ ((fun n => C / ↑n) ∘ fun a => a + 1) m
    have := mul_meas_ge_le_integral_of_nonneg (.of_forall fun E : ℝ≥0 => E.coe_nonneg)
      (x.integrable_spec _) (m + 1)
    --> this : (↑m + 1) * x.spec.real {x | ↑m + 1 ≤ ↑x} ≤ ∫ (x : ℝ≥0), ↑x ∂x.spec
    grw [x.moment_spec hx, ← hC, ← le_div_iff₀' (by positivity)] at this
    --> this : x.spec.real {x | ↑m + 1 ≤ ↑x} ≤ ↑C / (↑m + 1)
    refine NNReal.coe_le_coe.1 (le_trans ?_ (this.trans (by simp)))
    --> ⊢ ↑((μ x) (Set.Icc 0 (↑m + 1))ᶜ) ≤ x.spec.real {x | ↑m + 1 ≤ ↑x}
    refine measureReal_mono (μ := x.spec) fun E hE => ?_
    --> E : ℝ≥0;  hE : E ∈ (Set.Icc 0 (↑m + 1))ᶜ  ⊢ E ∈ {x | ↑m + 1 ≤ ↑x}
    simp at hE
    --> hE : ↑m + 1 < E
    exact NNReal.coe_le_coe.2 hE.le
  --> ρ : ProbabilityMeasure ℝ≥0;  hρ : ↑(Ultrafilter.map μ F) ≤ 𝓝 ρ
  refine ⟨ρ, inferInstance, fun φ ⟨hc, _, hb⟩ => ?_⟩
  --> φ : ℝ≥0 → ℂ;  x✝ : BC φ;  hc : Continuous φ;  hb : ∀ (x : ℝ≥0), ‖φ x‖ ≤ w✝
  --> ⊢ Tendsto (fun x => ∫ (E : ℝ≥0), φ E ∂x.spec) (↑F) (𝓝 (∫ (E : ℝ≥0), φ E ∂↑ρ))
  exact (ProbabilityMeasure.tendsto_iff_forall_integral_rclike_tendsto ℂ).1 hρ
    (.ofNormedAddCommGroup φ hc _ hb)

/-- A family of bounded energy, on which the order parameter takes the values given by `ρ`. -/
structure Good (F : Filter (St ε)) (ρ : Measure ℝ≥0) (v : Vec ε) : Prop where
  fe : FE F v
  eig : ∀ s t, Near F (fun x => x.S.X s t (v x)) fun x => (∫ E, wave (t - s) E ∂ρ) • v x

/-- A pure phase, with spectral measure `ρ`. -/
structure Pure (F : Filter (St ε)) (ρ : Measure ℝ≥0) : Prop extends Low F where
  spec : ∀ φ, BC φ → Tendsto (fun x : St ε => ∫ E, φ E ∂x.spec) F (𝓝 (∫ E, φ E ∂ρ))
  good : Good F ρ St.Ω

theorem tendsto_congr_norm {F : Filter (St ε)} {f g : St ε → ℂ} {z : ℂ} (hg : Tendsto g F (𝓝 z))
    (h : Tendsto (fun x => ‖f x - g x‖) F (𝓝 0)) : Tendsto f F (𝓝 z) := by
  simpa using (tendsto_zero_iff_norm_tendsto_zero.2 h).add hg

theorem exists_pure' (G : Filter (Sys ε)) [G.NeBot] (hG : G ≤ large ε) :
    ∃ (F : Filter (St ε)) (ρ : _), F.NeBot ∧ IsProbabilityMeasure ρ ∧ Tendsto St.S F G ∧ Pure F ρ := by
  obtain ⟨F, hF, h, hX⟩ := exists_pure G hG
  --> F : Ultrafilter (St ε);  hF : Tendsto St.S (↑F) G;  h : Low ↑F
  --> hX : ∀ (s t : ℝ), ∃ z, Near (↑F) (fun x => (x.S.X s t) x.Ω) fun x => z x • x.Ω
  obtain ⟨ρ, hρ, hs⟩ := h.exists_spec
  --> ρ : Measure ℝ≥0;  hρ : IsProbabilityMeasure ρ
  --> hs : ∀ (φ : ℝ≥0 → ℂ), BC φ → Tendsto (fun x => ∫ (E : ℝ≥0), φ E ∂x.spec) (↑F) (𝓝 (∫ (E : ℝ≥0), φ E ∂ρ))
  refine ⟨F, ρ, inferInstance, hρ, hF, h, hs, h.fe, fun s t => ?_⟩
  --> s t : ℝ  ⊢ Near (↑F) (fun x => (x.S.X s t) x.Ω) fun x => (∫ (E : ℝ≥0), wave (t - s) ↑E ∂ρ) • x.Ω
  obtain ⟨z, hz⟩ := hX s t
  --> z : St ε → ℂ;  hz : Near (↑F) (fun x => (x.S.X s t) x.Ω) fun x => z x • x.Ω
  have h1 : Near F.1 (fun x => x.S.tw (x.S.KK.U (t - s)) x.Ω) fun x => x.S.KK.U (-s) (x.S.X s t x.Ω) := by
    refine ((h.U (-t)).symm.map1 (fun x => x.S.tw (x.S.KK.U (t - s)))
      fun x v => x.S.norm_tw (by simp)).trans (.of_eq fun x => ?_)
    --> x : St ε  ⊢ (x.S.tw (x.S.KK.U (t - s))) ((x.S.KK.U (-t)) x.Ω) = (x.S.KK.U (-s)) ((x.S.X s t) x.Ω)
    simp [Sys.tw_apply, Sys.X_apply, Sys.map_avg, Sys.γt_apply, neg_add_eq_sub]
  have h2 : Tendsto (fun x : St ε => ⟪x.Ω, x.S.tw (x.S.KK.U (t - s)) x.Ω⟫) F (𝓝 (∫ E, wave (t - s) E ∂ρ)) := by
    refine (hs _ ((BC.wave (t - s)).comp NNReal.toReal)).congr fun x => ?_
    --> x : St ε  ⊢ ∫ (E : ℝ≥0), wave (t - s) ↑E ∂x.spec = ⟪x.Ω, (x.S.tw (x.S.KK.U (t - s))) x.Ω⟫
    simp [St.integral_spec, Sys.inner_tw, Obs.U, Obs.inner_fc_self]
  have h3 := tendsto_congr_norm h2 (h1.symm.inner St.Ω (by simp))
  --> h3 : Tendsto (fun x => ⟪x.Ω, (x.S.KK.U (-s)) ((x.S.X s t) x.Ω)⟫) (↑F) (𝓝 (∫ (E : ℝ≥0), wave (t - s) ↑E ∂ρ))
  have h4 := tendsto_congr_norm (f := fun x => ⟪x.Ω, x.S.X s t x.Ω⟫) h3 <|
    tendsto_of_le (h.U s).symm 1 fun x => by
      --> x : St ε
      --> ⊢ ‖⟪x.Ω, (x.S.X s t) x.Ω⟫ - ⟪x.Ω, (x.S.KK.U (-s)) ((x.S.X s t) x.Ω)⟫‖ ≤ 1 * ‖x.Ω - (fun x => (x.S.KK.U s) x.Ω) x‖
      grw [← Obs.U_adj, ← inner_sub_left, norm_inner_le_norm, Sys.norm_X]; /-> ⊢ ‖x.Ω - (x.S.KK.U s) x.Ω‖ * ‖x.Ω‖ ≤ 1 * ‖x.Ω - (fun x => (x.S.KK.U s) x.Ω) x‖ -/ simp
  --> h4 : Tendsto (fun x => ⟪x.Ω, (x.S.X s t) x.Ω⟫) (↑F) (𝓝 (∫ (E : ℝ≥0), wave (t - s) ↑E ∂ρ))
  have h5 := tendsto_iff_norm_sub_tendsto_zero.1 (tendsto_congr_norm h4 (hz.symm.inner St.Ω (by simp)))
  --> h5 : Tendsto (fun e => ‖⟪e.Ω, z e • e.Ω⟫ - ∫ (E : ℝ≥0), wave (t - s) ↑E ∂ρ‖) (↑F) (𝓝 0)
  exact hz.trans (h5.congr fun x => by simp [← sub_smul, norm_smul])

variable {F : Filter (St ε)} {ρ : Measure ℝ≥0} {v : Vec ε} {φ ψ : ℝ → ℂ}

/-- It is enough to check an asymptotic identity on waves. -/
theorem FE.of_waves (hv : FE F v) (hφ : BC φ) (L R : (ℝ → ℂ) → Vec ε) (C : ℝ)
    (add : ∀ φ ψ, BC φ → BC ψ → ∀ x,
      L (fun y => φ y + ψ y) x = L φ x + L ψ x ∧ R (fun y => φ y + ψ y) x = R φ x + R ψ x)
    (le : ∀ φ, BC φ → ∀ δ > 0, (∀ y, ‖φ y‖ ≤ δ + δ * |y|) →
      ∀ x, ‖L φ x‖ + ‖R φ x‖ ≤ C * (x.S.KK.gn (v x) * δ))
    (base : ∀ z t, Near F (L fun y => z * wave t y) (R fun y => z * wave t y)) :
    Near F (L φ) (R φ) := by
  have trig {ψ} (h : Trig ψ) : Near F (L ψ) (R ψ) := by
    induction h with
    --> z : ℂ;  t : ℝ  ⊢ Near F (L fun x => z * wave t x) (R fun x => z * wave t x)
    | base z t => exact base z t
    --> h : Trig φ✝;  h' : Trig ψ✝;  ih : Near F (L φ✝) (R φ✝);  ih' : Near F (L ψ✝) (R ψ✝)
    --> ⊢ Near F (L fun x => φ✝ x + ψ✝ x) (R fun x => φ✝ x + ψ✝ x)
    | add h h' ih ih' => exact (ih.add ih').eq fun x => by simp only [add _ _ h.bc h'.bc]
  obtain ⟨D, hD⟩ := hv
  --> D : ℝ;  hD : ∀ᶠ (x : St ε) in F, x.S.KK.gn (v x) ≤ D
  refine tendsto_of_small (fun _ => norm_nonneg _) (|C| * D + 1) fun δ hδ => ?_
  --> δ : ℝ;  hδ : δ > 0  ⊢ ∀ᶠ (x : St ε) in F, ‖L φ x - R φ x‖ ≤ (|C| * D + 1) * δ
  obtain ⟨ψ, hψ, h⟩ := hφ.approx hδ
  --> ψ : ℝ → ℂ;  hψ : Trig ψ;  h : ∀ (x : ℝ), ‖φ x - ψ x‖ ≤ δ + δ * |x|
  filter_upwards [hD, Tendsto.eventually (trig hψ) (ge_mem_nhds hδ)] with x h1 h2
  --> x : St ε;  h1 : x.S.KK.gn (v x) ≤ D;  h2 : ‖L ψ x - R ψ x‖ ≤ δ
  have e := add _ _ (hφ.sub hψ.bc) hψ.bc x
  --> e : L (fun y => φ y - ψ y + ψ y) x = L (fun x => φ x - ψ x) x + L ψ x ∧ R (fun y => φ y - ψ y + ψ y) x = R (fun x => φ x - ψ x) x + R ψ x
  simp only [sub_add_cancel] at e
  --> e : L (fun y => φ y) x = L (fun x => φ x - ψ x) x + L ψ x ∧ R (fun y => φ y) x = R (fun x => φ x - ψ x) x + R ψ x
  have := x.S.KK.gn_nonneg (v x)
  --> this : 0 ≤ x.S.KK.gn (v x)
  have h3 := le _ (hφ.sub hψ.bc) δ hδ h x
  --> h3 : ‖L (fun x => φ x - ψ x) x‖ + ‖R (fun x => φ x - ψ x) x‖ ≤ C * (x.S.KK.gn (v x) * δ)
  grw [le_abs_self C, h1] at h3
  --> h3 : ‖L (fun x => φ x - ψ x) x‖ + ‖R (fun x => φ x - ψ x) x‖ ≤ |C| * (D * δ)
  grw [e.1, e.2, add_sub_add_comm, norm_add_le, h2, norm_sub_le]
  --> ⊢ ‖L (fun x => φ x - ψ x) x‖ + ‖R (fun x => φ x - ψ x) x‖ + δ ≤ (|C| * D + 1) * δ
  linarith

theorem Good.γ (hv : Good F ρ v) (h : Low F) (a : ∀ x : St ε, Fin x.S.n) :
    Good F ρ fun x => x.S.M.γ (a x) (v x) := by
  have := big_pos ε
  --> this : 0 < big ε
  refine ⟨hv.fe.of_le (by positivity) fun x => x.S.gn_γ _ _ _, fun s t => ?_⟩
  --> s t : ℝ
  --> ⊢ Near F (fun x => (x.S.X s t) ((x.S.M.γ (a x)) (v x))) fun x => (∫ (E : ℝ≥0), wave (t - s) ↑E ∂ρ) • (x.S.M.γ (a x)) (v x)
  have := (hv.eig s t).map1 (fun x => x.S.M.γ (a x)) (by simp)
  --> this : Near F (fun x => (x.S.M.γ (a x)) ((x.S.X s t) (v x))) fun x => (x.S.M.γ (a x)) ((∫ (E : ℝ≥0), wave (t - s) ↑E ∂ρ) • v x)
  simp only [map_smul] at this
  --> this : Near F … fun x => (∫ (E : ℝ≥0), wave (t - s) ↑E ∂ρ) • (x.S.M.γ (a x)) (v x)
  refine .trans (hv.fe.near fun η hη => ?_) this
  --> η : ℝ;  hη : η > 0
  --> ⊢ ∀ᶠ (x : St ε) in F, ‖(x.S.X s t) ((x.S.M.γ (a x)) (v x)) - (x.S.M.γ (a x)) ((x.S.X s t) (v x))‖ ≤ η * x.S.KK.gn (v x)
  filter_upwards [h.large.eventually (Sys.X_γt ε s t 0 hη)] with x hx
  --> x : St ε
  --> hx : ∀ (b : Fin x.S.n) (v : x.S.V), ‖(x.S.X s t) ((x.S.γt univ 0 b) v) - (x.S.γt univ 0 b) ((x.S.X s t) v)‖ ≤ η * x.S.KK.gn v
  simpa [Sys.γt_apply] using hx (a x) (v x)

theorem Good.eig_U (hv : Good F ρ v) (s t r : ℝ) : Near F (fun x => x.S.X s t (x.S.KK.U r (v x)))
    fun x => (∫ E, wave (t - s) E ∂ρ) • x.S.KK.U r (v x) := by
  simpa [Sys.X_U] using (hv.eig (s - r) (t - r)).map1 (fun x => x.S.KK.U r) (by simp)

theorem Good.fc (hv : Good F ρ v) (hφ : BC φ) : Good F ρ fun x => x.S.KK.fc φ (v x) := by
  obtain ⟨C, hC⟩ := hφ.bdd
  --> C : ℝ;  hC : ∀ (x : ℝ), ‖φ x‖ ≤ C
  refine ⟨hv.fe.of_le ((norm_nonneg _).trans (hC 0)) fun x => Obs.gn_fc_le _ hC _, fun s t => ?_⟩
  --> s t : ℝ
  --> ⊢ Near F (fun x => (x.S.X s t) ((x.S.KK.fc φ) (v x))) fun x => (∫ (E : ℝ≥0), wave (t - s) ↑E ∂ρ) • (x.S.KK.fc φ) (v x)
  refine hv.fe.of_waves hφ (fun φ x => x.S.X s t (x.S.KK.fc φ (v x)))
    (fun φ x => (∫ E, wave (t - s) E ∂ρ) • x.S.KK.fc φ (v x)) (1 + ‖∫ E, wave (t - s) E ∂ρ‖)
    (by simp [Obs.fc_add]) (fun φ _ δ hδ h x => ?_) fun z r => ?_
  --> hφ : BC φ✝;  hC : ∀ (x : ℝ), ‖φ✝ x‖ ≤ C;  δ : ℝ;  hδ : δ > 0;  h : ∀ (y : ℝ), ‖φ y‖ ≤ δ + δ * |y|
  --> x : St ε
  --> ⊢ ‖(x.S.X s t) ((x.S.KK.fc φ) (v x))‖ + ‖…‖ ≤ (1 + ‖∫ (E : ℝ≥0), wave (t - s) ↑E ∂ρ‖) * (x.S.KK.gn (v x) * δ)
  · grw [Sys.norm_X, norm_smul, x.S.norm_fc_le_gn hδ h]; /-> ⊢ x.S.KK.gn (v x) * δ + ‖∫ (E : ℝ≥0), wave (t - s) ↑E ∂ρ‖ * (x.S.KK.gn (v x) * δ) ≤ … -/ linarith
  --> z : ℂ;  r : ℝ
  --> ⊢ Near F (fun x => (x.S.X s t) ((x.S.KK.fc fun y => z * wave r y) (v x))) fun x => (∫ (E : ℝ≥0), wave (t - s) ↑E ∂ρ) • (x.S.KK.fc fun y => z * wave r y) (v x)
  · exact ((hv.eig_U s t r).smul z).eq fun x => by simp [Obs.fc_const_mul, Obs.U, smul_comm z]

variable [F.NeBot] [IsProbabilityMeasure ρ]

omit [IsProbabilityMeasure ρ] in
theorem Pure.norm_cv (h : Pure F ρ) (hφ : BC φ) {δ : ℝ} (hδ : 0 < δ) (le : ∀ y, ‖φ y‖ ≤ δ + δ * |y|)
    (y) : ‖cv ρ φ y‖ ≤ δ * (1 + (21 * big ε * 2) ^ 2) + δ * (1 + (21 * big ε * 2) ^ 2) * |y| := by
  refine le_of_tendsto (h.spec _ (hφ.shift y)).norm (h.gn_le.mono fun x hx => ?_)
  --> x : St ε;  hx : x.S.KK.gn x.Ω ≤ 2
  --> ⊢ ‖∫ (E : ℝ≥0), φ (y + ↑E) ∂x.spec‖ ≤ δ * (1 + (21 * big ε * 2) ^ 2) + δ * (1 + (21 * big ε * 2) ^ 2) * |y|
  refine (norm_integral_le_of_norm_le (x.integrable_spec fun E => δ + δ * |y| + δ * E)
    (.of_forall fun E => ?_)).trans ?_
  --> E : ℝ≥0  ⊢ ‖φ (y + ↑E)‖ ≤ δ + δ * |y| + δ * ↑E
  · grw [le, abs_add_le, NNReal.abs_eq]; /-> ⊢ δ + δ * (|y| + ↑E) ≤ δ + δ * |y| + δ * ↑E -/ linarith
  --> ⊢ ∫ (x : ℝ≥0), δ + δ * |y| + δ * ↑x ∂x.spec ≤ …
  grw [integral_add (x.integrable_spec _) (x.integrable_spec _), integral_const_mul,
    x.moment_spec hx, integral_const, probReal_univ, one_smul]
  --> ⊢ δ + δ * |y| + δ * (21 * big ε * 2) ^ 2 ≤ δ * (1 + (21 * big ε * 2) ^ 2) + δ * (1 + (21 * big ε * 2) ^ 2) * |y|
  linear_combination δ * |y| * sq_nonneg (21 * big ε * 2)

theorem Good.tw (hv : Good F ρ v) (h : Pure F ρ) (hφ : BC φ) :
    Near F (fun x => x.S.tw (x.S.KK.fc φ) (v x)) fun x => x.S.KK.fc (cv ρ φ) (v x) := by
  refine hv.fe.of_waves hφ (fun φ x => x.S.tw (x.S.KK.fc φ) (v x))
    (fun φ x => x.S.KK.fc (cv ρ φ) (v x)) (21 * big ε + (1 + (21 * big ε * 2) ^ 2))
    (fun φ ψ hφ hψ x => ?_) (fun φ hφ δ hδ le x => ?_) fun z t => ?_
  --> hφ✝ : BC φ✝;  ψ : ℝ → ℂ;  hψ : BC ψ;  x : St ε
  --> ⊢ (x.S.tw (x.S.KK.fc fun y => φ y + ψ y)) (v x) = (x.S.tw (x.S.KK.fc φ)) (v x) + (x.S.tw (x.S.KK.fc ψ)) (v x) ∧ (x.S.KK.fc (cv ρ fun y => φ y + ψ y)) (v x) = (x.S.KK.fc (cv ρ φ)) (v x) + (x.S.KK.fc (cv ρ ψ)) (v x)
  · simp [cv_add hφ hψ, Obs.fc_add, Sys.tw_apply, Sys.avg, sum_add_distrib]
  --> hφ✝ : BC φ✝;  δ : ℝ;  hδ : δ > 0;  le : ∀ (y : ℝ), ‖φ y‖ ≤ δ + δ * |y|;  x : St ε
  --> ⊢ ‖(x.S.tw (x.S.KK.fc φ)) (v x)‖ + ‖(x.S.KK.fc (cv ρ φ)) (v x)‖ ≤ (21 * big ε + (1 + (21 * big ε * 2) ^ 2)) * (x.S.KK.gn (v x) * δ)
  · have h1 : ‖x.S.tw (x.S.KK.fc φ) (v x)‖ ≤ 21 * big ε * x.S.KK.gn (v x) * δ :=
      x.S.norm_tw fun a => by grw [x.S.norm_fc_le_gn hδ le, Sys.gn_γ]
    linarith [x.S.norm_fc_le_gn (by positivity) (h.norm_cv hφ hδ le) (v x)]
  --> z : ℂ;  t : ℝ
  --> ⊢ Near F (fun x => (x.S.tw (x.S.KK.fc fun y => z * wave t y)) (v x)) fun x => (x.S.KK.fc (cv ρ fun y => z * wave t y)) (v x)
  · have : (cv ρ fun y => z * wave t y) = fun y => z * ((∫ E, wave t E ∂ρ) * wave t y) := by
      ext y
      --> y : ℝ  ⊢ cv ρ (fun y => z * wave t y) y = z * ((∫ (E : ℝ≥0), wave t ↑E ∂ρ) * wave t y)
      simp only [cv, wave_add', integral_const_mul]
      --> ⊢ z * (wave t y * ∫ (a : ℝ≥0), wave t ↑a ∂ρ) = z * ((∫ (a : ℝ≥0), wave t ↑a ∂ρ) * wave t y)
      ring
    refine ((hv.eig_U 0 t t).smul z).eq fun x => ?_
    --> x : St ε
    --> ⊢ … - … = z • (x.S.X 0 t) ((x.S.KK.U t) (v x)) - z • (∫ (E : ℝ≥0), wave (t - 0) ↑E ∂ρ) • (x.S.KK.U t) (v x)
    simp [this, Obs.fc_const_mul, Sys.tw_apply, Sys.X_apply, Sys.γt_apply, Sys.avg, ← smul_sum,
      smul_comm z, ← Obs.U.eq_1]

/-- The operators `A` act as `φ` of the energy. -/
structure Symb (F : Filter (St ε)) (ρ : Measure ℝ≥0) (A : Op ε) (φ : ℝ → ℂ) : Prop where
  bdd : ∃ C ≥ 0, ∀ x v, ‖A x v‖ ≤ C * ‖v‖
  bc : BC φ
  near : ∀ v, Good F ρ v → Near F (fun x => A x (v x)) fun x => x.S.KK.fc φ (v x)

variable {A B : Op ε}

omit [F.NeBot] [IsProbabilityMeasure ρ] in
theorem BC.symb (h : BC φ) : Symb F ρ (fun x => x.S.KK.fc φ) φ :=
  ⟨h.bdd.imp fun _ hC => ⟨(norm_nonneg _).trans (hC 0), fun _ => Obs.norm_fc_le _ hC⟩, h,
    fun _ _ => .of_eq fun _ => rfl⟩

omit [F.NeBot] [IsProbabilityMeasure ρ] in
theorem Symb.mul (hA : Symb F ρ A φ) (hB : Symb F ρ B ψ) :
    Symb F ρ (fun x => A x * B x) fun y => φ y * ψ y := by
  obtain ⟨C, _, hC⟩ := hA.bdd
  --> C : ℝ;  left✝ : C ≥ 0;  hC : ∀ (x : St ε) (v : x.S.V), ‖(A x) v‖ ≤ C * ‖v‖
  obtain ⟨D, _, hD⟩ := hB.bdd
  --> D : ℝ;  left✝ : D ≥ 0;  hD : ∀ (x : St ε) (v : x.S.V), ‖(B x) v‖ ≤ D * ‖v‖
  refine ⟨⟨C * D, by positivity, fun x v => ?_⟩, hA.bc.mul hB.bc, fun v hv => ?_⟩
  --> x : St ε;  v : x.S.V  ⊢ ‖(A x * B x) v‖ ≤ C * D * ‖v‖
  · grw [Module.End.mul_apply, hC, hD, mul_assoc]
  --> v : Vec ε;  hv : Good F ρ v
  --> ⊢ Near F (fun x => (A x * B x) (v x)) fun x => (x.S.KK.fc fun y => φ y * ψ y) (v x)
  · simpa [Obs.fc_fc] using ((hB.near v hv).map A C hC).trans (hA.near _ (hv.fc hB.bc))

theorem Symb.tw (hA : Symb F ρ A φ) (h : Pure F ρ) : Symb F ρ (fun x => x.S.tw (A x)) (cv ρ φ) := by
  obtain ⟨C, h0, hC⟩ := hA.bdd
  --> C : ℝ;  h0 : C ≥ 0;  hC : ∀ (x : St ε) (v : x.S.V), ‖(A x) v‖ ≤ C * ‖v‖
  refine ⟨⟨C, h0, fun x v => x.S.norm_tw fun a => by grw [hC]; simp⟩, hA.bc.cv,
    fun v hv => .trans ?_ (hv.tw h hA.bc)⟩
  --> v : Vec ε;  hv : Good F ρ v
  --> ⊢ Near F (fun x => (x.S.tw (A x)) (v x)) fun x => (x.S.tw (x.S.KK.fc φ)) (v x)
  choose a ha using fun x : St ε =>
    Finite.exists_max fun a => ‖A x (x.S.M.γ a (v x)) - x.S.KK.fc φ (x.S.M.γ a (v x))‖
  --> a : (x : St ε) → Fin x.S.n
  --> ha : ∀ (x : St ε) (x_1 : Fin x.S.n), ‖(A x) ((x.S.M.γ x_1) (v x)) - (x.S.KK.fc φ) ((x.S.M.γ x_1) (v x))‖ ≤ ‖(A x) ((x.S.M.γ (a x)) (v x)) - (x.S.KK.fc φ) ((x.S.M.γ (a x)) (v x))‖
  refine tendsto_of_le (hA.near _ (hv.γ h.toLow a)) 1 fun x => ?_
  --> x : St ε
  --> ⊢ ‖(fun x => (x.S.tw (A x)) (v x)) x - (fun x => (x.S.tw (x.S.KK.fc φ)) (v x)) x‖ ≤ 1 * ‖(fun x => (A x) ((x.S.M.γ (a x)) (v x))) x - (fun x => (x.S.KK.fc φ) ((x.S.M.γ (a x)) (v x))) x‖
  simp only [Sys.tw_apply, Sys.avg_sub, ← map_sub, one_mul]
  --> ⊢ ‖x.S.avg fun a => (x.S.M.γ a) ((A x) ((x.S.M.γ a) (v x)) - (x.S.KK.fc φ) ((x.S.M.γ a) (v x)))‖ ≤ ‖(A x) ((x.S.M.γ (a x)) (v x)) - …‖
  exact x.S.norm_avg_le fun b => (Maj.norm_γ _ _ _).trans_le (ha x b)

theorem Symb.iter (hA : Symb F ρ A φ) (h : Pure F ρ) (k : ℕ) :
    Symb F ρ (fun x => x.S.tw^[k] (A x)) (cv (cpow ρ k) φ) := by
  induction k with
  --> ⊢ Symb F ρ (fun x => x.S.tw^[0] (A x)) (cv (cpow ρ 0) φ)
  | zero => unfold cv; /-> ⊢ Symb F ρ (fun x => x.S.tw^[0] (A x)) fun x => ∫ (E : ℝ≥0), φ (x + ↑E) ∂cpow ρ 0 -/ simpa [cpow]
  --> ih : Symb F ρ (fun x => x.S.tw^[k] (A x)) (cv (cpow ρ k) φ)
  --> ⊢ Symb F ρ (fun x => x.S.tw^[k + 1] (A x)) (cv (cpow ρ (k + 1)) φ)
  | succ k ih => simpa only [Function.iterate_succ_apply', cpow, cv_conv hA.bc] using ih.tw h

omit [F.NeBot] [IsProbabilityMeasure ρ] in
theorem Symb.inner (hA : Symb F ρ A φ) (h : Pure F ρ) :
    Tendsto (fun x : St ε => ⟪x.Ω, A x x.Ω⟫) F (𝓝 (φ 0)) := by
  have := h.fe.of_waves hA.bc (fun φ x => x.S.KK.fc φ x.Ω) (fun φ x => φ 0 • x.Ω) 2
    (by simp [Obs.fc_add, add_smul]) (fun φ _ δ hδ le x => by
      --> hA : Symb F ρ A φ✝;  x✝ : BC φ;  δ : ℝ;  hδ : δ > 0;  le : ∀ (y : ℝ), ‖φ y‖ ≤ δ + δ * |y|;  x : St ε
      --> ⊢ ‖(x.S.KK.fc φ) x.Ω‖ + ‖φ 0 • x.Ω‖ ≤ 2 * (x.S.KK.gn x.Ω * δ)
      grw [x.S.norm_fc_le_gn hδ le, norm_smul, le, x.S.KK.norm_le_gn, abs_zero]; /-> ⊢ x.S.KK.gn x.Ω * δ + (δ + δ * 0) * x.S.KK.gn x.Ω ≤ 2 * (x.S.KK.gn x.Ω * δ) -/ linarith)
    fun z t => by simpa [Obs.fc_const_mul, Obs.U] using (h.U t).smul z
  --> this : Near F (fun x => (x.S.KK.fc φ) x.Ω) fun x => φ 0 • x.Ω
  rw [tendsto_iff_norm_sub_tendsto_zero]
  --> ⊢ Tendsto (fun e => ‖⟪e.Ω, (A e) e.Ω⟫ - φ 0‖) F (𝓝 0)
  simpa using ((hA.near _ h.good).trans this).inner St.Ω (by simp)

end SYK

end
end

section -- SYK.SD



/-! The pull-through formula gives the Schwinger-Dyson equation and the energy of a pure phase. -/

noncomputable section
namespace SYK
open scoped ComplexInnerProductSpace ComplexConjugate BigOperators Topology NNReal
open Finset Filter MeasureTheory

variable {ε C : ℝ} {z : ℂ}

namespace Sys
variable (S : Sys ε)

/-- The resolvent. -/
def R (z : ℂ) : Module.End ℂ S.V := S.KK.fc (res z)

theorem norm_R (h : Res z C) (v) : ‖S.R z v‖ ≤ C * ‖v‖ := S.KK.norm_fc_le (fun x => (h x).2) v

theorem K_R (h : Res z C) (v) : S.KK.op (S.R z v) + z • S.R z v = v := S.KK.ext_b fun j => by
  --> ⊢ ⟪S.KK.b j, S.KK.op ((S.R z) v) + z • (S.R z) v⟫ = ⟪S.KK.b j, v⟫
  have := (h (S.KK.ev j)).1
  --> this : ↑|S.KK.ev j| + z ≠ 0
  simp only [inner_add_right, inner_smul_right, Obs.inner_op, R, Obs.inner_fc, res,
    abs_of_nonneg (S.ev_nonneg j)] at *
  --> this : ↑(S.KK.ev j) + z ≠ 0
  --> ⊢ ↑(S.KK.ev j) * ((↑(S.KK.ev j) + z)⁻¹ * ⟪S.KK.b j, v⟫) + z * ((↑(S.KK.ev j) + z)⁻¹ * ⟪S.KK.b j, v⟫) = ⟪S.KK.b j, v⟫
  field_simp

theorem R_K (h : Res z C) (v) : S.R z (S.KK.op v + z • v) = v := by
  simpa [R, Obs.op_fc] using S.K_R h v

/-- The annihilation operator. -/
def ann (I : Finset (Fin S.n)) (v : S.V) : S.V := S.Z I (S.p I v)

theorem K_ann (I v) : S.KK.op (S.ann I v) + (ε + z) • S.ann I v =
    S.ann I (S.KK.op v + z • v) + (cf I : ℂ) • S.M.Γ I v - (2 * cf I : ℂ) • S.M.Γ I (S.p I v) := by
  simp only [ann, S.K_erase (mem_univ I), map_add, map_sub, map_smul, S.p_K (notMem_erase I _),
    S.Z_K (notMem_erase I _), h_apply, p_Z, p_p, Z_Z, p_Γ, Z_Γ]
  --> ⊢ (S.K (univ.erase I)).op ((S.Z I) ((S.p I) v)) + (↑ε • ((S.Z I) ((S.p I) v) - (S.Z I) ((S.p I) v)) - ↑(cf I) • (S.M.Γ I) ((S.p I) v)) + (↑ε + z) • (S.Z I) ((S.p I) v) = (S.K (univ.erase I)).op ((S.Z I) ((S.p I) v)) + (↑ε • (S.Z I) ((S.p I) v) - ↑(cf I) • ((S.M.Γ I) v - (S.M.Γ I) ((S.p I) v))) + z • (S.Z I) ((S.p I) v) + ↑(cf I) • (S.M.Γ I) v - …
  module

def κ : ℝ := √(144 * (1 / S.n))

theorem κ_nonneg : 0 ≤ S.κ := Real.sqrt_nonneg _

theorem pull (h : Res (ε + z) C) (I v u) :
    ‖S.ann I v - (cf I : ℂ) • S.R (ε + z) (u + S.M.Γ I v)‖ ≤
      C * (‖S.ann I (S.KK.op v + z • v) - (cf I : ℂ) • u‖ + 2 * S.κ * ‖S.p I v‖) := by
  have hC := h.nonneg
  --> hC : 0 ≤ C
  have h1 : ‖(2 * cf I : ℂ) • S.M.Γ I (S.p I v)‖ ≤ 2 * S.κ * ‖S.p I v‖ := by
    rw [norm_smul, norm_mul, Maj.norm_Γ, Complex.norm_of_nonneg (cf_nonneg I), Complex.norm_two]
    --> ⊢ 2 * cf I * ‖(S.p I) v‖ ≤ 2 * S.κ * ‖(S.p I) v‖
    gcongr
    --> ⊢ cf I ≤ S.κ
    exact Real.le_sqrt_of_sq_le ((cf_sq_le I).trans_eq (by ring))
  grw [← S.R_K h (S.ann I v), ← map_smul, ← map_sub, S.norm_R h, K_ann, ← h1, ← norm_sub_le]
  --> ⊢ C * ‖S.ann I (S.KK.op v + z • v) + ↑(cf I) • (S.M.Γ I) v - (2 * ↑(cf I)) • (S.M.Γ I) ((S.p I) v) - ↑(cf I) • (u + (S.M.Γ I) v)‖ ≤ C * ‖… - (2 * ↑(cf I)) • (S.M.Γ I) ((S.p I) v)‖
  refine le_of_eq ?_
  --> ⊢ C * ‖S.ann I (S.KK.op v + z • v) + ↑(cf I) • (S.M.Γ I) v - (2 * ↑(cf I)) • (S.M.Γ I) ((S.p I) v) - ↑(cf I) • (u + (S.M.Γ I) v)‖ = C * ‖S.ann I (S.KK.op v + z • v) - ↑(cf I) • u - (2 * ↑(cf I)) • (S.M.Γ I) ((S.p I) v)‖
  congr 2
  --> ⊢ S.ann I (S.KK.op v + z • v) + ↑(cf I) • (S.M.Γ I) v - (2 * ↑(cf I)) • (S.M.Γ I) ((S.p I) v) - ↑(cf I) • (u + (S.M.Γ I) v) = S.ann I (S.KK.op v + z • v) - ↑(cf I) • u - (2 * ↑(cf I)) • (S.M.Γ I) ((S.p I) v)
  module

theorem sum_cf_p (a v) : ∑ I ∈ str a, cf I * ‖S.p I v‖ ≤ 5 * big ε * S.KK.gn v := by
  grw [S.sum_mul_p_le (A := 5) _ (by simp) ((sum_str_cf subset_rfl).trans (by norm_num)),
    ← univ_inter (str a), ν_le, mul_assoc]

theorem inner_K_γ (a v φ) : ⟪S.M.γ a v, S.KK.op φ⟫ = ⟪S.M.γ a (S.KK.op v), φ⟫ + 2 * ∑ I ∈ str a,
    cf I * (⟪S.M.γ a (S.M.Γ I (S.ann I v)), φ⟫ + ⟪S.M.γ a (S.M.Γ I v), S.ann I φ⟫) := by
  rw [← S.KK.sym, K_γ, map_add, map_smul, inner_add_left, inner_smul_left, map_ofNat, univ_inter, H,
    map_sum, sum_inner]
  --> ⊢ ⟪(S.M.γ a) ((S.K univ).op v), φ⟫ + 2 * ∑ i ∈ str a, ⟪(S.M.γ a) (↑(cf i) • (S.Z i) ((S.M.Γ i) v)), φ⟫ = …
  congr 3 with I
  --> I : Finset (Fin S.n)  ⊢ ⟪(S.M.γ a) (↑(cf I) • (S.Z I) ((S.M.Γ I) v)), φ⟫ = …
  rw [map_smul, inner_smul_left, Complex.conj_ofReal, ← Z_γ, S.Z_sym I, inner_Z]
  --> ⊢ ↑(cf I) * (⟪(S.Z I) ((S.p I) ((S.M.γ a) ((S.M.Γ I) v))), φ⟫ + ⟪(S.M.γ a) ((S.M.Γ I) v), (S.Z I) ((S.p I) φ)⟫) = …
  simp only [ann, p_γ, Z_γ, p_Γ, Z_Γ]

end Sys

namespace St
variable (x : St ε)

def err : ℝ := x.S.KK.gn (x.S.KK.op x.Ω) + x.S.κ * x.S.KK.gn x.Ω + 1 / x.S.n

theorem le_err : x.S.KK.gn (x.S.KK.op x.Ω) ≤ x.err ∧ x.S.κ * x.S.KK.gn x.Ω ≤ x.err ∧ 1 / x.S.n ≤ x.err := by
  have := x.S.KK.gn_nonneg (x.S.KK.op x.Ω)
  --> this : 0 ≤ x.S.KK.gn (x.S.KK.op x.Ω)
  have := mul_nonneg x.S.κ_nonneg (x.S.KK.gn_nonneg x.Ω)
  --> this : 0 ≤ x.S.κ * x.S.KK.gn x.Ω
  have := one_div_pos.2 x.S.n_pos
  --> this : 0 < 1 / ↑x.S.n
  refine ⟨?_, ?_, ?_⟩ <;> rw [err] <;> linarith

def e1 (I : Finset (Fin x.S.n)) : x.S.V := x.S.ann I x.Ω - (cf I : ℂ) • x.S.R ε (x.S.M.Γ I x.Ω)

theorem sum_e1 (h : Res ε C) (a) : ∑ I ∈ str a, cf I * ‖x.e1 I‖ ≤ 15 * C * big ε * x.err := by
  have hC := h.nonneg
  --> hC : 0 ≤ C
  have := x.S.κ_nonneg
  --> this : 0 ≤ x.S.κ
  have := big_pos ε
  --> this : 0 < big ε
  have key (I) : cf I * ‖x.e1 I‖ ≤
      C * (cf I * ‖x.S.p I (x.S.KK.op x.Ω)‖) + 2 * C * x.S.κ * (cf I * ‖x.S.p I x.Ω‖) := by
    have h1 : ‖x.e1 I‖ ≤ C * (‖x.S.p I (x.S.KK.op x.Ω)‖ + 2 * x.S.κ * ‖x.S.p I x.Ω‖) := by
      simpa [e1, Sys.ann] using x.S.pull (z := 0) (C := C) (by simpa) I x.Ω 0
    linarith [mul_le_mul_of_nonneg_left h1 (cf_nonneg I)]
  grw [sum_le_sum fun I _ => key I, sum_add_distrib, ← mul_sum, ← mul_sum, Sys.sum_cf_p, Sys.sum_cf_p]
  --> ⊢ C * (5 * big ε * x.S.KK.gn (x.S.KK.op x.Ω)) + 2 * C * x.S.κ * (5 * big ε * x.S.KK.gn x.Ω) ≤ 15 * C * big ε * x.err
  linear_combination 5 * C * big ε * (x.le_err.1 + 2 * x.le_err.2.1)

def φ (z : ℂ) (a : Fin x.S.n) : x.S.V := x.S.R z (x.S.M.γ a x.Ω)

theorem norm_φ (h : Res z C) (a) : ‖x.φ z a‖ ≤ C := (x.S.norm_R h _).trans (by simp)

def e2 (z : ℂ) (a : Fin x.S.n) (I : Finset (Fin x.S.n)) : x.S.V := x.S.ann I (x.φ z a) -
  (cf I : ℂ) • x.S.R (ε + z) (x.S.M.γ a (x.S.R ε (x.S.M.Γ I x.Ω)) + x.S.M.Γ I (x.φ z a))

theorem sum_e2 (h : Res ε C) (hz : Res z C) (hz' : Res (ε + z) C) (a) :
    ∑ I ∈ str a, cf I * ‖x.e2 z a I‖ ≤ C ^ 2 * big ε * (15 + 210 * big ε) * x.err := by
  have hC := h.nonneg
  --> hC : 0 ≤ C
  have := x.S.κ_nonneg
  --> this : 0 ≤ x.S.κ
  have := big_pos ε
  --> this : 0 < big ε
  have key (I) : cf I * ‖x.e2 z a I‖ ≤
      C * (cf I * ‖x.e1 I‖) + 2 * C * x.S.κ * (cf I * ‖x.S.p I (x.φ z a)‖) := by
    have h1 : ‖x.e2 z a I‖ ≤ C * (‖x.e1 I‖ + 2 * x.S.κ * ‖x.S.p I (x.φ z a)‖) := by
      refine (x.S.pull hz' I _ _).trans_eq ?_
      --> ⊢ C * (‖x.S.ann I (x.S.KK.op (x.φ z a) + z • x.φ z a) - ↑(cf I) • (x.S.M.γ a) ((x.S.R ↑ε) ((x.S.M.Γ I) x.Ω))‖ + 2 * x.S.κ * ‖(x.S.p I) (x.φ z a)‖) = …
      rw [φ, x.S.K_R hz, Sys.ann, Sys.p_γ, Sys.Z_γ, ← map_smul, ← map_sub, Maj.norm_γ, e1, Sys.ann]
    linarith [mul_le_mul_of_nonneg_left h1 (cf_nonneg I)]
  grw [sum_le_sum fun I _ => key I, sum_add_distrib, ← mul_sum, ← mul_sum, Sys.sum_cf_p, x.sum_e1 h,
    φ, Sys.R, Obs.gn_fc_le _ fun y => (hz y).2, Sys.gn_γ]
  --> ⊢ C * (15 * C * big ε * x.err) + 2 * C * x.S.κ * (5 * big ε * (C * (21 * big ε * (x.S.K univ).gn x.Ω))) ≤ …
  linear_combination 210 * C ^ 2 * big ε ^ 2 * x.le_err.2.1

def diag (z : ℂ) (a : Fin x.S.n) (l : List (Fin x.S.n)) : ℂ :=
  ⟪x.S.M.word l (x.S.M.γ a x.Ω), x.S.R ε (x.S.M.word l (x.φ z a))⟫ +
  ⟪x.S.M.word l x.Ω, x.S.R (ε + z) (x.S.M.γ a (x.S.R ε (x.S.M.γ a (x.S.M.word l x.Ω))))⟫ -
  ⟪x.S.M.word l x.Ω, x.S.R (ε + z) (x.S.M.word l (x.S.M.γ a (x.φ z a)))⟫

def diag' (z : ℂ) (a : Fin x.S.n) (I : Finset (Fin x.S.n)) : ℂ :=
  ⟪x.S.M.γ a (x.S.M.Γ I (x.S.R ε (x.S.M.Γ I x.Ω))), x.φ z a⟫ + ⟪x.S.M.γ a (x.S.M.Γ I x.Ω),
    x.S.R (ε + z) (x.S.M.γ a (x.S.R ε (x.S.M.Γ I x.Ω)) + x.S.M.Γ I (x.φ z a))⟫

theorem diag'_eq (z a l) (ho : Odd l.length) (hl : (a :: l).Nodup) :
    x.diag' z a (a :: l).toFinset = x.diag z a l := by
  obtain ⟨u, hu, e⟩ := x.S.M.Γ_eq hl
  --> u : ℂ;  hu : ‖u‖ = 1;  e : ∀ (v : x.S.V), (x.S.M.Γ (a :: l).toFinset) v = u • (x.S.M.word (a :: l)) v
  generalize (a :: l).toFinset = I at *
  --> I : Finset (Fin x.S.n);  e : ∀ (v : x.S.V), (x.S.M.Γ I) v = u • (x.S.M.word (a :: l)) v
  --> ⊢ x.diag' z a I = x.diag z a l
  have hR : (x.S.R ε).IsSymmetric := fun v w => by
    --> v w : x.S.V  ⊢ ⟪(x.S.R ↑ε) v, w⟫ = ⟪v, (x.S.R ↑ε) w⟫
    rw [Sys.R, Obs.fc_adj]; congr 3; ext; /-> ⊢ (starRingEnd ℂ) (res (↑ε) x✝) = res (↑ε) x✝ -/ simp [res]
  have h1 := x.S.M.γ_word_odd (List.nodup_cons.1 hl).1 ho
  --> h1 : ∀ (v : x.S.V), (x.S.M.γ a) ((x.S.M.word l) v) = -(x.S.M.word l) ((x.S.M.γ a) v)
  have h2 : u * conj u = 1 := by simp [Complex.mul_conj', hu]
  rw [diag', x.S.M.sym a, x.S.M.Γ_sym I, hR, ← one_mul (x.diag z a l), ← h2]
  --> ⊢ ⟪(x.S.M.Γ I) x.Ω, (x.S.R ↑ε) ((x.S.M.Γ I) ((x.S.M.γ a) (x.φ z a)))⟫ + ⟪(x.S.M.γ a) ((x.S.M.Γ I) x.Ω), (x.S.R (↑ε + z)) ((x.S.M.γ a) ((x.S.R ↑ε) ((x.S.M.Γ I) x.Ω)) + (x.S.M.Γ I) (x.φ z a))⟫ = u * (starRingEnd ℂ) u * x.diag z a l
  simp only [diag, e, Maj.word_cons, map_smul, map_add, map_neg, Maj.γ_γ, h1, inner_smul_left,
    inner_smul_right, inner_add_right, inner_neg_left, inner_neg_right]
  ring

theorem norm_diag (h : Res ε C) (hz : Res z C) (hz' : Res (ε + z) C) (a l) :
    ‖x.diag z a l‖ ≤ C * C + C * C + C * C := by
  have hC := h.nonneg
  --> hC : 0 ≤ C
  have key {z} (h : Res z C) {v w : x.S.V} (hv : ‖v‖ = 1) (hw : ‖w‖ ≤ C) : ‖⟪v, x.S.R z w⟫‖ ≤ C * C := by
    grw [norm_inner_le_norm, hv, x.S.norm_R h, hw, one_mul]
  refine norm_sub_le_of_le (norm_add_le_of_le (key h ?_ ?_) (key hz' ?_ ?_)) (key hz' ?_ ?_) <;>
    simp [x.norm_φ hz]
  --> ⊢ ‖(x.S.R ↑ε) ((x.S.M.γ a) ((x.S.M.word l) x.Ω))‖ ≤ C
  exact (x.S.norm_R h _).trans (by simp)

theorem motion (h : Res ε C) (hz : Res z C) (hz' : Res (ε + z) C) : ∃ D, ∀ (x : St ε) a,
    ‖1 - (z * ⟪x.S.M.γ a x.Ω, x.φ z a⟫ +
      2 * (𝔼 l ∈ tup x.S.n 1, x.diag z a l + 24 * 𝔼 l ∈ tup x.S.n 3, x.diag z a l))‖ ≤ D * x.err := by
  have hC := h.nonneg
  --> hC : 0 ≤ C
  refine ⟨C + C ^ 2 * (1740 + big ε * (60 + 420 * big ε)), fun x a => ?_⟩
  --> x : St ε;  a : Fin x.S.n  ⊢ … ≤ (C + C ^ 2 * (1740 + big ε * (60 + 420 * big ε))) * x.err
  have h1 := sum_str_approx a (x.norm_diag h hz hz' a) (x.diag'_eq z a)
  --> h1 : ‖∑ I ∈ str a, ↑(cf I ^ 2) * x.diag' z a I - (𝔼 l ∈ tup x.S.n 1, x.diag z a l + 24 * 𝔼 l ∈ tup x.S.n 3, x.diag z a l)‖ ≤ 290 * (C * C + C * C + C * C) / ↑x.S.n
  have h2 : ‖⟪x.S.M.γ a (x.S.KK.op x.Ω), x.φ z a⟫‖ ≤ x.err * C := by
    grw [norm_inner_le_norm, x.norm_φ hz, Maj.norm_γ, x.S.KK.norm_le_gn, x.le_err.1]
  have h3 (I) : ‖cf I * (⟪x.S.M.γ a (x.S.M.Γ I (x.S.ann I x.Ω)), x.φ z a⟫ +
      ⟪x.S.M.γ a (x.S.M.Γ I x.Ω), x.S.ann I (x.φ z a)⟫) - (cf I ^ 2 : ℝ) * x.diag' z a I‖ ≤
      C * (cf I * ‖x.e1 I‖) + cf I * ‖x.e2 z a I‖ := calc
    _ = ‖cf I * (⟪x.S.M.γ a (x.S.M.Γ I (x.e1 I)), x.φ z a⟫ + ⟪x.S.M.γ a (x.S.M.Γ I x.Ω), x.e2 z a I⟫)‖ := by
      simp only [e1, e2, diag', map_sub, map_smul, inner_sub_left, inner_sub_right, inner_smul_left,
        inner_smul_right, Complex.conj_ofReal, Complex.ofReal_pow]
      congr 1; ring
    _ ≤ _ := by
      have := cf_nonneg I
      --> this : 0 ≤ cf I
      grw [norm_mul, norm_add_le, norm_inner_le_norm, norm_inner_le_norm, x.norm_φ hz]
      --> ⊢ ‖↑(cf I)‖ * (‖(x.S.M.γ a) ((x.S.M.Γ I) (x.e1 I))‖ * C + ‖(x.S.M.γ a) ((x.S.M.Γ I) x.Ω)‖ * ‖x.e2 z a I‖) ≤ …
      simp [abs_of_nonneg this]; /-> ⊢ cf I * (‖x.e1 I‖ * C + ‖x.e2 z a I‖) ≤ C * (cf I * ‖x.e1 I‖) + cf I * ‖x.e2 z a I‖ -/ linarith
  replace h3 := norm_sum_le_of_le (str a) fun I _ => h3 I
  --> h3 : ‖∑ b ∈ str a, (↑(cf b) * (⟪(x.S.M.γ a) ((x.S.M.Γ b) (x.S.ann b x.Ω)), x.φ z a⟫ + ⟪(x.S.M.γ a) ((x.S.M.Γ b) x.Ω), x.S.ann b (x.φ z a)⟫) - ↑(cf b ^ 2) * x.diag' z a b)‖ ≤ ∑ b ∈ str a, (C * (cf b * ‖x.e1 b‖) + cf b * ‖x.e2 z a b‖)
  grw [sum_sub_distrib, sum_add_distrib, ← mul_sum, x.sum_e1 h, x.sum_e2 h hz hz'] at h3
  --> h3 : ‖∑ x_1 ∈ str a, ↑(cf x_1) * (⟪(x.S.M.γ a) ((x.S.M.Γ x_1) (x.S.ann x_1 x.Ω)), x.φ z a⟫ + ⟪(x.S.M.γ a) ((x.S.M.Γ x_1) x.Ω), x.S.ann x_1 (x.φ z a)⟫) - ∑ x_1 ∈ str a, ↑(cf x_1 ^ 2) * x.diag' z a x_1‖ ≤ C * (15 * C * big ε * x.err) + C ^ 2 * big ε * (15 + 210 * big ε) * x.err
  have h4 : ⟪x.S.M.γ a x.Ω, x.S.KK.op (x.φ z a) + z • x.φ z a⟫ = 1 := by simp [φ, x.S.K_R hz]
  rw [inner_add_right, inner_smul_right, Sys.inner_K_γ] at h4
  --> h4 : ⟪(x.S.M.γ a) (x.S.KK.op x.Ω), x.φ z a⟫ + 2 * ∑ I ∈ str a, ↑(cf I) * (⟪(x.S.M.γ a) ((x.S.M.Γ I) (x.S.ann I x.Ω)), x.φ z a⟫ + ⟪(x.S.M.γ a) ((x.S.M.Γ I) x.Ω), x.S.ann I (x.φ z a)⟫) + z * ⟪(x.S.M.γ a) x.Ω, x.φ z a⟫ = 1
  refine le_trans (le_of_eq ?_)
    ((norm_add_le_of_le h2 (norm_mul_le_of_le Complex.norm_two.le (norm_add_le_of_le h3 h1))).trans ?_)
  --> ⊢ … = ‖⟪(x.S.M.γ a) (x.S.KK.op x.Ω), x.φ z a⟫ + 2 * (∑ x_1 ∈ str a, ↑(cf x_1) * (⟪(x.S.M.γ a) ((x.S.M.Γ x_1) (x.S.ann x_1 x.Ω)), x.φ z a⟫ + ⟪(x.S.M.γ a) ((x.S.M.Γ x_1) x.Ω), x.S.ann x_1 (x.φ z a)⟫) - ∑ x_1 ∈ str a, ↑(cf x_1 ^ 2) * x.diag' z a x_1 + (∑ I ∈ str a, ↑(cf I ^ 2) * x.diag' z a I - (𝔼 l ∈ tup x.S.n 1, x.diag z a l + 24 * 𝔼 l ∈ tup x.S.n 3, x.diag z a l)))‖
  · congr 1; linear_combination -h4
  --> ⊢ x.err * C + 2 * (C * (15 * C * big ε * x.err) + C ^ 2 * big ε * (15 + 210 * big ε) * x.err + 290 * (C * C + C * C + C * C) / ↑x.S.n) ≤ …
  · linear_combination 1740 * C ^ 2 * x.le_err.2.2

def loop (l : List (Fin x.S.n)) : ℂ := 2 / l.length * ⟪x.S.M.word l x.Ω, x.S.R ε (x.S.M.word l x.Ω)⟫

/-- A site's share of the energy. -/
def share (a : Fin x.S.n) : ℂ := ∑ I ∈ str a, cf I * (2 / #I * ⟪x.S.M.Γ I x.Ω, x.S.ann I x.Ω⟫)

theorem sum_share : (∑ a, x.share a).re = ∑ I, x.S.term I x.Ω := by
  simp only [share]
  --> ⊢ (∑ a, ∑ I ∈ str a, ↑(cf I) * (2 / ↑(#I) * ⟪(x.S.M.Γ I) x.Ω, x.S.ann I x.Ω⟫)).re = ∑ I, x.S.term I x.Ω
  rw [sum_sum_str, Complex.re_sum]
  --> ⊢ ∑ i, (if #i = 2 ∨ #i = 4 then ↑(#i) * (↑(cf i) * (2 / ↑(#i) * ⟪(x.S.M.Γ i) x.Ω, x.S.ann i x.Ω⟫)) else 0).re = ∑ I, x.S.term I x.Ω
  refine sum_congr rfl fun I _ => ?_
  --> I : Finset (Fin x.S.n);  x✝ : I ∈ univ
  --> ⊢ (if #I = 2 ∨ #I = 4 then ↑(#I) * (↑(cf I) * (2 / ↑(#I) * ⟪(x.S.M.Γ I) x.Ω, x.S.ann I x.Ω⟫)) else 0).re = x.S.term I x.Ω
  rw [Sys.term_eq]
  --> ⊢ … = 2 * cf I * ⟪(x.S.M.Γ I) x.Ω, (x.S.Z I) ((x.S.p I) x.Ω)⟫.re
  split_ifs with h
  --> h : #I = 2 ∨ #I = 4  ⊢ (↑(#I) * …).re = …
  · have : (#I : ℂ) ≠ 0 := by norm_cast; /-> ⊢ ¬#I = 0 -/ omega
    field_simp
    --> ⊢ (↑(cf I) * 2 * ⟪(x.S.M.Γ I) x.Ω, x.S.ann I x.Ω⟫).re = …
    simp [Sys.ann, mul_comm]
  --> h : ¬(#I = 2 ∨ #I = 4)  ⊢ Complex.re 0 = 2 * cf I * ⟪(x.S.M.Γ I) x.Ω, (x.S.Z I) ((x.S.p I) x.Ω)⟫.re
  · simp_all [cf]

theorem share_approx (h : Res ε C) (a) :
    ‖x.share a - (𝔼 l ∈ tup x.S.n 1, x.loop (a :: l) + 24 * 𝔼 l ∈ tup x.S.n 3, x.loop (a :: l))‖ ≤
      C * (30 * big ε + 580) * x.err := by
  have hC := h.nonneg
  --> hC : 0 ≤ C
  have h0 (k : ℕ) : ‖(2 / k : ℂ)‖ ≤ 2 := by simpa [div_eq_mul_inv] using k.cast_inv_le_one
  have h1 := sum_str_approx a (F := fun I => 2 / #I * ⟪x.S.M.Γ I x.Ω, x.S.R ε (x.S.M.Γ I x.Ω)⟫)
    (G := fun l => x.loop (a :: l)) (B := 2 * C)
    (fun l => norm_mul_le_of_le (h0 _) (by grw [norm_inner_le_norm, x.S.norm_R h]; /-> l : List (Fin x.S.n)  ⊢ ‖(x.S.M.word (a :: l)) x.Ω‖ * (C * ‖(x.S.M.word (a :: l)) x.Ω‖) ≤ C -/ simp))
    fun l _ hl => by
      --> l : List (Fin x.S.n);  x✝ : Odd l.length;  hl : (a :: l).Nodup
      --> ⊢ 2 / ↑(#(a :: l).toFinset) * ⟪(x.S.M.Γ (a :: l).toFinset) x.Ω, (x.S.R ↑ε) ((x.S.M.Γ (a :: l).toFinset) x.Ω)⟫ = x.loop (a :: l)
      obtain ⟨u, hu, e⟩ := x.S.M.Γ_eq hl
      --> u : ℂ;  hu : ‖u‖ = 1;  e : ∀ (v : x.S.V), (x.S.M.Γ (a :: l).toFinset) v = u • (x.S.M.word (a :: l)) v
      rw [e, map_smul, inner_smul_right, inner_smul_left, ← mul_assoc u, Complex.mul_conj', hu,
        List.toFinset_card_of_nodup hl]
      --> ⊢ 2 / ↑(a :: l).length * (↑1 ^ 2 * ⟪(x.S.M.word (a :: l)) x.Ω, (x.S.R ↑ε) ((x.S.M.word (a :: l)) x.Ω)⟫) = x.loop (a :: l)
      simp [loop]
  --> h1 : ‖∑ I ∈ str a, ↑(cf I ^ 2) * (2 / ↑(#I) * ⟪(x.S.M.Γ I) x.Ω, (x.S.R ↑ε) ((x.S.M.Γ I) x.Ω)⟫) - (𝔼 l ∈ tup x.S.n 1, x.loop (a :: l) + 24 * 𝔼 l ∈ tup x.S.n 3, x.loop (a :: l))‖ ≤ 290 * (2 * C) / ↑x.S.n
  have h2 (I) : ‖cf I * (2 / #I * ⟪x.S.M.Γ I x.Ω, x.e1 I⟫)‖ ≤ 2 * (cf I * ‖x.e1 I‖) := by
    grw [mul_left_comm, norm_mul, norm_mul, h0, norm_inner_le_norm, Complex.norm_of_nonneg (cf_nonneg I)]
    --> ⊢ 2 * (cf I * (‖(x.S.M.Γ I) x.Ω‖ * ‖x.e1 I‖)) ≤ 2 * (cf I * ‖x.e1 I‖)
    simp
  replace h2 := norm_sum_le_of_le (str a) fun I _ => h2 I
  --> h2 : ‖∑ b ∈ str a, ↑(cf b) * (2 / ↑(#b) * ⟪(x.S.M.Γ b) x.Ω, x.e1 b⟫)‖ ≤ ∑ b ∈ str a, 2 * (cf b * ‖x.e1 b‖)
  grw [← mul_sum, x.sum_e1 h] at h2
  --> h2 : ‖∑ b ∈ str a, ↑(cf b) * (2 / ↑(#b) * ⟪(x.S.M.Γ b) x.Ω, x.e1 b⟫)‖ ≤ 2 * (15 * C * big ε * x.err)
  refine le_trans (le_of_eq ?_) ((norm_add_le_of_le h2 h1).trans ?_)
  --> ⊢ … = ‖∑ b ∈ str a, ↑(cf b) * (2 / ↑(#b) * ⟪(x.S.M.Γ b) x.Ω, x.e1 b⟫) + (∑ I ∈ str a, ↑(cf I ^ 2) * (2 / ↑(#I) * ⟪(x.S.M.Γ I) x.Ω, (x.S.R ↑ε) ((x.S.M.Γ I) x.Ω)⟫) - (𝔼 l ∈ tup x.S.n 1, x.loop (a :: l) + 24 * 𝔼 l ∈ tup x.S.n 3, x.loop (a :: l)))‖
  · rw [← add_sub_assoc, ← sum_add_distrib, share]
    --> ⊢ ‖∑ I ∈ str a, ↑(cf I) * (2 / ↑(#I) * ⟪(x.S.M.Γ I) x.Ω, x.S.ann I x.Ω⟫) - …‖ = ‖∑ x_1 ∈ str a, (↑(cf x_1) * (2 / ↑(#x_1) * ⟪(x.S.M.Γ x_1) x.Ω, x.e1 x_1⟫) + ↑(cf x_1 ^ 2) * (2 / ↑(#x_1) * ⟪(x.S.M.Γ x_1) x.Ω, (x.S.R ↑ε) ((x.S.M.Γ x_1) x.Ω)⟫)) - …‖
    congr 3 with I
    --> I : Finset (Fin x.S.n)
    --> ⊢ … = ↑(cf I) * (2 / ↑(#I) * ⟪(x.S.M.Γ I) x.Ω, x.e1 I⟫) + ↑(cf I ^ 2) * (2 / ↑(#I) * ⟪(x.S.M.Γ I) x.Ω, (x.S.R ↑ε) ((x.S.M.Γ I) x.Ω)⟫)
    rw [e1, inner_sub_right, inner_smul_right]
    --> ⊢ … = ↑(cf I) * (2 / ↑(#I) * (⟪(x.S.M.Γ I) x.Ω, x.S.ann I x.Ω⟫ - ↑(cf I) * …)) + ↑(cf I ^ 2) * (2 / ↑(#I) * ⟪(x.S.M.Γ I) x.Ω, (x.S.R ↑ε) ((x.S.M.Γ I) x.Ω)⟫)
    push_cast; /-> ⊢ … = … + ↑(cf I) ^ 2 * … -/ ring
  --> ⊢ 2 * (15 * C * big ε * x.err) + 290 * (2 * C) / ↑x.S.n ≤ C * (30 * big ε + 580) * x.err
  · linear_combination 580 * C * x.le_err.2.2

end St

variable {F : Filter (St ε)} {ρ : Measure ℝ≥0}

theorem Low.of_err (h : Low F) {f g : ∀ x : St ε, Fin x.S.n → ℂ} (le : ∀ x a, ‖f x a - g x a‖ ≤ C * x.err)
    (hg : Tendsto (fun x => 𝔼 a, g x a) F (𝓝 z)) : Tendsto (fun x => 𝔼 a, f x a) F (𝓝 z) := by
  have : Tendsto (fun x => St.err x) F (𝓝 0) := by
    simpa [St.err, Sys.κ, Obs.gn] using
      (h.low.add ((h.inv_n.const_mul 144).sqrt.mul (h.op.const_add 1))).add h.inv_n
  refine tendsto_congr_norm hg (tendsto_of_le this C fun x => ?_)
  --> x : St ε  ⊢ ‖𝔼 a, f x a - 𝔼 a, g x a‖ ≤ C * x.err
  grw [← expect_sub_distrib, RCLike.norm_expect_le (K := ℂ)]
  --> ⊢ 𝔼 i, ‖f x i - g x i‖ ≤ C * x.err
  exact expect_le univ_nonempty fun a _ => le x a

variable [F.NeBot] [IsProbabilityMeasure ρ]

theorem Pure.sd (h : Pure F ρ) (hε : 0 < ε) : SD ε ρ := by
  intro ω hω
  --> ω : ℝ;  hω : ω > 0  ⊢ stj ρ 0 ω * (ω + (4 * stj (cpow ρ 1) ε ω + 96 * stj (cpow ρ 3) ε ω)) = 1
  have h1 := res_of_le (z := ε) (lt_min hε hω) (by simp)
  --> h1 : Res (↑ε) (min ε ω)⁻¹
  have h2 := res_of_le (z := ω * Complex.I) (lt_min hε hω) (by simp)
  --> h2 : Res (↑ω * Complex.I) (min ε ω)⁻¹
  have h3 := res_of_le (z := ε + ω * Complex.I) (lt_min hε hω) (by simp)
  --> h3 : Res (↑ε + ↑ω * Complex.I) (min ε ω)⁻¹
  obtain ⟨D, hD⟩ := St.motion h1 h2 h3
  --> D : ℝ
  --> hD : ∀ (x : St ε) (a : Fin x.S.n), ‖1 - (↑ω * Complex.I * ⟪(x.S.M.γ a) x.Ω, x.φ (↑ω * Complex.I) a⟫ + 2 * (𝔼 l ∈ tup x.S.n 1, x.diag (↑ω * Complex.I) a l + 24 * 𝔼 l ∈ tup x.S.n 3, x.diag (↑ω * Complex.I) a l))‖ ≤ D * x.err
  have h4 (k) : Tendsto (fun x : St ε => 𝔼 a, 𝔼 l ∈ tup x.S.n k, x.diag (ω * Complex.I) a l) F
      (𝓝 (diagrams ρ (cpow ρ k) (res ε) (res (ω * Complex.I)) (res (ε + ω * Complex.I)))) := by
    refine ((((((h1.bc.symb.iter h k).mul h2.bc.symb).tw h).inner h).add
      (((h3.bc.symb.mul (h1.bc.symb.tw h)).iter h k).inner h)).sub
      (((h3.bc.symb.iter h k).mul (h2.bc.symb.tw h)).inner h)).congr fun x => ?_
    --> x : St ε
    --> ⊢ ⟪x.Ω, (x.S.tw (x.S.tw^[k] (x.S.KK.fc (res ↑ε)) * x.S.KK.fc (res (↑ω * Complex.I)))) x.Ω⟫ + ⟪x.Ω, (x.S.tw^[k] (x.S.KK.fc (res (↑ε + ↑ω * Complex.I)) * x.S.tw (x.S.KK.fc (res ↑ε)))) x.Ω⟫ - ⟪x.Ω, (x.S.tw^[k] (x.S.KK.fc (res (↑ε + ↑ω * Complex.I))) * x.S.tw (x.S.KK.fc (res (↑ω * Complex.I)))) x.Ω⟫ = …
    simp only [St.diag, expect_sub_distrib, expect_add_distrib, Sys.inner_tw, Sys.inner_tw_iter,
      Module.End.mul_apply, St.φ, Sys.R]
    simp only [Sys.tw_apply, Sys.map_avg, Sys.inner_avg, expect_comm (tup _ _) univ]
  have h5 := (((h2.bc.symb.tw h).inner h).const_mul (ω * Complex.I)).add
    (((h4 1).add ((h4 3).const_mul 24)).const_mul 2)
  simp only [Sys.inner_tw, mul_expect univ, ← expect_add_distrib] at h5
  have h6 := congrArg Complex.re (tendsto_nhds_unique (h.of_err hD h5)
    (tendsto_const_nhds (x := 1).congr (by simp)))
  --> h6 : (↑ω * Complex.I * cv ρ (res (↑ω * Complex.I)) 0 + 2 * (diagrams ρ (cpow ρ 1) (res ↑ε) (res (↑ω * Complex.I)) (res (↑ε + ↑ω * Complex.I)) + 24 * diagrams ρ (cpow ρ 3) (res ↑ε) (res (↑ω * Complex.I)) (res (↑ε + ↑ω * Complex.I)))).re = Complex.re 1
  rw [Complex.add_re, re_cv_res hω] at h6
  --> h6 : ω * stj ρ 0 ω + (2 * …).re = Complex.re 1
  simp [re_diagrams hε hω] at h6
  --> h6 : ω * stj ρ 0 ω + 2 * (2 * (stj ρ 0 ω * stj (cpow ρ 1) ε ω) + 24 * (2 * (stj ρ 0 ω * stj (cpow ρ 3) ε ω))) = 1
  linarith

theorem Pure.energy (h : Pure F ρ) (hε : 0 < ε) :
    Tendsto (fun x : St ε => (∑ I, x.S.term I x.Ω) / x.S.n) F (𝓝 (energy ε ρ)) := by
  have h1 := res_of_le (z := ε) hε (by simp)
  --> h1 : Res (↑ε) ε⁻¹
  have h2 (k : ℕ) : Tendsto (fun x : St ε => 𝔼 a, 𝔼 l ∈ tup x.S.n k, x.loop (a :: l)) F
      (𝓝 (2 / (k + 1) * cv (cpow ρ (k + 1)) (res ε) 0)) := by
    refine (((h1.bc.symb.iter h _).inner h).const_mul _).congr fun x => ?_
    --> x : St ε
    --> ⊢ 2 / (↑k + 1) * ⟪x.Ω, (x.S.tw^[k + 1] (x.S.KK.fc (res ↑ε))) x.Ω⟫ = 𝔼 a, 𝔼 l ∈ tup x.S.n k, x.loop (a :: l)
    rw [expect_comm, ← expect_tup_succ, Sys.inner_tw_iter, mul_expect]
    --> ⊢ 𝔼 i ∈ tup x.S.n (k + 1), 2 / (↑k + 1) * ⟪(x.S.M.word i) x.Ω, (x.S.KK.fc (res ↑ε)) ((x.S.M.word i) x.Ω)⟫ = 𝔼 l ∈ tup x.S.n (k + 1), x.loop l
    exact expect_congr rfl fun l hl => by simp [St.loop, mem_tup.1 hl, Sys.R]
  have h3 := (h2 1).add ((h2 3).const_mul 24)
  --> h3 : Tendsto (fun x => 𝔼 a, 𝔼 l ∈ tup x.S.n 1, x.loop (a :: l) + 24 * 𝔼 a, 𝔼 l ∈ tup x.S.n 3, x.loop (a :: l)) F (𝓝 (2 / (↑1 + 1) * cv (cpow ρ (1 + 1)) (res ↑ε) 0 + 24 * (2 / (↑3 + 1) * cv (cpow ρ (3 + 1)) (res ↑ε) 0)))
  simp only [mul_expect univ, ← expect_add_distrib] at h3
  --> h3 : Tendsto (fun x => 𝔼 i, (𝔼 l ∈ tup x.S.n 1, x.loop (i :: l) + 24 * 𝔼 l ∈ tup x.S.n 3, x.loop (i :: l))) F …
  convert (Complex.continuous_re.tendsto _).comp (h.of_err (fun x => x.share_approx h1) h3) using 2
  --> x✝ : St ε  ⊢ (∑ I, x✝.S.term I x✝.Ω) / ↑x✝.S.n = (Complex.re ∘ fun x => 𝔼 a, x.share a) x✝
  · simp [← St.sum_share, expect_eq_sum_div_card]
  --> ⊢ SYK.energy ε ρ = (2 / (↑1 + 1) * cv (cpow ρ (1 + 1)) (res ↑ε) 0 + 24 * (2 / (↑3 + 1) * cv (cpow ρ (3 + 1)) (res ↑ε) 0)).re
  · norm_num [cv_res_real, SYK.energy]; /-> ⊢ 12 * ∫ (E : ℝ≥0), (↑E + ε)⁻¹ ∂cpow ρ 4 = 24 * (1 / 2 * ∫ (E : ℝ≥0), (↑E + ε)⁻¹ ∂cpow ρ 4) -/ ring

end SYK

end
end

section -- SYK.Model




/-! The ground-state energy is given by the Schwinger-Dyson equation. -/

noncomputable section
namespace SYK
open scoped ComplexInnerProductSpace ComplexConjugate BigOperators Topology NNReal
open Finset Filter MeasureTheory

variable {n : ℕ} {ε : ℝ}

/-- States that depend on the couplings. -/
abbrev Joint (n : ℕ) := PiLp 2 fun _ : Finset (Fin n) → Bool => Fock n

def lift (A : (Finset (Fin n) → Bool) → Module.End ℂ (Fock n)) : Module.End ℂ (Joint n) where
  toFun v := .toLp 2 fun J => A J (v J)
  map_add' v w := by ext1; /-> i✝ : Finset (Fin n) → Bool  ⊢ (WithLp.toLp 2 fun J => (A J) ((v + w).ofLp J)).ofLp i✝ = ((WithLp.toLp 2 fun J => (A J) (v.ofLp J)) + WithLp.toLp 2 fun J => (A J) (w.ofLp J)).ofLp i✝ -/ simp
  map_smul' z v := by ext1; /-> i✝ : Finset (Fin n) → Bool  ⊢ (WithLp.toLp 2 fun J => (A J) ((z • v).ofLp J)).ofLp i✝ = ((RingHom.id ℂ) z • WithLp.toLp 2 fun J => (A J) (v.ofLp J)).ofLp i✝ -/ simp

@[simp] theorem lift_apply (A) (v : Joint n) (J) : lift A v J = A J (v J) := rfl

theorem lift_sym {A : (Finset (Fin n) → Bool) → Module.End ℂ (Fock n)} (h : ∀ J, (A J).IsSymmetric) :
    (lift A).IsSymmetric := fun _ _ => sum_congr rfl fun J _ => h J _ _

def oddPart (I : Finset (Fin n)) : Module.End ℂ (Joint n) where
  toFun v := .toLp 2 fun J => (2⁻¹ : ℂ) • (v J - v (flp I J))
  map_add' v w := by ext1; simp; /-> i✝ : Finset (Fin n) → Bool  ⊢ 2⁻¹ • (v.ofLp i✝ + w.ofLp i✝ - (v.ofLp (flp I i✝) + w.ofLp (flp I i✝))) = 2⁻¹ • (v.ofLp i✝ - v.ofLp (flp I i✝)) + 2⁻¹ • (w.ofLp i✝ - w.ofLp (flp I i✝)) -/ module
  map_smul' z v := by ext1; simp; /-> i✝ : Finset (Fin n) → Bool  ⊢ 2⁻¹ • (z • v.ofLp i✝ - z • v.ofLp (flp I i✝)) = z • 2⁻¹ • (v.ofLp i✝ - v.ofLp (flp I i✝)) -/ module

@[simp] theorem oddPart_apply (I) (v : Joint n) (J) :
    oddPart I v J = (2⁻¹ : ℂ) • (v J - v (flp I J)) := rfl

theorem oddPart_sym (I : Finset (Fin n)) : (oddPart I).IsSymmetric := fun v w => by
  --> ⊢ ⟪(oddPart I) v, w⟫ = ⟪v, (oddPart I) w⟫
  rw [PiLp.inner_apply, PiLp.inner_apply]
  --> ⊢ ∑ i, ⟪((oddPart I) v).ofLp i, w.ofLp i⟫ = ∑ i, ⟪v.ofLp i, ((oddPart I) w).ofLp i⟫
  simp only [oddPart_apply, inner_smul_left, inner_smul_right, inner_sub_left, inner_sub_right,
    ← mul_sum, sum_sub_distrib, map_inv₀, map_ofNat]
  --> ⊢ 2⁻¹ * (∑ x, ⟪v.ofLp x, w.ofLp x⟫ - ∑ x, ⟪v.ofLp (flp I x), w.ofLp x⟫) = 2⁻¹ * (∑ x, ⟪v.ofLp x, w.ofLp x⟫ - ∑ x, ⟪v.ofLp x, w.ofLp (flp I x)⟫)
  rw [← sum_flp I fun J => ⟪v (flp I J), w J⟫]
  --> ⊢ 2⁻¹ * (∑ x, ⟪v.ofLp x, w.ofLp x⟫ - ∑ J, ⟪v.ofLp (flp I (flp I J)), w.ofLp (flp I J)⟫) = …
  simp only [flp_flp]

theorem norm_oddPart (I) (v : Joint n) : ‖oddPart I v‖ ^ 2 = 4⁻¹ * ∑ J, ‖v J - v (flp I J)‖ ^ 2 := by
  rw [PiLp.norm_sq_eq_of_L2]
  --> ⊢ ∑ i, ‖((oddPart I) v).ofLp i‖ ^ 2 = 4⁻¹ * ∑ J, ‖v.ofLp J - v.ofLp (flp I J)‖ ^ 2
  norm_num [norm_smul, mul_pow, mul_sum]

@[reducible] def model (h0 : 0 < ε) (h1 : ε ≤ 1) (n : ℕ) [NeZero n] : Sys ε where
  ε_pos := h0
  ε_le := h1
  n := n
  V := Joint n
  M := {
    γ a := lift fun _ => (maj n).γ a
    sym a := lift_sym fun _ => (maj n).sym a
    γ_γ a v := by ext1; /-> i✝ : Finset (Fin n) → Bool  ⊢ ((lift fun x => (maj n).γ a) ((lift fun x => (maj n).γ a) v)).ofLp i✝ = v.ofLp i✝ -/ simp
    anti a b h v := by ext1; simp [(maj n).anti a b h] }
  Z I := lift fun J => Problem.sign (J I) • 1
  p := oddPart
  Z_sym I := lift_sym fun _ => .smul (by simp) .one
  p_sym := oddPart_sym
  Z_Z I v := by ext1; /-> i✝ : Finset (Fin n) → Bool  ⊢ ((lift fun J => Problem.sign (J I) • 1) ((lift fun J => Problem.sign (J I) • 1) v)).ofLp i✝ = v.ofLp i✝ -/ simp [smul_smul]
  p_p I v := by ext1; simp; /-> i✝ : Finset (Fin n) → Bool  ⊢ 2⁻¹ • (v.ofLp i✝ - v.ofLp (flp I i✝)) - 2⁻¹ • (v.ofLp (flp I i✝) - v.ofLp i✝) = v.ofLp i✝ - v.ofLp (flp I i✝) -/ module
  p_Z I v := by ext1; simp [flp]; /-> i✝ : Finset (Fin n) → Bool  ⊢ 2⁻¹ • Problem.sign (i✝ I) • v.ofLp i✝ + 2⁻¹ • Problem.sign (i✝ I) • v.ofLp (flp I i✝) = Problem.sign (i✝ I) • v.ofLp i✝ - 2⁻¹ • Problem.sign (i✝ I) • (v.ofLp i✝ - v.ofLp (flp I i✝)) -/ module
  Z_comm I J v := by ext1; simp; /-> i✝ : Finset (Fin n) → Bool  ⊢ Problem.sign (i✝ J) • Problem.sign (i✝ I) • v.ofLp i✝ = Problem.sign (i✝ I) • Problem.sign (i✝ J) • v.ofLp i✝ -/ module
  p_comm I J v := by ext1; simp [flp_comm I]; /-> i✝ : Finset (Fin n) → Bool  ⊢ 2⁻¹ • (v.ofLp i✝ - v.ofLp (flp J i✝)) - 2⁻¹ • (v.ofLp (flp I i✝) - v.ofLp (flp J (flp I i✝))) = 2⁻¹ • (v.ofLp i✝ - v.ofLp (flp I i✝)) - 2⁻¹ • (v.ofLp (flp J i✝) - v.ofLp (flp J (flp I i✝))) -/ module
  pZ_comm I J h v := by ext1; simp [flp, h.symm]; /-> i✝ : Finset (Fin n) → Bool  ⊢ Problem.sign (i✝ J) • v.ofLp i✝ - Problem.sign (i✝ J) • v.ofLp (flp I i✝) = Problem.sign (i✝ J) • (v.ofLp i✝ - v.ofLp (flp I i✝)) -/ module
  Z_γ I a v := by ext1; /-> i✝ : Finset (Fin n) → Bool  ⊢ ((lift fun J => Problem.sign (J I) • 1) (({ γ := fun a => lift fun x => (maj n).γ a, sym := ⋯, γ_γ := ⋯, anti := ⋯ }.γ a) v)).ofLp i✝ = (({ γ := fun a => lift fun x => (maj n).γ a, sym := ⋯, γ_γ := ⋯, anti := ⋯ }.γ a) ((lift fun J => Problem.sign (J I) • 1) v)).ofLp i✝ -/ simp
  p_γ I a v := by ext1; /-> i✝ : Finset (Fin n) → Bool  ⊢ ((oddPart I) (({ γ := fun a => lift fun x => (maj n).γ a, sym := ⋯, γ_γ := ⋯, anti := ⋯ }.γ a) v)).ofLp i✝ = (({ γ := fun a => lift fun x => (maj n).γ a, sym := ⋯, γ_γ := ⋯, anti := ⋯ }.γ a) ((oddPart I) v)).ofLp i✝ -/ simp

/-- How a system's energy compares with the expected top eigenvalue. -/
structure Sys.Faithful (S : Sys ε) : Prop where
  upper : ∀ v, ‖v‖ = 1 → ∑ I, S.term I v - 45 * √(4 * ∑ I, ‖S.p I v‖ ^ 2) ≤ Problem.meanTop S.n
  lower : ∀ β > 0, 2 * β * Problem.meanTop S.n - S.n - 1 ≤ 2 * β * (S.E + 100 * ε * β ^ 2 * S.n)

theorem model_term (h0 : 0 < ε) (h1 : ε ≤ 1) [NeZero n] (v : Joint n) :
    ∑ I, (model h0 h1 n).term I v = ∑ J, (ham J).form (v J) := by
  simp only [Sys.term, PiLp.inner_apply v, Obs.form, ham, LinearMap.sum_apply, inner_sum,
    Complex.re_sum, mul_sum, lift_apply, LinearMap.smul_apply, inner_smul_right, Complex.re_ofReal_mul]
  --> ⊢ ∑ I, ∑ i, cf I * (Problem.sign (i I) * ⟪v.ofLp i, 1 ((({ γ := fun a => lift fun x => (maj n).γ a, sym := ⋯, γ_γ := ⋯, anti := ⋯ }.Γ I) v).ofLp i)⟫).re = ∑ J, ∑ x, cf x * (Problem.sign (J x) * ⟪v.ofLp J, ((maj n).Γ x) (v.ofLp J)⟫).re
  have this (l J) : (model h0 h1 n).M.word l v J = (maj n).word l (v J) := by
    induction l <;> simp_all
  rw [sum_comm]
  --> ⊢ ∑ y, ∑ x, cf x * (Problem.sign (y x) * ⟪v.ofLp y, 1 (((… x) v).ofLp y)⟫).re = …
  simp [Maj.Γ, ← this]

theorem model_faithful (h0 : 0 < ε) (h1 : ε ≤ 1) (n : ℕ) [NeZero n] : (model h0 h1 n).Faithful where
  upper v hv := by
    --> ⊢ ∑ I, (model h0 h1 n).term I v - 45 * √(4 * ∑ I, ‖((model h0 h1 n).p I) v‖ ^ 2) ≤ Problem.meanTop (model h0 h1 n).n
    refine le_trans ?_ (transport (by norm_num) top_lipschitz (f₀ := fun J => ‖v J‖)
      (by rw [← PiLp.norm_sq_eq_of_L2, hv, one_pow]))
    --> ⊢ … ≤ ∑ J, ‖v.ofLp J‖ ^ 2 * top J - 3 * 15 * √(dir fun J => ‖v.ofLp J‖)
    rw [model_term, mul_sum, dir]
    --> ⊢ ∑ J, (ham J).form (v.ofLp J) - 45 * √(∑ i, 4 * ‖((model h0 h1 n).p i) v‖ ^ 2) ≤ ∑ J, ‖v.ofLp J‖ ^ 2 * top J - 3 * 15 * √(∑ i, ∑ J, (‖v.ofLp J‖ - ‖v.ofLp (flp i J)‖) ^ 2)
    gcongr with J _ I _
    --> J : Finset (Fin n) → Bool;  a✝ : J ∈ univ  ⊢ (ham J).form (v.ofLp J) ≤ ‖v.ofLp J‖ ^ 2 * top J
    · exact form_le_top _ _
    --> ⊢ 3 * 15 ≤ 45
    · norm_num
    --> I : Finset (Fin n);  a✝ : I ∈ univ
    --> ⊢ ∑ J, (‖v.ofLp J‖ - ‖v.ofLp (flp I J)‖) ^ 2 ≤ 4 * ‖((model h0 h1 n).p I) v‖ ^ 2
    rw [norm_oddPart, mul_inv_cancel_left₀ (by simp)]
    --> ⊢ ∑ J, (‖v.ofLp J‖ - ‖v.ofLp (flp I J)‖) ^ 2 ≤ ∑ J, ‖v.ofLp J - v.ofLp (flp I J)‖ ^ 2
    exact sum_le_sum fun J _ => sq_le_sq.2 ((abs_norm_sub_norm_le _ _).trans (le_abs_self _))
  lower β hβ := by
    --> ⊢ 2 * β * Problem.meanTop (model h0 h1 n).n - ↑(model h0 h1 n).n - 1 ≤ 2 * β * ((model h0 h1 n).E + 100 * ε * β ^ 2 * ↑(model h0 h1 n).n)
    obtain ⟨g, hn, hg, hl⟩ := exists_smooth (EuclideanSpace.basisFun (Finset (Fin n)) ℂ) β (m := n) (by
      --> ⊢ ↑(Module.finrank ℂ (EuclideanSpace ℂ (Finset (Fin n)))) ≤ Real.exp ↑n
      grw [← Real.exp_one_pow, ← Real.exp_one_gt_two]; /-> ⊢ ↑(Module.finrank ℂ (EuclideanSpace ℂ (Finset (Fin n)))) ≤ 2 ^ n -/ simp)
    --> g : Obs (EuclideanSpace ℂ (Finset (Fin n))) → Finset (Fin n) → EuclideanSpace ℂ (Finset (Fin n))
    --> hn : ∀ (A : Obs (EuclideanSpace ℂ (Finset (Fin n)))), ∑ k, ‖g A k‖ ^ 2 = 1
    --> hg : ∀ (A : Obs (EuclideanSpace ℂ (Finset (Fin n)))) (i : Fin (Module.finrank ℂ (EuclideanSpace ℂ (Finset (Fin n))))), 2 * β * A.ev i - ↑n - 1 ≤ 2 * β * ∑ k, A.form (g A k)
    --> hl : ∀ (A B : Obs (EuclideanSpace ℂ (Finset (Fin n)))) (c : ℝ), (∀ (v : EuclideanSpace ℂ (Finset (Fin n))), ‖A.op v - B.op v‖ ≤ c * ‖v‖) → ∑ k, ‖g A k - g B k‖ ^ 2 ≤ 4 * (β ^ 2 * c ^ 2)
    let v (k) : Joint n := .toLp 2 fun J => g (ham J) k
    have hN : (0 : ℝ) < Fintype.card (Finset (Fin n) → Bool) := by exact_mod_cast Fintype.card_pos
    have h2 : ∑ k, ‖v k‖ ^ 2 = Fintype.card (Finset (Fin n) → Bool) := by
      simp only [PiLp.norm_sq_eq_of_L2 _ (v _)]
      --> ⊢ ∑ x, ∑ i, ‖(v x).ofLp i‖ ^ 2 = ↑(Fintype.card (Finset (Fin n) → Bool))
      rw [sum_comm]
      --> ⊢ ∑ y, ∑ x, ‖(v x).ofLp y‖ ^ 2 = ↑(Fintype.card (Finset (Fin n) → Bool))
      simp [v, hn]
    have h3 (I) : ∑ k, ‖oddPart I (v k)‖ ^ 2 ≤
        Fintype.card (Finset (Fin n) → Bool) * 4 * β ^ 2 * cf I ^ 2 := by
      simp only [norm_oddPart, ← mul_sum, v]
      --> ⊢ 4⁻¹ * ∑ i, ∑ x, ‖g (ham x) i - g (ham (flp I x)) i‖ ^ 2 ≤ …
      grw [sum_comm, sum_le_sum fun J _ => hl (ham J) (ham (flp I J)) (2 * |cf I|)
        (by simp [ham_flp, norm_smul])]
      --> ⊢ 4⁻¹ * ∑ i, 4 * (β ^ 2 * (2 * |cf I|) ^ 2) ≤ ↑(Fintype.card (Finset (Fin n) → Bool)) * 4 * β ^ 2 * cf I ^ 2
      simp [mul_pow]; /-> ⊢ 4⁻¹ * (2 ^ 2 ^ n * (4 * (β ^ 2 * (2 ^ 2 * cf I ^ 2)))) ≤ 2 ^ 2 ^ n * 4 * β ^ 2 * cf I ^ 2 -/ linarith
    have h4 := sum_nonneg (s := univ) fun k _ =>
      ((model h0 h1 n).K_nonneg univ (v k)).trans_eq (Sys.form_K _ _ _)
    --> h4 : 0 ≤ ∑ i, ((model h0 h1 n).E * ‖v i‖ ^ 2 + ∑ I, (ε * ‖((model h0 h1 n).p I) (v i)‖ ^ 2 - (model h0 h1 n).term I (v i)))
    simp only [sum_add_distrib, sum_sub_distrib, ← mul_sum, h2] at h4
    --> h4 : 0 ≤ (model h0 h1 n).E * ↑(Fintype.card (Finset (Fin n) → Bool)) + (ε * ∑ i, ∑ i_1, ‖(oddPart i_1) (v i)‖ ^ 2 - ∑ x, ∑ x_1, (model h0 h1 n).term x_1 (v x))
    grw [sum_comm, sum_le_sum fun I _ => h3 I, ← mul_sum, sum_cf,
      sum_congr rfl fun k _ => model_term h0 h1 (v k), sum_comm] at h4
    --> h4 : 0 ≤ … + (ε * (↑(Fintype.card (Finset (Fin n) → Bool)) * 4 * β ^ 2 * (25 * ↑n)) - ∑ y, ∑ x, (ham y).form ((v x).ofLp y))
    have h5 (J) : 2 * β * top J - n - 1 ≤ 2 * β * ∑ k, (ham J).form (v k J) := by
      obtain ⟨j, e, -⟩ := top_eq J
      --> j : Fin (Module.finrank ℂ (Fock n));  e : Problem.topEigenvalue (Problem.hamiltonian J) = (ham J).ev j
      rw [top, e]; /-> ⊢ 2 * β * (ham J).ev j - ↑n - 1 ≤ 2 * β * ∑ k, (ham J).form ((v k).ofLp J) -/ exact hg _ j
    replace h5 := sum_le_sum (s := univ) fun J _ => h5 J
    --> h5 : ∑ i, (2 * β * top i - ↑n - 1) ≤ ∑ i, 2 * β * ∑ k, (ham i).form ((v k).ofLp i)
    simp only [sum_sub_distrib, ← mul_sum, sum_const, card_univ, nsmul_eq_mul] at h5
    --> h5 : 2 * β * ∑ i, top i - ↑(Fintype.card (Finset (Fin n) → Bool)) * ↑n - ↑(Fintype.card (Finset (Fin n) → Bool)) * 1 ≤ 2 * β * ∑ i, ∑ x, (ham i).form ((v x).ofLp i)
    have h6 : _ * Problem.meanTop n = _ := Fintype.card_mul_expect top
    --> h6 : ↑(Fintype.card (Finset (Fin n) → Bool)) * Problem.meanTop n = ∑ i, top i
    refine le_of_mul_le_mul_left ?_ hN
    --> ⊢ ↑(Fintype.card (Finset (Fin n) → Bool)) * (… - 1) ≤ ↑(Fintype.card (Finset (Fin n) → Bool)) * (2 * β * …)
    linear_combination h5 + 2 * β * (h4 + h6)

theorem eventually_near (h0 : 0 < ε) (h1 : ε ≤ 1) {β e δ : ℝ} (hβ : 0 < β)
    (h : ∀ ρ, IsProbabilityMeasure ρ → SD ε ρ → |energy ε ρ - e| + (1 / (2 * β) + 100 * ε * β ^ 2) < δ) :
    ∀ᶠ n : ℕ in atTop, |Problem.meanTop n / n - e| < δ := by
  by_contra! hc
  --> hc : ∃ᶠ (x : ℕ) in atTop, δ ≤ |Problem.meanTop x / ↑x - e|  ⊢ False
  have : ∃ᶠ S in large ε, S.Faithful ∧ δ ≤ |Problem.meanTop S.n / S.n - e| := by
    rw [← map_add_atTop_eq_nat 1, frequently_map] at hc
    --> hc : ∃ᶠ (a : ℕ) in atTop, δ ≤ |Problem.meanTop (a + 1) / ↑(a + 1) - e|
    refine Tendsto.frequently (f := fun n => model h0 h1 (n + 1)) ?_
      (hc.mono fun n hn => ⟨model_faithful _ _ _, hn⟩)
    --> ⊢ Tendsto (fun n => model h0 h1 (n + 1)) atTop (large ε)
    exact tendsto_comap_iff.2 (tendsto_natCast_atTop_atTop.comp (tendsto_add_atTop_nat 1))
  rw [frequently_iff_neBot] at this
  --> this : (large ε ⊓ 𝓟 {x | x.Faithful ∧ δ ≤ |Problem.meanTop x.n / ↑x.n - e|}).NeBot
  obtain ⟨F, ρ, _, hρ, hF, hp⟩ := @exists_pure' _ _ this inf_le_left
  --> F : Filter (St ε);  ρ : Measure ℝ≥0;  left✝ : F.NeBot;  hρ : IsProbabilityMeasure ρ
  --> hF : Tendsto St.S F (large ε ⊓ 𝓟 {x | x.Faithful ∧ δ ≤ |Problem.meanTop x.n / ↑x.n - e|})
  --> hp : Pure F ρ
  replace h := h ρ hρ (hp.sd h0)
  --> h : |energy ε ρ - e| + (1 / (2 * β) + 100 * ε * β ^ 2) < δ
  have hn := hp.inv_n
  --> hn : Tendsto (fun x => 1 / ↑x.S.n) F (𝓝 0)
  have lo := ((hp.energy h0).sub (((((hp.op.const_add 1).mul hn).pow 2).add (hn.const_mul 25)).const_mul
    (4 * big ε ^ 2 / 2500) |>.sqrt.const_mul 45)).eventually_const_lt (u := e - δ) (by
      --> ⊢ e - δ < energy ε ρ - 45 * √(4 * big ε ^ 2 / 2500 * (((1 + 0) * 0) ^ 2 + 25 * 0))
      have : 0 ≤ 1 / (2 * β) + 100 * ε * β ^ 2 := by positivity
      simp; /-> ⊢ e - δ < energy ε ρ -/ linarith [neg_abs_le (energy ε ρ - e)])
  --> lo : ∀ᶠ (a : St ε) in F, e - δ < (∑ I, a.S.term I a.Ω) / ↑a.S.n - 45 * √(4 * big ε ^ 2 / 2500 * (((1 + ‖a.S.KK.op a.Ω‖) * (1 / ↑a.S.n)) ^ 2 + 25 * (1 / ↑a.S.n)))
  have hi := (((hp.energy h0).add (hp.op.mul hn)).add ((hn.const_add 1).div_const (2 * β))).eventually_lt_const
    (u := e + δ - 100 * ε * β ^ 2) (by rw [add_zero]; /-> ⊢ energy ε ρ + 0 * 0 + 1 / (2 * β) < e + δ - 100 * ε * β ^ 2 -/ linarith [le_abs_self (energy ε ρ - e)])
  --> hi : ∀ᶠ (a : St ε) in F, (∑ I, a.S.term I a.Ω) / ↑a.S.n + ‖a.S.KK.op a.Ω‖ * (1 / ↑a.S.n) + (1 + 1 / ↑a.S.n) / (2 * β) < e + δ - 100 * ε * β ^ 2
  obtain ⟨x, ⟨lo, hi⟩, hx, bad⟩ := ((lo.and hi).and (tendsto_principal.1 (hF.mono_right inf_le_right))).exists
  --> x : St ε
  --> lo : e - δ < (∑ I, x.S.term I x.Ω) / ↑x.S.n - 45 * √(4 * big ε ^ 2 / 2500 * (((1 + ‖x.S.KK.op x.Ω‖) * (1 / ↑x.S.n)) ^ 2 + 25 * (1 / ↑x.S.n)))
  --> hi : (∑ I, x.S.term I x.Ω) / ↑x.S.n + ‖x.S.KK.op x.Ω‖ * (1 / ↑x.S.n) + (1 + 1 / ↑x.S.n) / (2 * β) < e + δ - 100 * ε * β ^ 2
  --> hx : x.S.Faithful;  bad : δ ≤ |Problem.meanTop x.S.n / ↑x.S.n - e|
  have hn := x.S.n_pos
  --> hn : 0 < ↑x.S.n
  refine bad.not_gt (abs_lt.2 ⟨?_, ?_⟩)
  --> ⊢ -δ < Problem.meanTop x.S.n / ↑x.S.n - e
  · grw [← hx.upper _ x.norm, Sys.sum_p_le', Obs.gn, x.norm]
    --> ⊢ -δ < (∑ I, x.S.term I x.Ω - 45 * √(4 * (big ε ^ 2 / 2500 * ((1 + ‖(x.S.K univ).op x.Ω‖) ^ 2 + 1 ^ 2 * (25 * ↑x.S.n))))) / ↑x.S.n - e
    have this (y) : √y / x.S.n = √(y / x.S.n ^ 2) := by simp
    rw [sub_div, mul_div_assoc, this, lt_sub_iff_add_lt, neg_add_eq_sub]
    --> ⊢ e - δ < (∑ I, x.S.term I x.Ω) / ↑x.S.n - 45 * √(4 * … / ↑x.S.n ^ 2)
    refine lo.trans_eq ?_
    --> ⊢ (∑ I, x.S.term I x.Ω) / ↑x.S.n - 45 * √(4 * big ε ^ 2 / 2500 * (((1 + ‖x.S.KK.op x.Ω‖) * (1 / ↑x.S.n)) ^ 2 + 25 * (1 / ↑x.S.n))) = …
    congr 3
    --> ⊢ 4 * big ε ^ 2 / 2500 * … = … / ↑x.S.n ^ 2
    field_simp
  --> ⊢ Problem.meanTop x.S.n / ↑x.S.n - e < δ
  · have h2 := hx.lower β hβ
    --> h2 : 2 * β * Problem.meanTop x.S.n - ↑x.S.n - 1 ≤ 2 * β * (x.S.E + 100 * ε * β ^ 2 * ↑x.S.n)
    rw [← div_le_iff₀' (by positivity), sub_div, sub_div, mul_div_cancel_left₀ _ (by positivity)] at h2
    --> h2 : Problem.meanTop x.S.n - ↑x.S.n / (2 * β) - 1 / (2 * β) ≤ x.S.E + 100 * ε * β ^ 2 * ↑x.S.n
    have h3 : x.S.KK.form x.Ω ≤ _ := re_inner_le _ _
    --> h3 : x.S.KK.form x.Ω ≤ ‖x.Ω‖ * ‖x.S.KK.op x.Ω‖
    rw [Sys.form_K, x.norm, sum_sub_distrib] at h3
    --> h3 : x.S.E * 1 ^ 2 + (∑ x_1, ε * ‖(x.S.p x_1) x.Ω‖ ^ 2 - ∑ x_1, x.S.term x_1 x.Ω) ≤ 1 * ‖x.S.KK.op x.Ω‖
    have h4 : 0 ≤ ∑ I, ε * ‖x.S.p I x.Ω‖ ^ 2 := by positivity
    linear_combination hi + (h2 + h3 + h4) / (x.S.n : ℝ) +
      (1 / (2 * β) + 100 * ε * β ^ 2) * div_self hn.ne'

/-- If every solution with a small regulator has energy near `e`, then so does the model. -/
theorem value_near {e δ : ℝ} (hδ : 0 < δ)
    (h : ∀ᶠ ε in 𝓝 0, 0 < ε → ∀ ρ, IsProbabilityMeasure ρ → SD ε ρ → |energy ε ρ - e| ≤ δ) :
    e - 2 * δ ≤ value ∧ value ≤ e + 2 * δ := by
  have h1 : Tendsto (fun t : ℝ => t ^ 3) (𝓝 0) (𝓝 0) := Continuous.tendsto' (by fun_prop) _ _ (by simp)
  obtain ⟨t, ht, ⟨h, h1⟩, h2⟩ := ((h1.eventually (h.and (ge_mem_nhds one_pos))).and
    (ge_mem_nhds (by positivity : 0 < δ / 101))).exists_gt
  --> t : ℝ;  ht : 0 < t;  h2 : t ≤ δ / 101
  --> h : 0 < t ^ 3 → ∀ (ρ : Measure ℝ≥0), IsProbabilityMeasure ρ → SD (t ^ 3) ρ → |energy (t ^ 3) ρ - e| ≤ δ
  --> h1 : t ^ 3 ≤ 1
  have := eventually_near (pow_pos ht 3) h1 (inv_pos.2 ht) (e := e) (δ := 2 * δ) fun ρ hρ hs => by
    --> ρ : Measure ℝ≥0;  hρ : IsProbabilityMeasure ρ;  hs : SD (t ^ 3) ρ
    --> ⊢ |energy (t ^ 3) ρ - e| + (1 / (2 * t⁻¹) + 100 * t ^ 3 * t⁻¹ ^ 2) < 2 * δ
    grw [h (pow_pos ht 3) ρ hρ hs]
    --> ⊢ δ + (1 / (2 * t⁻¹) + 100 * t ^ 3 * t⁻¹ ^ 2) < 2 * δ
    field_simp
    --> ⊢ δ * 2 + t * (1 + 2 * 100) < δ * 2 ^ 2
    linarith
  --> this : ∀ᶠ (n : ℕ) in atTop, |Problem.meanTop n / ↑n - e| < 2 * δ
  have lo : ∀ᶠ n : ℕ in atTop, e - 2 * δ ≤ Problem.meanTop n / n :=
    this.mono fun n hn => by linarith [abs_lt.1 hn]
  have hi : ∀ᶠ n : ℕ in atTop, Problem.meanTop n / n ≤ e + 2 * δ :=
    this.mono fun n hn => by linarith [abs_lt.1 hn]
  exact ⟨le_limsup_of_frequently_le lo.frequently ⟨_, hi⟩,
    limsup_le_of_le (isCoboundedUnder_le_of_eventually_le _ lo) hi⟩

end SYK

end
end

section -- SYK.Link





/-! The numerical facts give a trial solution, and so the value. -/

noncomputable section
namespace SYK
open Finset Real Numerics

set_option exponentiation.threshold 2000

theorem taylor_eq (j : ℕ) : taylor j = tay j := by
  induction j using Nat.twoStepInduction <;> rw [taylor] <;> simp [tay, *]

theorem coeff_eq (e j : ℕ) : coeff e j = coef e j := by rw [coeff, taylor_eq, coef]

theorem horner_eq {h : ℕ → ℕ → ℝ} {a : ℕ → ℝ} {e : ℕ} {z : ℝ}
    (eq : ∀ m j, h m j = if m = 0 then 0 else a j - ratio e z * h (m - 1) (j + 1)) (m i : ℕ) :
    mono e i z * h m i = ∑ j ∈ range m, (-1) ^ j * (a (i + j) * monom e (i + j) z) := by
  have key (k) : h m k = ∑ j ∈ range m, (-1) ^ j * a (k + j) * ratio e z ^ j := by
    induction m generalizing k with
    --> ⊢ h 0 k = ∑ j ∈ range 0, (-1) ^ j * a (k + j) * ratio e z ^ j
    | zero => rw [eq]; /-> ⊢ (if 0 = 0 then 0 else a k - ratio e z * h (0 - 1) (k + 1)) = … -/ simp
    | succ m ih =>
      --> ih : ∀ (k : ℕ), h m k = ∑ j ∈ range m, (-1) ^ j * a (k + j) * ratio e z ^ j
      --> ⊢ h (m + 1) k = ∑ j ∈ range (m + 1), (-1) ^ j * a (k + j) * ratio e z ^ j
      rw [eq, if_neg (by simp), Nat.add_sub_cancel, ih, sum_range_succ', sub_eq_neg_add, ← neg_mul, mul_sum]
      --> ⊢ ∑ i ∈ range m, -ratio e z * ((-1) ^ i * a (k + 1 + i) * ratio e z ^ i) + a k = ∑ k_1 ∈ range m, (-1) ^ (k_1 + 1) * a (k + (k_1 + 1)) * ratio e z ^ (k_1 + 1) + (-1) ^ 0 * a (k + 0) * ratio e z ^ 0
      congr! 2 <;> ring_nf
  rw [key, mul_sum]
  --> ⊢ ∑ i_1 ∈ range m, mono e i z * ((-1) ^ i_1 * a (i + i_1) * ratio e z ^ i_1) = …
  congr! 1
  --> a✝ : x✝ ∈ range m
  --> ⊢ mono e i z * ((-1) ^ x✝ * a (i + x✝) * ratio e z ^ x✝) = (-1) ^ x✝ * (a (i + x✝) * monom e (i + x✝) z)
  rw [mono, ratio, monom]
  --> ⊢ (if e = 0 then z ^ i else (1 / z) ^ (2 * i + 1)) * ((-1) ^ x✝ * a (i + x✝) * (if e = 0 then z else (1 / z) ^ 2) ^ x✝) = (-1) ^ x✝ * (a (i + x✝) * if e = 0 then z ^ (i + x✝) else (1 / z) ^ (2 * (i + x✝) + 1))
  split_ifs <;> ring

theorem blocks_eq (e m : ℕ) (z : ℝ) : ∑ b ∈ range m, mono e (100 * b) z * horner e (ratio e z) 100 (100 * b) =
    ∑ j ∈ range (100 * m), (-1) ^ j * (coeff e j * monom e j z) := by
  induction m with
  --> ⊢ ∑ b ∈ range 0, … = ∑ j ∈ range (100 * 0), …
  | zero => simp
  | succ m ih =>
    --> ih : ∑ b ∈ range m, mono e (100 * b) z * horner e (ratio e z) 100 (100 * b) = ∑ j ∈ range (100 * m), (-1) ^ j * (coeff e j * monom e j z)
    --> ⊢ ∑ b ∈ range (m + 1), … = ∑ j ∈ range (100 * (m + 1)), …
    rw [sum_range_succ, ih, horner_eq (horner.eq_1 _ _), mul_add_one, sum_range_add]
    --> ⊢ ∑ j ∈ range (100 * m), … + ∑ j ∈ range 100, (-1) ^ j * (coeff e (100 * m + j) * monom e (100 * m + j) z) = ∑ x ∈ range (100 * m), (-1) ^ x * (coeff e x * monom e x z) + ∑ x ∈ range 100, (-1) ^ (100 * m + x) * (coeff e (100 * m + x) * monom e (100 * m + x) z)
    simp only [pow_add, (show Even (100 * m) from ⟨50 * m, by ring⟩).neg_one_pow, one_mul]

theorem tau_pos (k) : 0 < tau k := exp_pos _

theorem moderate (f : Facts) {s c : ℕ} (hs : s < 2) (hc : c < 2) : Moderate (wt s c) (theta s) :=
  ⟨f.1 s hs c hc, f.2.1 s hs⟩

theorem approx_le (f : Facts) {s c : ℕ} (hs : s < 2) (hc : c < 2) (k : ℕ) :
    |mix (wt s c) (theta s) (tau k) - approx s c k| ≤ 10 ^ 42 * error k := by
  rw [approx, error]
  --> ⊢ |mix (wt s c) (theta s) (tau k) - if 494000 ≤ k ∧ k < 506500 then ∑ i ∈ range 1750, wt s c i * M (k + off s i - 4000) else mono (kind k) 0 (tau k) * hornerMix s c (kind k) (ratio (kind k) (tau k)) (orderMix k) 0| ≤ 10 ^ 42 * if 494000 ≤ k ∧ k < 506500 then tiny / 100000000 else |coeff (kind k) (orderMix k)| * mono (kind k) (orderMix k) ((if kind k = 0 then 2500 else 1 / 2500) * tau k)
  split
  --> h✝ : 494000 ≤ k ∧ k < 506500  ⊢ |mix (wt s c) (theta s) (tau k) - …| ≤ 10 ^ 42 * (tiny / 100000000)
  · refine (moderate f hs hc).approx fun i hi => ?_
    --> i : ℕ;  hi : i < 1750  ⊢ |mills (theta s i * tau k) - M (k + off s i - 4000)| ≤ tiny / 100000000
    have h1 : off s i ≤ 8000 := by rw [off]; /-> ⊢ (if s = 0 then 900 + 4 * i else 7100 - 4 * i) ≤ 8000 -/ split <;> omega
    have h2 : theta s i * tau k = tau (k + off s i - 4000) := by
      rw [theta, tau, tau, Nat.cast_sub (by omega), Nat.cast_add, off]
      --> ⊢ (if s = 0 then rexp ((↑i - 775) / 125) else rexp (-((↑i - 775) / 125))) * rexp ((↑k - 500000) / 500) = rexp ((↑k + ↑(if s = 0 then 900 + 4 * i else 7100 - 4 * i) - ↑4000 - 500000) / 500)
      split
      --> h✝ : s = 0
      --> ⊢ rexp ((↑i - 775) / 125) * rexp ((↑k - 500000) / 500) = rexp ((↑k + ↑(900 + 4 * i) - ↑4000 - 500000) / 500)
      · rw [← exp_add]; congr 1; push_cast; /-> ⊢ (↑i - 775) / 125 + (↑k - 500000) / 500 = (↑k + (900 + 4 * ↑i) - 4000 - 500000) / 500 -/ ring
      --> h✝ : ¬s = 0
      --> ⊢ rexp (-((↑i - 775) / 125)) * rexp ((↑k - 500000) / 500) = rexp ((↑k + ↑(7100 - 4 * i) - ↑4000 - 500000) / 500)
      · rw [← exp_add, Nat.cast_sub (by omega)]; congr 1; push_cast; /-> ⊢ -((↑i - 775) / 125) + (↑k - 500000) / 500 = (↑k + (7100 - 4 * ↑i) - 4000 - 500000) / 500 -/ ring
    rw [h2, M, if_neg (by omega), blocks_eq, ← order]
    --> ⊢ |mills (tau (k + off s i - 4000)) - ∑ j ∈ range (order (k + off s i - 4000)), (-1) ^ j * (coeff (kind (k + off s i - 4000)) j * monom (kind (k + off s i - 4000)) j (tau (k + off s i - 4000)))| ≤ tiny / 100000000
    refine le_trans ?_ ((f.2.2.2.1 (k + off s i - 4000) (by omega)).resolve_left (by omega))
    --> ⊢ … ≤ coeff (kind (k + off s i - 4000)) (order (k + off s i - 4000)) * mono (kind (k + off s i - 4000)) (order (k + off s i - 4000)) (tau (k + off s i - 4000))
    simp only [coeff_eq]
    --> ⊢ |mills (tau (k + off s i - 4000)) - ∑ x ∈ range (order (k + off s i - 4000)), (-1) ^ x * (coef (kind (k + off s i - 4000)) x * monom (kind (k + off s i - 4000)) x (tau (k + off s i - 4000)))| ≤ coef (kind (k + off s i - 4000)) (order (k + off s i - 4000)) * …
    exact mills_series _ _ (tau_pos _)
  --> h✝ : ¬(494000 ≤ k ∧ k < 506500)
  --> ⊢ |mix (wt s c) (theta s) (tau k) - …| ≤ 10 ^ 42 * (|coeff (kind k) (orderMix k)| * …)
  · rw [horner_eq (hornerMix.eq_1 _ _ _ _)]
    --> ⊢ |mix (wt s c) (theta s) (tau k) - ∑ j ∈ range (orderMix k), (-1) ^ j * (moment s c (kind k) (0 + j) * monom (kind k) (0 + j) (tau k))| ≤ …
    simp only [zero_add, moment, coeff_eq]
    --> ⊢ |mix (wt s c) (theta s) (tau k) - ∑ x ∈ range (orderMix k), (-1) ^ x * ((coef (kind k) x * ∑ x_1 ∈ range 1750, wt s c x_1 * mono (kind k) x (theta s x_1)) * monom (kind k) x (tau k))| ≤ 10 ^ 42 * (|coef (kind k) (orderMix k)| * …)
    exact (moderate f hs hc).series _ _ (tau_pos k)

theorem approx_le' (f : Facts) {s c k : ℕ} (hs : s < 2) (hc : c < 2) (hk : k < 1000001) :
    |(1 + tau k) * mix (wt s c) (theta s) (tau k) - (1 + tau k) * approx s c k| ≤ 1 / 10 ^ 358 := by
  have := tau_pos k
  --> this : 0 < tau k
  grw [← mul_sub, abs_mul, approx_le f hs hc, abs_of_pos (by positivity), mul_left_comm,
    f.2.2.2.2.1 k hk, tiny]
  --> ⊢ 10 ^ 42 * (1 / 10 ^ 400) ≤ 1 / 10 ^ 358
  norm_num

theorem resid_le (f : Facts) {s : ℕ} (hs : s < 2) {t : ℝ} (ht : 0 < t) :
    |resid s (1 / (1 + t)) ((1 + t) * mix (wt s 0) (theta s) t) ((1 + t) * mix (wt s 1) (theta s) t)| ≤
      1 / 10 ^ 348 ∧ |(1 + t) * mix (wt s 0) (theta s) t| ≤ 10 ^ 4 := by
  refine everywhere f.2.2.1 (moderate f hs two_pos) (moderate f hs one_lt_two) (fun k hk => ?_) ht
  --> k : ℕ;  hk : k < 1000001
  --> ⊢ Close s (wt s 0) (wt s 1) (theta s) (1 / 10 ^ 358) (rexp ((↑k - 500000) / 500))
  have h := f.2.2.2.2.2.1 s hs k hk
  --> h : passes s (1 / (1 + tau k)) ((1 + tau k) * approx s 0 k) ((1 + tau k) * approx s 1 k) = 1
  rw [passes, Ne.ite_eq_left_iff one_ne_zero] at h
  --> h : |Numerics.residual s (1 / (1 + tau k)) ((1 + tau k) * approx s 0 k) ((1 + tau k) * approx s 1 k)| ≤ tolerance ∧ |(1 + tau k) * approx s 0 k| ≤ 2 ∧ |(1 + tau k) * approx s 1 k| ≤ 101
  have := tau_pos k
  --> this : 0 < tau k
  rw [← tau]
  --> ⊢ Close s (wt s 0) (wt s 1) (theta s) (1 / 10 ^ 358) (tau k)
  refine ⟨1 / (1 + tau k), _, _, h, ?_, by simp, approx_le' f hs two_pos hk, approx_le' f hs one_lt_two hk⟩
  --> ⊢ |1 / (1 + tau k)| ≤ 1
  rw [abs_of_pos (by positivity)]
  --> ⊢ 1 / (1 + tau k) ≤ 1
  exact div_le_self zero_le_one (by linarith)

theorem theta_pos (s i) : 0 < theta s i := by rw [theta]; /-> ⊢ 0 < if s = 0 then rexp ((↑i - 775) / 125) else rexp (-((↑i - 775) / 125)) -/ positivity
theorem theta_inv (i) : (theta 0 i)⁻¹ = theta 1 i := by simp [theta, exp_neg]

theorem pair_mix (c : ℕ) : Pair (mix (wt 0 c) (theta 0)) (mix (wt 1 c) (theta 1)) := by
  refine (Pair.sum (fun i => pair_mills (theta_pos 0 i)) (weight c) 1750).congr fun t _ => ?_
  --> t : ℝ;  x✝ : t > 0
  --> ⊢ mix (wt 0 c) (theta 0) t = ∑ i ∈ range 1750, weight c i * mills (theta 0 i * t) ∧ mix (wt 1 c) (theta 1) t = ∑ i ∈ range 1750, weight c i * ((theta 0 i)⁻¹ * (√(π / 2) * mills ((theta 0 i)⁻¹ * t)))
  simp [mix, wt, theta_inv, mul_assoc]

theorem hasInt_overlap (i j : ℕ) : HasInt (fun t => mills (theta 0 i * t) * mills (theta 0 j * t))
    (theta 1 (min i j) * (taylor 0 * overlap (max i j - min i j))) := by
  wlog h : i ≤ j
  --> this : ∀ (i j : ℕ), i ≤ j → HasInt (fun t => mills (theta 0 i * t) * mills (theta 0 j * t)) (theta 1 (min i j) * (taylor 0 * overlap (max i j - min i j)))
  --> h : ¬i ≤ j
  · exact (this j i (by omega)).congr (fun _ _ => mul_comm _ _) (by rw [min_comm, max_comm])
  --> h : i ≤ j
  rw [min_eq_left h, max_eq_right h, ← theta_inv, taylor_eq]
  --> ⊢ HasInt (fun t => mills (theta 0 i * t) * mills (theta 0 j * t)) ((theta 0 i)⁻¹ * (tay 0 * overlap (j - i)))
  refine ((hasInt_mills_mul (exp_pos ((j - i : ℕ) / 125))).scale (theta_pos 0 i)).congr (fun t _ => ?_) rfl
  --> t : ℝ;  x✝ : t > 0  ⊢ mills (theta 0 i * t) * mills (rexp (↑(j - i) / 125) * (theta 0 i * t)) = …
  simp only [theta, if_true, ← mul_assoc, ← exp_add, Nat.cast_sub h]
  --> ⊢ mills (rexp ((↑i - 775) / 125) * t) * mills (rexp ((↑j - ↑i) / 125 + (↑i - 775) / 125) * t) = mills (rexp ((↑i - 775) / 125) * t) * mills (rexp ((↑j - 775) / 125) * t)
  ring_nf

theorem trial (f : Facts) : Trial (mix (wt 0 0) (theta 0)) (mix (wt 1 0) (theta 1))
    (mix (wt 0 1) (theta 0)) (mix (wt 1 1) (theta 1)) (1 / 10 ^ 348) total := by
  have key {t x c : ℝ} (ht : 0 < t) (h : |(1 + t) * x| ≤ c) : |x| ≤ c * (1 + t)⁻¹ := by
    rwa [abs_mul, abs_of_pos (by positivity), ← le_div_iff₀' (by positivity)] at h
  have freq (t) (ht : 0 < t) :
      |mix (wt 1 0) (theta 1) t * (t + mix (wt 1 1) (theta 1) t) - 1| ≤ 1 / 10 ^ 348 := by
    refine le_of_eq_of_le (congrArg _ ?_) (resid_le f one_lt_two ht).1
    --> ⊢ … = resid 1 (1 / (1 + t)) ((1 + t) * mix (wt 1 0) (theta 1) t) ((1 + t) * mix (wt 1 1) (theta 1) t)
    rw [resid, if_neg one_ne_zero]
    --> ⊢ … = (1 + t) * mix (wt 1 0) (theta 1) t * (1 - 1 / (1 + t)) + (1 / (1 + t)) ^ 2 * … * … - 1
    field
  refine ⟨pair_mix 0, pair_mix 1, fun t ht => key ht (resid_le f two_pos ht).2,
    fun t ht => le_of_abs_le (key ht (resid_le f one_lt_two ht).2), fun t ht => ?_,
    fun t ht => key ht (le_of_eq_of_le (congrArg _ ?_) (resid_le f two_pos ht).1), freq, ?_⟩
  --> t : ℝ;  ht : t > 0  ⊢ 0 ≤ mix (wt 1 0) (theta 1) t
  · by_contra! hc
    --> hc : mix (wt 1 0) (theta 1) t < 0  ⊢ False
    have h1 : 0 < mix (wt 1 0) (theta 1) (tau 0) :=
      pos_of_mul_pos_right (a := 1 + tau 0)
        (by linarith [f.2.2.2.2.2.2.1, neg_le_of_abs_le (approx_le' f (k := 0) one_lt_two two_pos (by simp))])
        (by linarith [tau_pos 0])
    obtain ⟨u, hu, e⟩ := isPreconnected_Ioi.intermediate_value ht (tau_pos 0)
      (moderate f one_lt_two two_pos).continuousOn ⟨hc.le, h1.le⟩
    --> u : ℝ;  hu : u ∈ Set.Ioi 0;  e : mix (wt 1 0) (theta 1) u = 0
    have := freq u hu
    --> this : |mix (wt 1 0) (theta 1) u * (u + mix (wt 1 1) (theta 1) u) - 1| ≤ 1 / 10 ^ 348
    norm_num [e] at this
  --> t : ℝ;  ht : t > 0
  --> ⊢ (1 + t) * (4 * mix (wt 0 0) (theta 0) t + 96 * mix (wt 0 0) (theta 0) t ^ 3 - mix (wt 0 1) (theta 0) t) = resid 0 (1 / (1 + t)) ((1 + t) * mix (wt 0 0) (theta 0) t) ((1 + t) * mix (wt 0 1) (theta 0) t)
  · rw [resid, if_pos rfl]
    --> ⊢ … = 4 * … + 96 * (1 / (1 + t)) ^ 2 * ((1 + t) * mix (wt 0 0) (theta 0) t) ^ 3 - (1 + t) * mix (wt 0 1) (theta 0) t
    field
  --> ⊢ HasInt (fun t => mix (wt 0 0) (theta 0) t * (mix (wt 0 0) (theta 0) t / 2 + mix (wt 0 1) (theta 0) t / 8)) total
  · rw [Numerics.total]
    --> ⊢ HasInt … (∑ i ∈ range 1750, ∑ j ∈ range 1750, weight 0 i * (weight 0 j / 2 + weight 1 j / 8) * (theta 1 (min i j) * (taylor 0 * overlap (max i j - min i j))))
    refine HasInt.congr (.sum fun i _ => .sum fun j _ => (hasInt_overlap i j).mul _) (fun t _ => ?_) rfl
    --> t : ℝ;  x✝ : t > 0
    --> ⊢ ∑ i ∈ range 1750, ∑ i_1 ∈ range 1750, weight 0 i * (weight 0 i_1 / 2 + weight 1 i_1 / 8) * (mills (theta 0 i * t) * mills (theta 0 i_1 * t)) = …
    simp only [mix, sum_div, ← sum_add_distrib, sum_mul_sum, wt, if_true]
    --> ⊢ … = ∑ i ∈ range 1750, ∑ j ∈ range 1750, weight 0 i * mills (theta 0 i * t) * (weight 0 j * mills (theta 0 j * t) / 2 + weight 1 j * mills (theta 0 j * t) / 8)
    exact sum_congr rfl fun i _ => sum_congr rfl fun j _ => by ring

theorem bracket (f : Facts) : centre - 1 / 10 ^ 324 ≤ value ∧ value ≤ centre + 1 / 10 ^ 324 := by
  have := value_near (e := Numerics.total) (δ := 3 * 10 ^ 23 * (1 / 10 ^ 348)) (by positivity) <|
    (ge_mem_nhds (by positivity : (0 : ℝ) < (1 / 10 ^ 348) ^ 2)).mono fun ε h1 h0 ρ _ h =>
      (trial f).stable (by positivity) (by norm_num) h0 h1 h
  --> this : total - 2 * (3 * 10 ^ 23 * (1 / 10 ^ 348)) ≤ value ∧ value ≤ total + 2 * (3 * 10 ^ 23 * (1 / 10 ^ 348))
  have := abs_le.1 f.2.2.2.2.2.2.2.1
  --> this : -(1 / 10 ^ 325) ≤ total - centre ∧ total - centre ≤ 1 / 10 ^ 325
  constructor <;> linarith

end SYK

end
end

section -- SYK.Lower


set_option exponentiation.threshold 2000

theorem main : Facts → Lower (0.939598156169195366890373204074329302705069844615500684266504871722887505993891477039448589833851455568931632748026178737950959481902399272680750322157457686511924136344868760429731412916381601571025243831549424560081722280787251878502811053185346922150527763568155002517050156024440522434567000275855772) := by
  intro f
  --> f : Facts
  have h := (SYK.bracket f).1
  --> h : Numerics.centre - 1 / 10 ^ 324 ≤ value
  rw [Numerics.centre] at h
  rw [Lower]
  linarith

end
```

## Numerical facts for the upper bound

These assertions were checked in ball arithmetic. The proof assumes them, as the proposition `Facts` about exact real numbers, with their definitions in the namespace `Numerics`. A body of `...` stands for an array in the certificate.

```python
# Left out here: 117 repetitive lines, which define limb, weight, off, theta, wt, taylor, coeff, mono, ratio, horner, tau, kind and more.
```

The certificate's arrays, by value or by size: limb: 2 × 1750 × 31.

The calls to `show` printed:

```text
[6.748064077418067040170356e+39 +/- 3.79e+14]
[3.210641010034151366276045e+40 +/- 2.36e+14]
[5.504910411355388921680794e+39 +/- 2.99e+14]
[2.438950647401467896332879e+40 +/- 2.95e+15]
[2435.644615452178799750293 +/- 4.99e-22]
[1.386607787387688407476980e-1139 +/- 7.69e-1165]
[0.5000000000000000000000000 +/- 3e-30]
[7.263160617666428080237462e-341 +/- 4.88e-366]
```

## Proof for the upper bound

What is the same as in the lower bound's proof, or nearly so, is left out.

```lean
-- Left out here: 533 repetitive declarations (HasInt, add, sub, …, bracket).
section

theorem main : Facts → Upper (0.939598156169195366890373204074329302705069844615500684266504871722887505993891477039448589833851455568931632748026178737950959481902399272680750322157457686511924136344868760429731412916381601571025243831549424560081722280787251878502811053185346922150527763568155002517050156024440522434567000275855773) := by
  intro f
  --> f : Facts
  have h := (SYK.bracket f).2
  --> h : value ≤ Numerics.centre + 1 / 10 ^ 324
  rw [Numerics.centre] at h
  rw [Upper]
  linarith

end
```
